# Turning BeLiN⁺ into HeBN⁺: bounds proved in Lean

## Problem

I want rigorous lower and upper bounds on the change in the ground-state energy of the cluster BeLiN⁺ when the charge of Be2 rises to 5 and the charge of Li3 falls to 2, in hartree. It keeps its 13 electrons, and no nucleus moves. The number after an element's symbol is that nucleus's place in the list, counted from 1. The Hamiltonian is the nonrelativistic Coulomb one, with fixed point nuclei, and each energy includes their repulsion. The Lean file below gives their positions in bohr. Each energy is the infimum over states of every spin.

## Result

The exact value is between -6.15571 and -4.28335. The bounds differ by 30% of the size of the lower one.

## The claim in Lean 4

```lean
import Mathlib

open MeasureTheory

abbrev Space := EuclideanSpace ℝ (Fin 3)

/-- `N` quantum particles: their masses, their potential energy, and a condition on their wave function. -/
structure Particles (N : ℕ) where
  mass : Fin N → ℝ
  potential : (Fin N → Space) → ℝ
  Allowed : ((Fin N → Space) → ℝ) → Prop

def Particles.IsState {N : ℕ} (S : Particles N) (ψ : (Fin N → Space) → ℝ) : Prop :=
  ContDiff ℝ (⊤ : ℕ∞) ψ ∧ HasCompactSupport ψ ∧ S.Allowed ψ ∧ ∫ x, ψ x ^ 2 = 1

noncomputable def kinetic {N : ℕ} (mass : Fin N → ℝ) (ψ : (Fin N → Space) → ℝ)
    (x : Fin N → Space) : ℝ :=
  ∑ i, ∑ k, fderiv ℝ ψ x (Pi.single i (EuclideanSpace.single k 1)) ^ 2 / (2 * mass i)

noncomputable def Particles.energy {N : ℕ} (S : Particles N) (ψ : (Fin N → Space) → ℝ) : ℝ :=
  ∫ x, (kinetic S.mass ψ x + S.potential x * ψ x ^ 2)

noncomputable def Particles.groundEnergy {N : ℕ} (S : Particles N) : ℝ :=
  sInf (S.energy '' {ψ | S.IsState ψ})

/-- The Pauli principle for electrons, of which the first `up` have spin up and the rest spin down. -/
def Pauli {N : ℕ} (up : ℕ) (ψ : (Fin N → Space) → ℝ) : Prop :=
  ∀ i j : Fin N, i ≠ j → (i.val < up ↔ j.val < up) → ∀ x, ψ (x ∘ Equiv.swap i j) = -ψ x

/-- The Coulomb energy of electrons at `x`, among nuclei given as (charge, position). -/
noncomputable def coulomb {N : ℕ} (nuclei : List (ℝ × Space)) (x : Fin N → Space) : ℝ :=
  ∑ i, ((∑ j ∈ Finset.Iio i, 1 / ‖x i - x j‖) - (nuclei.map fun n => n.1 / ‖x i - n.2‖).sum)

/-- The Coulomb repulsion of the nuclei, with each pair counted once. -/
noncomputable def nuclearRepulsion : List (ℝ × Space) → ℝ
  | [] => 0
  | n :: rest => (rest.map fun m => n.1 * m.1 / ‖n.2 - m.2‖).sum + nuclearRepulsion rest

/-- `N` electrons, `up` of them with spin up, among fixed nuclei. -/
noncomputable def molecule (N up : ℕ) (nuclei : List (ℝ × Space)) : Particles N where
  mass _ := 1
  potential x := coulomb nuclei x + nuclearRepulsion nuclei
  Allowed := Pauli up

/-- The same particles, with a further condition on their wave function. -/
def Particles.restrict {N : ℕ} (S : Particles N) (P : ((Fin N → Space) → ℝ) → Prop) : Particles N :=
  { S with Allowed := fun ψ => S.Allowed ψ ∧ P ψ }

/-- The same particles, with `V` added to their potential energy. -/
def Particles.perturb {N : ℕ} (S : Particles N) (V : (Fin N → Space) → ℝ) : Particles N :=
  { S with potential := fun x => S.potential x + V x }

/-- The energy levels, by the min-max principle. They are counted from 0, with multiplicity. -/
noncomputable def Particles.level {N : ℕ} (S : Particles N) (k : ℕ) : ℝ :=
  sInf {E | ∃ ψ : Fin (k + 1) → (Fin N → Space) → ℝ, ∀ c : Fin (k + 1) → ℝ, ∑ a, c a ^ 2 = 1 →
    S.IsState (∑ a, c a • ψ a) ∧ S.energy (∑ a, c a • ψ a) ≤ E}

noncomputable def mean {N : ℕ} (f ψ : (Fin N → Space) → ℝ) : ℝ :=
  ∫ x, f x * ψ x ^ 2

/-- The value of `A` in the ground state, or its least value if there are several: the lower limit of
`A ψ` as the energy of `ψ` tends to the lowest. -/
noncomputable def Particles.groundValue {N : ℕ} (S : Particles N) (A : ((Fin N → Space) → ℝ) → ℝ) : ℝ :=
  sSup {a | ∃ ε > 0, ∀ ψ, S.IsState ψ → S.energy ψ ≤ S.groundEnergy + ε → a ≤ A ψ}

noncomputable def changed : List (ℝ × Space) :=
  [(7, !₂[0, 0, 0.031]), (5, !₂[0, 0, -2.722]), (2, !₂[0, 0, 3.556])]

noncomputable def nuclei : List (ℝ × Space) :=
  [(7, !₂[0, 0, 0.031]), (4, !₂[0, 0, -2.722]), (3, !₂[0, 0, 3.556])]

noncomputable def quantity : ℝ :=
  (molecule 13 7 changed).groundEnergy
    - (molecule 13 7 nuclei).groundEnergy

def Claim (bound : ℝ) : Prop :=
  bound ≤ quantity
```

## Numerical facts

These assertions were checked in ball arithmetic. The proof assumes them, as the proposition `Facts` about exact real numbers, with their definitions in the namespace `Numerics`. A body of `...` stands for an array in the certificate.

```python
# Left out here: 64 repetitive lines, which define qm_gauss_derivative, qm_gauss_coefficient, qm_boys_down, qm_hermite_coulomb, qm_expansion, qm_product, qm_overlap, qm_slopes, qm_triple, xr.

def zp(a: Nat) -> Real:
    return real(0.031) if a==0 else real(-2.722) if a==1 else real(3.556)
def grid(n: Nat, i: Nat) -> Real:
    return 0 if i==0 else exp(22*real(i)/n-16)
def dl(i: Nat, j: Nat) -> Real:
    return real(1) if i==j else 0
def sg(e: Nat) -> Real:
    return 1 if e==0 else -1
def bisect(x: Real, k: Nat, b: Nat) -> Nat:
    return b if k==0 else bisect(x,k-1,b+2**(k-1) if real(b+2**(k-1))<x else b)
@table(40)
def dm(k: Nat) -> Real:
    return 1 if k==0 else 0 if k==1 else real(k-1)/2*dm(k-2)
@table(30)
def cz(k: Nat) -> Real:
    return qm_gauss_coefficient(k,k//2,0)
@table(30,30)
def bino(n: Nat, k: Nat) -> Real:
    return choose(n,k)

def gn(i: Nat) -> Nat: ...
def NG0() -> Nat: ...
NG = NG0()
def NW0() -> Nat: ...
NW = NW0()
def NV0() -> Nat: ...
NV = NV0()

def gc(i: Nat, j: Nat) -> Real: ...
def gt(i: Nat, j: Nat) -> Real: ...
def epsH0() -> Real: ...
epsH = epsH0()
def epsW0() -> Real: ...
epsW = epsW0()


def gval(k: Nat, a: Real) -> Real:
    return sum(gc(k,j)*exp(-gt(k,j)*a**2) for j in range(gn(k)))
def gerr(k: Nat, a: Real, b: Real) -> Real:
    @table(gn(k))
    def w(j: Nat) -> Real:
        return exp(-gt(k,j)*a**2)
    return (b**2-a**2)*abs(sum(gc(k,j)*gt(k,j)*w(j) for j in range(gn(k))))+(b**2-a**2)**2*sum(abs(gc(k,j))*gt(k,j)**2*w(j) for j in range(gn(k)))
def gtail(k: Nat, a: Real) -> Real:
    return sum(abs(gc(k,j+1))*exp(-gt(k,j+1)*a**2) for j in range(gn(k)-1))

assert all(0<=gt(k,j) for k in range(3) for j in range(gn(k))) #gt0
assert all(0<gt(1,j) and 0<=gc(1,j) for j in range(gn(1))) and all(0<=gc(0,j) for j in range(gn(0))) #gpos
assert 0<NG and 0<gn(0) and 0<gn(2) and gt(0,0)==0 and gt(2,0)==0 and grid(NG,1)<=epsH #gmisc
assert all(i==0 or 1/grid(NG,i)<=gval(0,grid(NG,i+1))+epsH/grid(NG,i+1)**2 for i in range(NG)) and 1/grid(NG,NG)<=gc(0,0) #gH
@table(NV)
def omlo(i: Nat) -> Real:
    return gval(2,grid(NW,i))-gerr(2,grid(NW,i),grid(NW,i+1))
assert all(0<omlo(i) and 1/omlo(i)<=1/grid(NW,i+1)-gval(1,grid(NW,i))+epsW for i in range(NV)) #gW
assert 0<gc(2,0)-gtail(2,grid(NW,NV)) and 1/(gc(2,0)-gtail(2,grid(NW,NV)))<=epsW-gval(1,grid(NW,NV)) #gWt

def Cnp0() -> Nat: ...
Cnp = Cnp0()
def Cno0() -> Nat: ...
Cno = Cno0()
def Cnsp0() -> Nat: ...
Cnsp = Cnsp0()
def Cnsh0() -> Nat: ...
Cnsh = Cnsh0()
def Cmxp0() -> Nat: ...
Cmxp = Cmxp0()
def Csh(i: Nat) -> Nat: ...
def Csc(i: Nat) -> Nat: ...
def Cpl(i: Nat, j: Nat) -> Nat: ...
def Cpc(i: Nat) -> Nat: ...
def Coc(i: Nat) -> Nat: ...
def Cnh(i: Nat) -> Nat: ...
def Cn1(i: Nat) -> Nat: ...
def Cn2(i: Nat) -> Nat: ...
def Cn3(i: Nat) -> Nat: ...
def Chp(i: Nat, j: Nat) -> Nat: ...
def Chl(i: Nat, j: Nat, k: Nat) -> Nat: ...
def Chix(i: Nat, j: Nat, k: Nat, l: Nat) -> Nat: ...
def Cps(i: Nat, j: Nat) -> Nat: ...
def Csp(i: Nat, j: Nat) -> Nat: ...
def Ca1(i: Nat, j: Nat) -> Nat: ...
def Cb1(i: Nat, j: Nat) -> Nat: ...
def Ca2(i: Nat, j: Nat) -> Nat: ...
def Cb2(i: Nat, j: Nat) -> Nat: ...
def Ca3(i: Nat, j: Nat) -> Nat: ...
def Cb3(i: Nat, j: Nat) -> Nat: ...
def Cix1(i: Nat, j: Nat) -> Nat: ...
def Cix2(i: Nat, j: Nat) -> Nat: ...
def Cix3(i: Nat, j: Nat) -> Nat: ...

def Czc(i: Nat) -> Nat: ...
def Czi(i: Nat, j: Nat) -> Nat: ...
def Czv(i: Nat, j: Nat) -> Nat: ...

def Csa0(i: Nat) -> Real: ...
def Cco0(i: Nat, j: Nat) -> Real: ...

@table(Cnsh)
def Csa(s: Nat) -> Real:
    return max(Csa0(s),0.001)
@table(Cnsh)
def Csz(s: Nat) -> Real:
    return zp(Csc(s))
def Csx(s: Nat, k: Nat) -> Real:
    return Csz(s) if k==2 else 0
@table(Cnp,Cnp)
def Cov(i: Nat, j: Nat) -> Real:
    return prod(qm_overlap(Csa(Csh(i)),Csx(Csh(i),k),Cpl(i,k),Csa(Csh(j)),Csx(Csh(j),k),Cpl(j,k)) for k in range(3))
@table(Cno,Cnp)
def Cso(i: Nat, p: Nat) -> Real:
    return sum(Cov(p,q)*Cco0(i,q) for q in range(Cnp))
@table(Cno,Cno)
def Coo(i: Nat, j: Nat) -> Real:
    return sum(Cco0(i,p)*Cso(j,p) for p in range(Cnp))

@table(Cno,Cno)
def Cgw(i: Nat, j: Nat) -> Real:
    return Coo(j,i)-sum(Cgw(k,j)*Cgw(k,i)/Cgw(k,k) for k in range(i))
@table(Cno,Cnp)
def Cco(i: Nat, p: Nat) -> Real:
    return (Cco0(i,p)-sum(Cgw(k,i)/sqrt(Cgw(k,k))*Cco(k,p) for k in range(i)))/sqrt(Cgw(i,i))

@table(Cnsp)
def Cpp(s: Nat) -> Real:
    return Csa(Cps(s,0))+Csa(Cps(s,1))
@table(Cnsp)
def Cpz(s: Nat) -> Real:
    return (Csa(Cps(s,0))*Csz(Cps(s,0))+Csa(Cps(s,1))*Csz(Cps(s,1)))/Cpp(s)
def Cdg(c: Nat, b: Nat, k: Nat) -> Nat:
    return Cpl(Ca1(c,b),k)+Cpl(Cb1(c,b),k)
@table(4,Cmxp,3,7)
def Cex(c: Nat, b: Nat, k: Nat, t: Nat) -> Real:
    return qm_product(Csa(Csh(Ca1(c,b))),Csx(Csh(Ca1(c,b)),k),Cpl(Ca1(c,b),k),Csa(Csh(Cb1(c,b))),Csx(Csh(Cb1(c,b)),k),Cpl(Cb1(c,b),k),t)
def Ckf(p: Real, q: Real, z: Real, n: Nat) -> Real:
    r = p*q/(p+q)
    w = sqrt(pi/(p+q))
    return 2*pi**2*w/(p*q)*((-2*r)**n*boys(n,r*z**2))
def Cspl(i: Nat) -> Nat: ...

@table(Cnsp,Cnsp,13)
def Ckt(s: Nat, t: Nat, n: Nat) -> Real:
    return Ckf(Cpp(s),Cpp(t),Cpz(s)-Cpz(t),n) if n<=Cspl(s)+Cspl(t) else 0
def Ckm(s: Nat, t: Nat, n: Nat) -> Real:
    return Ckt(s,t,n) if n<=Cspl(s)+Cspl(t) else Ckf(Cpp(s),Cpp(t),Cpz(s)-Cpz(t),n)
def Crr(c: Nat, a: Nat, b: Nat) -> Real:
    t = Chl(c,a,0)+Chl(c,b,0)
    u = Chl(c,a,1)+Chl(c,b,1)
    v = Chl(c,a,2)+Chl(c,b,2)
    z = Cpz(Chp(c,a))-Cpz(Chp(c,b))
    return (-1)**(Chl(c,b,0)+Chl(c,b,1)+Chl(c,b,2))*(cz(t)*cz(u)*sum(qm_gauss_coefficient(v,k,z)*Ckm(Chp(c,a),Chp(c,b),t//2+u//2+k) for k in range(v+1)))
@table(Cno,Cno)
def Ccx(p: Nat, q: Nat) -> Nat:
    return xr(Coc(p),Coc(q))
assert all(Cpc(i)==Coc(p) or Cco(p,i)==0 for p in range(Cno) for i in range(Cnp)) #cz0
assert all(all(Czi(p,j)<Cnp and Czv(p,Czi(p,j))==j for j in range(Czc(p))) and all((Czv(p,i)<Czc(p) and Czi(p,Czv(p,i))==i) or Cco(p,i)==0 for i in range(Cnp)) and all(Cpc(Czi(p,j))==Coc(p) for j in range(Czc(p))) for p in range(Cno)) #zok
assert all(Chl(c,a,0)%2+2*(Chl(c,a,1)%2)==c for c in range(4) for a in range(Cnh(c))) #hpar
assert all(Cps(Csp(c,b),0)==Csh(Ca1(c,b)) and Cps(Csp(c,b),1)==Csh(Cb1(c,b)) and all(Cex(c,b,0,t)==0 or Cex(c,b,1,u)==0 or (Chix(Csp(c,b),t,u,v)<Cnh(c) and Chp(c,Chix(Csp(c,b),t,u,v))==Csp(c,b) and Chl(c,Chix(Csp(c,b),t,u,v),0)==t and Chl(c,Chix(Csp(c,b),t,u,v),1)==u and Chl(c,Chix(Csp(c,b),t,u,v),2)==v) for t in range(Cdg(c,b,0)+1) for u in range(Cdg(c,b,1)+1) for v in range(Cdg(c,b,2)+1)) for c in range(4) for b in range(Cn1(c))) #k1
assert all(Cb2(c,b)<Cno and all(Cpc(i)!=Coc(Cb2(c,b)) or (Cix1(Ca2(c,b),i)<Cn1(c) and Ca1(c,Cix1(Ca2(c,b),i))==max(Ca2(c,b),i) and Cb1(c,Cix1(Ca2(c,b),i))==min(Ca2(c,b),i)) for i in range(Cnp)) for c in range(4) for b in range(Cn2(c))) #k2
assert all(Cpc(i)!=Coc(Ca3(c,b)) or (Cix2(i,Cb3(c,b))<Cn2(c) and Ca2(c,Cix2(i,Cb3(c,b)))==i and Cb2(c,Cix2(i,Cb3(c,b)))==Cb3(c,b)) for c in range(4) for b in range(Cn3(c)) for i in range(Cnp)) #k3
assert all(Ca3(c,b)<Cno and Cb3(c,b)<Cno and Ccx(Ca3(c,b),Cb3(c,b))==c and Cix3(Ca3(c,b),Cb3(c,b))==b for c in range(4) for b in range(Cn3(c))) #k4
assert all(Cix3(p,q)<Cn3(Ccx(p,q)) and Cix3(p,q)==Cix3(q,p) and ((Ca3(Ccx(p,q),Cix3(p,q))==p and Cb3(Ccx(p,q),Cix3(p,q))==q) or (Ca3(Ccx(p,q),Cix3(p,q))==q and Cb3(Ccx(p,q),Cix3(p,q))==p)) for p in range(Cno) for q in range(Cno)) #k5

def Cnv0() -> Nat: ...
Cnv = Cnv0()
def Csv(i: Nat) -> Nat: ...
def Cmv(i: Nat) -> Nat: ...

def Ct0(i: Nat, j: Nat, k: Nat, l: Nat) -> Real: ...

def Csn(p: Nat) -> Nat:
    return 0 if p<8 else 1 if p<13 else Csv(p)
def Czn(a: Nat) -> Real:
    return real(7) if a==0 else real(4) if a==1 else real(3)
@table(Cnv,Cnv,13,13)
def Ctt(a: Nat, b: Nat, i: Nat, j: Nat) -> Real:
    return Ct0(i,j,a,b)-Ct0(j,i,a,b)-Ct0(i,j,b,a)+Ct0(j,i,b,a) if (Csn(13+a)==Csn(i) and Csn(13+b)==Csn(j)) or (Csn(13+a)==Csn(j) and Csn(13+b)==Csn(i)) else 0
assert all(0<Cgw(i,i) for i in range(Cno)) and all(Cmv(p)<Cno and all(p==q or Csn(p)!=Csn(q) or Cmv(p)!=Cmv(q) for q in range(13+Cnv)) for p in range(13+Cnv)) #upk
Cnr = 1+sum(Ctt(a,b,i,j)*Ctt(a,b,i,j) for i in range(13) for j in range(13) for a in range(Cnv) for b in range(Cnv))/4
@table(13,13)
def Cho(i: Nat, k: Nat) -> Real:
    return sum(Ctt(a,b,i,j)*Ctt(a,b,k,j) for j in range(13) for a in range(Cnv) for b in range(Cnv))/2
@table(Cnv,Cnv)
def Cpa(a: Nat, c: Nat) -> Real:
    return sum(Ctt(a,b,i,j)*Ctt(c,b,i,j) for i in range(13) for j in range(13) for b in range(Cnv))/2
def Cg1(p: Nat, q: Nat) -> Real:
    return (dl(p,q)*Cnr-Cho(q,p) if q<13 else 0) if p<13 else 0 if q<13 else Cpa(p-13,q-13)
def Cwoo(k: Nat, l: Nat, p: Nat, q: Nat) -> Real:
    return sum(Ctt(a,b,p,q)*Ctt(a,b,k,l) for a in range(Cnv) for b in range(Cnv))/2+(dl(k,p)*dl(l,q)-dl(k,q)*dl(l,p))*Cnr-dl(l,q)*Cho(p,k)-dl(k,p)*Cho(q,l)+dl(l,p)*Cho(q,k)+dl(k,q)*Cho(p,l)
def Cwov(k: Nat, c: Nat, l: Nat, d: Nat) -> Real:
    return dl(k,l)*Cpa(c,d)-sum(Ctt(c,b,l,j)*Ctt(d,b,k,j) for j in range(13) for b in range(Cnv))
def Cwvv(c: Nat, d: Nat, e: Nat, f: Nat) -> Real:
    return sum(Ctt(c,d,i,j)*Ctt(e,f,i,j) for i in range(13) for j in range(i))
def Cg2(p: Nat, r: Nat, q: Nat, s: Nat) -> Real:
    return (Cwoo(p,r,q,s) if s<13 else 0 if q<13 else Ctt(q-13,s-13,p,r)) if r<13 else (0 if s<13 else Cwov(p,r-13,q,s-13) if q<13 else 0) if p<13 else Ctt(p-13,r-13,q,s) if s<13 else 0 if q<13 else Cwvv(p-13,r-13,q-13,s-13)
def Ce1(i: Nat, j: Nat, k: Nat, t: Nat) -> Real:
    return qm_product(Csa(Csh(i)),Csx(Csh(i),k),Cpl(i,k),Csa(Csh(j)),Csx(Csh(j),k),Cpl(j,k),t)
def Cvn(i: Nat, j: Nat, z: Real) -> Real:
    a = Csa(Csh(i))
    b = Csa(Csh(j))
    return 2*pi/(a+b)*sum(Ce1(i,j,0,t)*sum(Ce1(i,j,1,u)*sum(Ce1(i,j,2,v)*qm_hermite_coulomb(a+b,t,u,v,(a*0+b*0)/(a+b)-0,(a*0+b*0)/(a+b)-0,(a*Csz(Csh(i))+b*Csz(Csh(j)))/(a+b)-z) for v in range(Cpl(i,2)+Cpl(j,2)+1)) for u in range(Cpl(i,1)+Cpl(j,1)+1)) for t in range(Cpl(i,0)+Cpl(j,0)+1))
@table(Cnp,Cnp)
def Chp1(i: Nat, j: Nat) -> Real:
    return sum(prod(qm_slopes(Csa(Csh(i)),Csx(Csh(i),l),Cpl(i,l),Csa(Csh(j)),Csx(Csh(j),l),Cpl(j,l)) if l==k else qm_overlap(Csa(Csh(i)),Csx(Csh(i),l),Cpl(i,l),Csa(Csh(j)),Csx(Csh(j),l),Cpl(j,l)) for l in range(3))/2 for k in range(3))+sum(-Czn(k)*Cvn(i,j,zp(k)) for k in range(3))
@table(Cno,Cno)
def Chh(p: Nat, q: Nat) -> Real:
    return sum(Cco(p,i)*Chp1(i,j)*Cco(q,j) for i in range(Cnp) for j in range(Cnp))
def Ce2(dummy: Nat) -> Real:
    @table(Cnh(0),Cnh(0))
    def CRx0(a: Nat, b: Nat) -> Real:
        return Crr(0,a,b)
    @table(Cnh(0),Cn1(0))
    def CT1x0(a: Nat, b: Nat) -> Real:
        return sum(0 if Cex(0,b,0,t)==0 else Cex(0,b,0,t)*sum(0 if Cex(0,b,1,u)==0 else Cex(0,b,1,u)*sum(Cex(0,b,2,v)*CRx0(a,Chix(Csp(0,b),t,u,v)) for v in range(Cdg(0,b,2)+1)) for u in range(Cdg(0,b,1)+1)) for t in range(Cdg(0,b,0)+1))
    @table(Cnh(0),Cn2(0))
    def CT2x0(a: Nat, b: Nat) -> Real:
        p = Cb2(0,b)
        q = Ca2(0,b)
        return sum(Cco(p,Czi(p,j))*CT1x0(a,Cix1(q,Czi(p,j))) for j in range(Czc(p)))
    @table(Cnh(0),Cn3(0))
    def CT3x0(a: Nat, b: Nat) -> Real:
        p = Ca3(0,b)
        q = Cb3(0,b)
        return sum(Cco(p,Czi(p,j))*CT2x0(a,Cix2(Czi(p,j),q)) for j in range(Czc(p)))
    @table(Cn3(0),Cn1(0))
    def CU1x0(a: Nat, b: Nat) -> Real:
        return sum(0 if Cex(0,b,0,t)==0 else Cex(0,b,0,t)*sum(0 if Cex(0,b,1,u)==0 else Cex(0,b,1,u)*sum(Cex(0,b,2,v)*CT3x0(Chix(Csp(0,b),t,u,v),a) for v in range(Cdg(0,b,2)+1)) for u in range(Cdg(0,b,1)+1)) for t in range(Cdg(0,b,0)+1))
    @table(Cn3(0),Cn2(0))
    def CU2x0(a: Nat, b: Nat) -> Real:
        p = Cb2(0,b)
        q = Ca2(0,b)
        return sum(Cco(p,Czi(p,j))*CU1x0(a,Cix1(q,Czi(p,j))) for j in range(Czc(p)))
    @table(Cn3(0),Cn3(0))
    def CU3x0(a: Nat, b: Nat) -> Real:
        p = Ca3(0,b)
        q = Cb3(0,b)
        return sum(Cco(p,Czi(p,j))*CU2x0(a,Cix2(Czi(p,j),q)) for j in range(Czc(p)))
    @table(Cnh(1),Cnh(1))
    def CRx1(a: Nat, b: Nat) -> Real:
        return Crr(1,a,b)
    @table(Cnh(1),Cn1(1))
    def CT1x1(a: Nat, b: Nat) -> Real:
        return sum(0 if Cex(1,b,0,t)==0 else Cex(1,b,0,t)*sum(0 if Cex(1,b,1,u)==0 else Cex(1,b,1,u)*sum(Cex(1,b,2,v)*CRx1(a,Chix(Csp(1,b),t,u,v)) for v in range(Cdg(1,b,2)+1)) for u in range(Cdg(1,b,1)+1)) for t in range(Cdg(1,b,0)+1))
    @table(Cnh(1),Cn2(1))
    def CT2x1(a: Nat, b: Nat) -> Real:
        p = Cb2(1,b)
        q = Ca2(1,b)
        return sum(Cco(p,Czi(p,j))*CT1x1(a,Cix1(q,Czi(p,j))) for j in range(Czc(p)))
    @table(Cnh(1),Cn3(1))
    def CT3x1(a: Nat, b: Nat) -> Real:
        p = Ca3(1,b)
        q = Cb3(1,b)
        return sum(Cco(p,Czi(p,j))*CT2x1(a,Cix2(Czi(p,j),q)) for j in range(Czc(p)))
    @table(Cn3(1),Cn1(1))
    def CU1x1(a: Nat, b: Nat) -> Real:
        return sum(0 if Cex(1,b,0,t)==0 else Cex(1,b,0,t)*sum(0 if Cex(1,b,1,u)==0 else Cex(1,b,1,u)*sum(Cex(1,b,2,v)*CT3x1(Chix(Csp(1,b),t,u,v),a) for v in range(Cdg(1,b,2)+1)) for u in range(Cdg(1,b,1)+1)) for t in range(Cdg(1,b,0)+1))
    @table(Cn3(1),Cn2(1))
    def CU2x1(a: Nat, b: Nat) -> Real:
        p = Cb2(1,b)
        q = Ca2(1,b)
        return sum(Cco(p,Czi(p,j))*CU1x1(a,Cix1(q,Czi(p,j))) for j in range(Czc(p)))
    @table(Cn3(1),Cn3(1))
    def CU3x1(a: Nat, b: Nat) -> Real:
        p = Ca3(1,b)
        q = Cb3(1,b)
        return sum(Cco(p,Czi(p,j))*CU2x1(a,Cix2(Czi(p,j),q)) for j in range(Czc(p)))
    @table(Cnh(2),Cnh(2))
    def CRx2(a: Nat, b: Nat) -> Real:
        return Crr(2,a,b)
    @table(Cnh(2),Cn1(2))
    def CT1x2(a: Nat, b: Nat) -> Real:
        return sum(0 if Cex(2,b,0,t)==0 else Cex(2,b,0,t)*sum(0 if Cex(2,b,1,u)==0 else Cex(2,b,1,u)*sum(Cex(2,b,2,v)*CRx2(a,Chix(Csp(2,b),t,u,v)) for v in range(Cdg(2,b,2)+1)) for u in range(Cdg(2,b,1)+1)) for t in range(Cdg(2,b,0)+1))
    @table(Cnh(2),Cn2(2))
    def CT2x2(a: Nat, b: Nat) -> Real:
        p = Cb2(2,b)
        q = Ca2(2,b)
        return sum(Cco(p,Czi(p,j))*CT1x2(a,Cix1(q,Czi(p,j))) for j in range(Czc(p)))
    @table(Cnh(2),Cn3(2))
    def CT3x2(a: Nat, b: Nat) -> Real:
        p = Ca3(2,b)
        q = Cb3(2,b)
        return sum(Cco(p,Czi(p,j))*CT2x2(a,Cix2(Czi(p,j),q)) for j in range(Czc(p)))
    @table(Cn3(2),Cn1(2))
    def CU1x2(a: Nat, b: Nat) -> Real:
        return sum(0 if Cex(2,b,0,t)==0 else Cex(2,b,0,t)*sum(0 if Cex(2,b,1,u)==0 else Cex(2,b,1,u)*sum(Cex(2,b,2,v)*CT3x2(Chix(Csp(2,b),t,u,v),a) for v in range(Cdg(2,b,2)+1)) for u in range(Cdg(2,b,1)+1)) for t in range(Cdg(2,b,0)+1))
    @table(Cn3(2),Cn2(2))
    def CU2x2(a: Nat, b: Nat) -> Real:
        p = Cb2(2,b)
        q = Ca2(2,b)
        return sum(Cco(p,Czi(p,j))*CU1x2(a,Cix1(q,Czi(p,j))) for j in range(Czc(p)))
    @table(Cn3(2),Cn3(2))
    def CU3x2(a: Nat, b: Nat) -> Real:
        p = Ca3(2,b)
        q = Cb3(2,b)
        return sum(Cco(p,Czi(p,j))*CU2x2(a,Cix2(Czi(p,j),q)) for j in range(Czc(p)))
    @table(Cnh(3),Cnh(3))
    def CRx3(a: Nat, b: Nat) -> Real:
        return Crr(3,a,b)
    … (25 more lines like those above)
        return sum(Cco(p,Czi(p,j))*CU2x3(a,Cix2(Czi(p,j),q)) for j in range(Czc(p)))
    def Cuu(c: Nat, a: Nat, b: Nat) -> Real:
        return CU3x0(a,b) if c==0 else CU3x1(a,b) if c==1 else CU3x2(a,b) if c==2 else CU3x3(a,b)
    def Ceri(p: Nat, q: Nat, r: Nat, s: Nat) -> Real:
        return Cuu(Ccx(p,q),Cix3(p,q),Cix3(r,s)) if Ccx(p,q)==Ccx(r,s) else 0
    def g(p: Nat, q: Nat, r: Nat, s: Nat) -> Real:
        return Ceri(Cmv(r),Cmv(s),Cmv(p),Cmv(q)) if Csn(p)==Csn(q) and Csn(r)==Csn(s) else 0
    def f(p: Nat, r: Nat, q: Nat, s: Nat) -> Real:
        return (g(p,q,r,s)-g(r,q,p,s)-g(p,s,r,q)+g(r,s,p,q))*Cg2(p,r,q,s) if Ccx(Cmv(p),Cmv(r))==Ccx(Cmv(q),Cmv(s)) and Csn(p)+Csn(r)==Csn(q)+Csn(s) else 0
    return sum(f(p,r,q,s) for r in range(13+Cnv) for p in range(r) for s in range(13+Cnv) for q in range(s))
Cup = show(((Czn(0)*Czn(1)/2.753+Czn(0)*Czn(2)/3.525+Czn(1)*Czn(2)/6.278)*Cnr+sum((Chh(Cmv(p),Cmv(q)) if Csn(p)==Csn(q) else 0)*Cg1(p,q) for p in range(13+Cnv) for q in range(13+Cnv))+Ce2(0)/2)/Cnr)
assert 0<Cnr #nrp

def Dnp0() -> Nat: ...
Dnp = Dnp0()
def Dno0() -> Nat: ...
Dno = Dno0()
def Dnsp0() -> Nat: ...
Dnsp = Dnsp0()
def Dnsh0() -> Nat: ...
Dnsh = Dnsh0()
def Dmxp0() -> Nat: ...
Dmxp = Dmxp0()
def Dsh(i: Nat) -> Nat: ...
def Dsc(i: Nat) -> Nat: ...
def Dpl(i: Nat, j: Nat) -> Nat: ...
def Dpc(i: Nat) -> Nat: ...
def Doc(i: Nat) -> Nat: ...
def Dnh(i: Nat) -> Nat: ...
def Dn1(i: Nat) -> Nat: ...
def Dn2(i: Nat) -> Nat: ...
def Dn3(i: Nat) -> Nat: ...
def Dhp(i: Nat, j: Nat) -> Nat: ...
def Dhl(i: Nat, j: Nat, k: Nat) -> Nat: ...
def Dhix(i: Nat, j: Nat, k: Nat, l: Nat) -> Nat: ...
def Dps(i: Nat, j: Nat) -> Nat: ...
def Dsp(i: Nat, j: Nat) -> Nat: ...
def Da1(i: Nat, j: Nat) -> Nat: ...
def Db1(i: Nat, j: Nat) -> Nat: ...
def Da2(i: Nat, j: Nat) -> Nat: ...
def Db2(i: Nat, j: Nat) -> Nat: ...
def Da3(i: Nat, j: Nat) -> Nat: ...
def Db3(i: Nat, j: Nat) -> Nat: ...
def Dix1(i: Nat, j: Nat) -> Nat: ...
def Dix2(i: Nat, j: Nat) -> Nat: ...
def Dix3(i: Nat, j: Nat) -> Nat: ...

def Dzc(i: Nat) -> Nat: ...
def Dzi(i: Nat, j: Nat) -> Nat: ...
def Dzv(i: Nat, j: Nat) -> Nat: ...

def Dsa0(i: Nat) -> Real: ...
def Dco0(i: Nat, j: Nat) -> Real: ...

@table(Dnsh)
def Dsa(s: Nat) -> Real:
    return max(Dsa0(s),0.001)
@table(Dnsh)
def Dsz(s: Nat) -> Real:
    return zp(Dsc(s))
def Dsx(s: Nat, k: Nat) -> Real:
    return Dsz(s) if k==2 else 0
@table(Dnp,Dnp)
def Dov(i: Nat, j: Nat) -> Real:
    return prod(qm_overlap(Dsa(Dsh(i)),Dsx(Dsh(i),k),Dpl(i,k),Dsa(Dsh(j)),Dsx(Dsh(j),k),Dpl(j,k)) for k in range(3))
@table(Dno,Dnp)
def Dso(i: Nat, p: Nat) -> Real:
    return sum(Dov(p,q)*Dco0(i,q) for q in range(Dnp))
@table(Dno,Dno)
def Doo(i: Nat, j: Nat) -> Real:
    return sum(Dco0(i,p)*Dso(j,p) for p in range(Dnp))

@table(Dno,Dno)
def Dgw(i: Nat, j: Nat) -> Real:
    return Doo(j,i)-sum(Dgw(k,j)*Dgw(k,i)/Dgw(k,k) for k in range(i))
@table(Dno,Dnp)
def Dco(i: Nat, p: Nat) -> Real:
    return (Dco0(i,p)-sum(Dgw(k,i)/sqrt(Dgw(k,k))*Dco(k,p) for k in range(i)))/sqrt(Dgw(i,i))

@table(Dnsp)
def Dpp(s: Nat) -> Real:
    return Dsa(Dps(s,0))+Dsa(Dps(s,1))
@table(Dnsp)
def Dpz(s: Nat) -> Real:
    return (Dsa(Dps(s,0))*Dsz(Dps(s,0))+Dsa(Dps(s,1))*Dsz(Dps(s,1)))/Dpp(s)
def Ddg(c: Nat, b: Nat, k: Nat) -> Nat:
    return Dpl(Da1(c,b),k)+Dpl(Db1(c,b),k)
@table(4,Dmxp,3,7)
def Dex(c: Nat, b: Nat, k: Nat, t: Nat) -> Real:
    return qm_product(Dsa(Dsh(Da1(c,b))),Dsx(Dsh(Da1(c,b)),k),Dpl(Da1(c,b),k),Dsa(Dsh(Db1(c,b))),Dsx(Dsh(Db1(c,b)),k),Dpl(Db1(c,b),k),t)
def Dkf(p: Real, q: Real, z: Real, n: Nat) -> Real:
    r = p*q/(p+q)
    w = sqrt(pi/(p+q))
    return 2*pi**2*w/(p*q)*((-2*r)**n*boys(n,r*z**2))
def Dspl(i: Nat) -> Nat: ...

@table(Dnsp,Dnsp,13)
def Dkt(s: Nat, t: Nat, n: Nat) -> Real:
    return Dkf(Dpp(s),Dpp(t),Dpz(s)-Dpz(t),n) if n<=Dspl(s)+Dspl(t) else 0
def Dkm(s: Nat, t: Nat, n: Nat) -> Real:
    return Dkt(s,t,n) if n<=Dspl(s)+Dspl(t) else Dkf(Dpp(s),Dpp(t),Dpz(s)-Dpz(t),n)
def Drr(c: Nat, a: Nat, b: Nat) -> Real:
    t = Dhl(c,a,0)+Dhl(c,b,0)
    u = Dhl(c,a,1)+Dhl(c,b,1)
    v = Dhl(c,a,2)+Dhl(c,b,2)
    z = Dpz(Dhp(c,a))-Dpz(Dhp(c,b))
    return (-1)**(Dhl(c,b,0)+Dhl(c,b,1)+Dhl(c,b,2))*(cz(t)*cz(u)*sum(qm_gauss_coefficient(v,k,z)*Dkm(Dhp(c,a),Dhp(c,b),t//2+u//2+k) for k in range(v+1)))
@table(Dno,Dno)
def Dcx(p: Nat, q: Nat) -> Nat:
    return xr(Doc(p),Doc(q))
assert all(Dpc(i)==Doc(p) or Dco(p,i)==0 for p in range(Dno) for i in range(Dnp)) #cz0
assert all(all(Dzi(p,j)<Dnp and Dzv(p,Dzi(p,j))==j for j in range(Dzc(p))) and all((Dzv(p,i)<Dzc(p) and Dzi(p,Dzv(p,i))==i) or Dco(p,i)==0 for i in range(Dnp)) and all(Dpc(Dzi(p,j))==Doc(p) for j in range(Dzc(p))) for p in range(Dno)) #zok
assert all(Dhl(c,a,0)%2+2*(Dhl(c,a,1)%2)==c for c in range(4) for a in range(Dnh(c))) #hpar
assert all(Dps(Dsp(c,b),0)==Dsh(Da1(c,b)) and Dps(Dsp(c,b),1)==Dsh(Db1(c,b)) and all(Dex(c,b,0,t)==0 or Dex(c,b,1,u)==0 or (Dhix(Dsp(c,b),t,u,v)<Dnh(c) and Dhp(c,Dhix(Dsp(c,b),t,u,v))==Dsp(c,b) and Dhl(c,Dhix(Dsp(c,b),t,u,v),0)==t and Dhl(c,Dhix(Dsp(c,b),t,u,v),1)==u and Dhl(c,Dhix(Dsp(c,b),t,u,v),2)==v) for t in range(Ddg(c,b,0)+1) for u in range(Ddg(c,b,1)+1) for v in range(Ddg(c,b,2)+1)) for c in range(4) for b in range(Dn1(c))) #k1
assert all(Db2(c,b)<Dno and all(Dpc(i)!=Doc(Db2(c,b)) or (Dix1(Da2(c,b),i)<Dn1(c) and Da1(c,Dix1(Da2(c,b),i))==max(Da2(c,b),i) and Db1(c,Dix1(Da2(c,b),i))==min(Da2(c,b),i)) for i in range(Dnp)) for c in range(4) for b in range(Dn2(c))) #k2
assert all(Dpc(i)!=Doc(Da3(c,b)) or (Dix2(i,Db3(c,b))<Dn2(c) and Da2(c,Dix2(i,Db3(c,b)))==i and Db2(c,Dix2(i,Db3(c,b)))==Db3(c,b)) for c in range(4) for b in range(Dn3(c)) for i in range(Dnp)) #k3
assert all(Da3(c,b)<Dno and Db3(c,b)<Dno and Dcx(Da3(c,b),Db3(c,b))==c and Dix3(Da3(c,b),Db3(c,b))==b for c in range(4) for b in range(Dn3(c))) #k4
assert all(Dix3(p,q)<Dn3(Dcx(p,q)) and Dix3(p,q)==Dix3(q,p) and ((Da3(Dcx(p,q),Dix3(p,q))==p and Db3(Dcx(p,q),Dix3(p,q))==q) or (Da3(Dcx(p,q),Dix3(p,q))==q and Db3(Dcx(p,q),Dix3(p,q))==p)) for p in range(Dno) for q in range(Dno)) #k5

def Dnv0() -> Nat: ...
Dnv = Dnv0()
def Dsv(i: Nat) -> Nat: ...
def Dmv(i: Nat) -> Nat: ...

def Dt0(i: Nat, j: Nat, k: Nat, l: Nat) -> Real: ...

def Dsn(p: Nat) -> Nat:
    return 0 if p<8 else 1 if p<13 else Dsv(p)
def Dzn(a: Nat) -> Real:
    return real(7) if a==0 else real(5) if a==1 else real(2)
@table(Dnv,Dnv,13,13)
def Dtt(a: Nat, b: Nat, i: Nat, j: Nat) -> Real:
    return Dt0(i,j,a,b)-Dt0(j,i,a,b)-Dt0(i,j,b,a)+Dt0(j,i,b,a) if (Dsn(13+a)==Dsn(i) and Dsn(13+b)==Dsn(j)) or (Dsn(13+a)==Dsn(j) and Dsn(13+b)==Dsn(i)) else 0
assert all(0<Dgw(i,i) for i in range(Dno)) and all(Dmv(p)<Dno and all(p==q or Dsn(p)!=Dsn(q) or Dmv(p)!=Dmv(q) for q in range(13+Dnv)) for p in range(13+Dnv)) #upk
Dnr = 1+sum(Dtt(a,b,i,j)*Dtt(a,b,i,j) for i in range(13) for j in range(13) for a in range(Dnv) for b in range(Dnv))/4
@table(13,13)
def Dho(i: Nat, k: Nat) -> Real:
    return sum(Dtt(a,b,i,j)*Dtt(a,b,k,j) for j in range(13) for a in range(Dnv) for b in range(Dnv))/2
@table(Dnv,Dnv)
def Dpa(a: Nat, c: Nat) -> Real:
    return sum(Dtt(a,b,i,j)*Dtt(c,b,i,j) for i in range(13) for j in range(13) for b in range(Dnv))/2
def Dg1(p: Nat, q: Nat) -> Real:
    return (dl(p,q)*Dnr-Dho(q,p) if q<13 else 0) if p<13 else 0 if q<13 else Dpa(p-13,q-13)
def Dwoo(k: Nat, l: Nat, p: Nat, q: Nat) -> Real:
    return sum(Dtt(a,b,p,q)*Dtt(a,b,k,l) for a in range(Dnv) for b in range(Dnv))/2+(dl(k,p)*dl(l,q)-dl(k,q)*dl(l,p))*Dnr-dl(l,q)*Dho(p,k)-dl(k,p)*Dho(q,l)+dl(l,p)*Dho(q,k)+dl(k,q)*Dho(p,l)
def Dwov(k: Nat, c: Nat, l: Nat, d: Nat) -> Real:
    return dl(k,l)*Dpa(c,d)-sum(Dtt(c,b,l,j)*Dtt(d,b,k,j) for j in range(13) for b in range(Dnv))
def Dwvv(c: Nat, d: Nat, e: Nat, f: Nat) -> Real:
    return sum(Dtt(c,d,i,j)*Dtt(e,f,i,j) for i in range(13) for j in range(i))
def Dg2(p: Nat, r: Nat, q: Nat, s: Nat) -> Real:
    return (Dwoo(p,r,q,s) if s<13 else 0 if q<13 else Dtt(q-13,s-13,p,r)) if r<13 else (0 if s<13 else Dwov(p,r-13,q,s-13) if q<13 else 0) if p<13 else Dtt(p-13,r-13,q,s) if s<13 else 0 if q<13 else Dwvv(p-13,r-13,q-13,s-13)
def De1(i: Nat, j: Nat, k: Nat, t: Nat) -> Real:
    return qm_product(Dsa(Dsh(i)),Dsx(Dsh(i),k),Dpl(i,k),Dsa(Dsh(j)),Dsx(Dsh(j),k),Dpl(j,k),t)
def Dvn(i: Nat, j: Nat, z: Real) -> Real:
    a = Dsa(Dsh(i))
    b = Dsa(Dsh(j))
    return 2*pi/(a+b)*sum(De1(i,j,0,t)*sum(De1(i,j,1,u)*sum(De1(i,j,2,v)*qm_hermite_coulomb(a+b,t,u,v,(a*0+b*0)/(a+b)-0,(a*0+b*0)/(a+b)-0,(a*Dsz(Dsh(i))+b*Dsz(Dsh(j)))/(a+b)-z) for v in range(Dpl(i,2)+Dpl(j,2)+1)) for u in range(Dpl(i,1)+Dpl(j,1)+1)) for t in range(Dpl(i,0)+Dpl(j,0)+1))
@table(Dnp,Dnp)
def Dhp1(i: Nat, j: Nat) -> Real:
    return sum(prod(qm_slopes(Dsa(Dsh(i)),Dsx(Dsh(i),l),Dpl(i,l),Dsa(Dsh(j)),Dsx(Dsh(j),l),Dpl(j,l)) if l==k else qm_overlap(Dsa(Dsh(i)),Dsx(Dsh(i),l),Dpl(i,l),Dsa(Dsh(j)),Dsx(Dsh(j),l),Dpl(j,l)) for l in range(3))/2 for k in range(3))+sum(-Dzn(k)*Dvn(i,j,zp(k)) for k in range(3))
@table(Dno,Dno)
def Dhh(p: Nat, q: Nat) -> Real:
    return sum(Dco(p,i)*Dhp1(i,j)*Dco(q,j) for i in range(Dnp) for j in range(Dnp))
def De2(dummy: Nat) -> Real:
    @table(Dnh(0),Dnh(0))
    def DRx0(a: Nat, b: Nat) -> Real:
        return Drr(0,a,b)
    @table(Dnh(0),Dn1(0))
    def DT1x0(a: Nat, b: Nat) -> Real:
        return sum(0 if Dex(0,b,0,t)==0 else Dex(0,b,0,t)*sum(0 if Dex(0,b,1,u)==0 else Dex(0,b,1,u)*sum(Dex(0,b,2,v)*DRx0(a,Dhix(Dsp(0,b),t,u,v)) for v in range(Ddg(0,b,2)+1)) for u in range(Ddg(0,b,1)+1)) for t in range(Ddg(0,b,0)+1))
    @table(Dnh(0),Dn2(0))
    def DT2x0(a: Nat, b: Nat) -> Real:
        p = Db2(0,b)
        q = Da2(0,b)
        return sum(Dco(p,Dzi(p,j))*DT1x0(a,Dix1(q,Dzi(p,j))) for j in range(Dzc(p)))
    @table(Dnh(0),Dn3(0))
    def DT3x0(a: Nat, b: Nat) -> Real:
        p = Da3(0,b)
        q = Db3(0,b)
        return sum(Dco(p,Dzi(p,j))*DT2x0(a,Dix2(Dzi(p,j),q)) for j in range(Dzc(p)))
    @table(Dn3(0),Dn1(0))
    def DU1x0(a: Nat, b: Nat) -> Real:
        return sum(0 if Dex(0,b,0,t)==0 else Dex(0,b,0,t)*sum(0 if Dex(0,b,1,u)==0 else Dex(0,b,1,u)*sum(Dex(0,b,2,v)*DT3x0(Dhix(Dsp(0,b),t,u,v),a) for v in range(Ddg(0,b,2)+1)) for u in range(Ddg(0,b,1)+1)) for t in range(Ddg(0,b,0)+1))
    @table(Dn3(0),Dn2(0))
    def DU2x0(a: Nat, b: Nat) -> Real:
        p = Db2(0,b)
        q = Da2(0,b)
        return sum(Dco(p,Dzi(p,j))*DU1x0(a,Dix1(q,Dzi(p,j))) for j in range(Dzc(p)))
    @table(Dn3(0),Dn3(0))
    def DU3x0(a: Nat, b: Nat) -> Real:
        p = Da3(0,b)
        q = Db3(0,b)
        return sum(Dco(p,Dzi(p,j))*DU2x0(a,Dix2(Dzi(p,j),q)) for j in range(Dzc(p)))
    @table(Dnh(1),Dnh(1))
    def DRx1(a: Nat, b: Nat) -> Real:
        return Drr(1,a,b)
    @table(Dnh(1),Dn1(1))
    def DT1x1(a: Nat, b: Nat) -> Real:
        return sum(0 if Dex(1,b,0,t)==0 else Dex(1,b,0,t)*sum(0 if Dex(1,b,1,u)==0 else Dex(1,b,1,u)*sum(Dex(1,b,2,v)*DRx1(a,Dhix(Dsp(1,b),t,u,v)) for v in range(Ddg(1,b,2)+1)) for u in range(Ddg(1,b,1)+1)) for t in range(Ddg(1,b,0)+1))
    @table(Dnh(1),Dn2(1))
    def DT2x1(a: Nat, b: Nat) -> Real:
        p = Db2(1,b)
        q = Da2(1,b)
        return sum(Dco(p,Dzi(p,j))*DT1x1(a,Dix1(q,Dzi(p,j))) for j in range(Dzc(p)))
    @table(Dnh(1),Dn3(1))
    def DT3x1(a: Nat, b: Nat) -> Real:
        p = Da3(1,b)
        q = Db3(1,b)
        return sum(Dco(p,Dzi(p,j))*DT2x1(a,Dix2(Dzi(p,j),q)) for j in range(Dzc(p)))
    @table(Dn3(1),Dn1(1))
    def DU1x1(a: Nat, b: Nat) -> Real:
        return sum(0 if Dex(1,b,0,t)==0 else Dex(1,b,0,t)*sum(0 if Dex(1,b,1,u)==0 else Dex(1,b,1,u)*sum(Dex(1,b,2,v)*DT3x1(Dhix(Dsp(1,b),t,u,v),a) for v in range(Ddg(1,b,2)+1)) for u in range(Ddg(1,b,1)+1)) for t in range(Ddg(1,b,0)+1))
    @table(Dn3(1),Dn2(1))
    def DU2x1(a: Nat, b: Nat) -> Real:
        p = Db2(1,b)
        q = Da2(1,b)
        return sum(Dco(p,Dzi(p,j))*DU1x1(a,Dix1(q,Dzi(p,j))) for j in range(Dzc(p)))
    @table(Dn3(1),Dn3(1))
    def DU3x1(a: Nat, b: Nat) -> Real:
        p = Da3(1,b)
        q = Db3(1,b)
        return sum(Dco(p,Dzi(p,j))*DU2x1(a,Dix2(Dzi(p,j),q)) for j in range(Dzc(p)))
    @table(Dnh(2),Dnh(2))
    def DRx2(a: Nat, b: Nat) -> Real:
        return Drr(2,a,b)
    @table(Dnh(2),Dn1(2))
    def DT1x2(a: Nat, b: Nat) -> Real:
        return sum(0 if Dex(2,b,0,t)==0 else Dex(2,b,0,t)*sum(0 if Dex(2,b,1,u)==0 else Dex(2,b,1,u)*sum(Dex(2,b,2,v)*DRx2(a,Dhix(Dsp(2,b),t,u,v)) for v in range(Ddg(2,b,2)+1)) for u in range(Ddg(2,b,1)+1)) for t in range(Ddg(2,b,0)+1))
    @table(Dnh(2),Dn2(2))
    def DT2x2(a: Nat, b: Nat) -> Real:
        p = Db2(2,b)
        q = Da2(2,b)
        return sum(Dco(p,Dzi(p,j))*DT1x2(a,Dix1(q,Dzi(p,j))) for j in range(Dzc(p)))
    @table(Dnh(2),Dn3(2))
    def DT3x2(a: Nat, b: Nat) -> Real:
        p = Da3(2,b)
        q = Db3(2,b)
        return sum(Dco(p,Dzi(p,j))*DT2x2(a,Dix2(Dzi(p,j),q)) for j in range(Dzc(p)))
    @table(Dn3(2),Dn1(2))
    def DU1x2(a: Nat, b: Nat) -> Real:
        return sum(0 if Dex(2,b,0,t)==0 else Dex(2,b,0,t)*sum(0 if Dex(2,b,1,u)==0 else Dex(2,b,1,u)*sum(Dex(2,b,2,v)*DT3x2(Dhix(Dsp(2,b),t,u,v),a) for v in range(Ddg(2,b,2)+1)) for u in range(Ddg(2,b,1)+1)) for t in range(Ddg(2,b,0)+1))
    @table(Dn3(2),Dn2(2))
    def DU2x2(a: Nat, b: Nat) -> Real:
        p = Db2(2,b)
        q = Da2(2,b)
        return sum(Dco(p,Dzi(p,j))*DU1x2(a,Dix1(q,Dzi(p,j))) for j in range(Dzc(p)))
    @table(Dn3(2),Dn3(2))
    def DU3x2(a: Nat, b: Nat) -> Real:
        p = Da3(2,b)
        q = Db3(2,b)
        return sum(Dco(p,Dzi(p,j))*DU2x2(a,Dix2(Dzi(p,j),q)) for j in range(Dzc(p)))
    @table(Dnh(3),Dnh(3))
    def DRx3(a: Nat, b: Nat) -> Real:
        return Drr(3,a,b)
    … (25 more lines like those above)
        return sum(Dco(p,Dzi(p,j))*DU2x3(a,Dix2(Dzi(p,j),q)) for j in range(Dzc(p)))
    def Duu(c: Nat, a: Nat, b: Nat) -> Real:
        return DU3x0(a,b) if c==0 else DU3x1(a,b) if c==1 else DU3x2(a,b) if c==2 else DU3x3(a,b)
    def Deri(p: Nat, q: Nat, r: Nat, s: Nat) -> Real:
        return Duu(Dcx(p,q),Dix3(p,q),Dix3(r,s)) if Dcx(p,q)==Dcx(r,s) else 0
    def g(p: Nat, q: Nat, r: Nat, s: Nat) -> Real:
        return Deri(Dmv(r),Dmv(s),Dmv(p),Dmv(q)) if Dsn(p)==Dsn(q) and Dsn(r)==Dsn(s) else 0
    def f(p: Nat, r: Nat, q: Nat, s: Nat) -> Real:
        return (g(p,q,r,s)-g(r,q,p,s)-g(p,s,r,q)+g(r,s,p,q))*Dg2(p,r,q,s) if Dcx(Dmv(p),Dmv(r))==Dcx(Dmv(q),Dmv(s)) and Dsn(p)+Dsn(r)==Dsn(q)+Dsn(s) else 0
    return sum(f(p,r,q,s) for r in range(13+Dnv) for p in range(r) for s in range(13+Dnv) for q in range(s))
Dup = show(((Dzn(0)*Dzn(1)/2.753+Dzn(0)*Dzn(2)/3.525+Dzn(1)*Dzn(2)/6.278)*Dnr+sum((Dhh(Dmv(p),Dmv(q)) if Dsn(p)==Dsn(q) else 0)*Dg1(p,q) for p in range(13+Dnv) for q in range(13+Dnv))+De2(0)/2)/Dnr)
assert 0<Dnr #nrp

def Anp0() -> Nat: ...
Anp = Anp0()
def Ano0() -> Nat: ...
Ano = Ano0()
def Ansp0() -> Nat: ...
Ansp = Ansp0()
def Ansh0() -> Nat: ...
Ansh = Ansh0()
def Amxp0() -> Nat: ...
Amxp = Amxp0()
def Ash(i: Nat) -> Nat: ...
def Asc(i: Nat) -> Nat: ...
def Apl(i: Nat, j: Nat) -> Nat: ...
def Apc(i: Nat) -> Nat: ...
def Aoc(i: Nat) -> Nat: ...
def Anh(i: Nat) -> Nat: ...
def An1(i: Nat) -> Nat: ...
def An2(i: Nat) -> Nat: ...
def An3(i: Nat) -> Nat: ...
def Ahp(i: Nat, j: Nat) -> Nat: ...
def Ahl(i: Nat, j: Nat, k: Nat) -> Nat: ...
def Ahix(i: Nat, j: Nat, k: Nat, l: Nat) -> Nat: ...
def Aps(i: Nat, j: Nat) -> Nat: ...
def Asp(i: Nat, j: Nat) -> Nat: ...
def Aa1(i: Nat, j: Nat) -> Nat: ...
def Ab1(i: Nat, j: Nat) -> Nat: ...
def Aa2(i: Nat, j: Nat) -> Nat: ...
def Ab2(i: Nat, j: Nat) -> Nat: ...
def Aa3(i: Nat, j: Nat) -> Nat: ...
def Ab3(i: Nat, j: Nat) -> Nat: ...
def Aix1(i: Nat, j: Nat) -> Nat: ...
def Aix2(i: Nat, j: Nat) -> Nat: ...
def Aix3(i: Nat, j: Nat) -> Nat: ...

def Azc(i: Nat) -> Nat: ...
def Azi(i: Nat, j: Nat) -> Nat: ...
def Azv(i: Nat, j: Nat) -> Nat: ...

def Asa0(i: Nat) -> Real: ...
def Aco0(i: Nat, j: Nat) -> Real: ...

@table(Ansh)
def Asa(s: Nat) -> Real:
    return max(Asa0(s),0.001)
@table(Ansh)
def Asz(s: Nat) -> Real:
    return zp(Asc(s))
def Asx(s: Nat, k: Nat) -> Real:
    return Asz(s) if k==2 else 0
@table(Anp,Anp)
def Aov(i: Nat, j: Nat) -> Real:
    return prod(qm_overlap(Asa(Ash(i)),Asx(Ash(i),k),Apl(i,k),Asa(Ash(j)),Asx(Ash(j),k),Apl(j,k)) for k in range(3))
@table(Ano,Anp)
def Aso(i: Nat, p: Nat) -> Real:
    return sum(Aov(p,q)*Aco0(i,q) for q in range(Anp))
@table(Ano,Ano)
def Aoo(i: Nat, j: Nat) -> Real:
    return sum(Aco0(i,p)*Aso(j,p) for p in range(Anp))

@table(Ano,Anp)
def Aco(p: Nat, i: Nat) -> Real:
    return Aco0(p,i)

@table(Ansp)
def App(s: Nat) -> Real:
    return Asa(Aps(s,0))+Asa(Aps(s,1))
@table(Ansp)
def Apz(s: Nat) -> Real:
    return (Asa(Aps(s,0))*Asz(Aps(s,0))+Asa(Aps(s,1))*Asz(Aps(s,1)))/App(s)
def Adg(c: Nat, b: Nat, k: Nat) -> Nat:
    return Apl(Aa1(c,b),k)+Apl(Ab1(c,b),k)
@table(4,Amxp,3,7)
def Aex(c: Nat, b: Nat, k: Nat, t: Nat) -> Real:
    return qm_product(Asa(Ash(Aa1(c,b))),Asx(Ash(Aa1(c,b)),k),Apl(Aa1(c,b),k),Asa(Ash(Ab1(c,b))),Asx(Ash(Ab1(c,b)),k),Apl(Ab1(c,b),k),t)
def Akf(p: Real, q: Real, z: Real, n: Nat) -> Real:
    r = p*q/(p+q)
    w = sqrt(pi/(p+q))
    return sum(gc(2,j)*(w*sqrt(pi/(r+gt(2,j))))**3*((-2*(r*gt(2,j)/(r+gt(2,j))))**n*exp(-(r*gt(2,j)/(r+gt(2,j)))*z**2)) for j in range(gn(2)))
def Aspl(i: Nat) -> Nat: ...

@table(Ansp,Ansp,13)
def Akt(s: Nat, t: Nat, n: Nat) -> Real:
    return Akf(App(s),App(t),Apz(s)-Apz(t),n) if n<=Aspl(s)+Aspl(t) else 0
def Akm(s: Nat, t: Nat, n: Nat) -> Real:
    return Akt(s,t,n) if n<=Aspl(s)+Aspl(t) else Akf(App(s),App(t),Apz(s)-Apz(t),n)
def Arr(c: Nat, a: Nat, b: Nat) -> Real:
    t = Ahl(c,a,0)+Ahl(c,b,0)
    u = Ahl(c,a,1)+Ahl(c,b,1)
    v = Ahl(c,a,2)+Ahl(c,b,2)
    z = Apz(Ahp(c,a))-Apz(Ahp(c,b))
    return (-1)**(Ahl(c,b,0)+Ahl(c,b,1)+Ahl(c,b,2))*(cz(t)*cz(u)*sum(qm_gauss_coefficient(v,k,z)*Akm(Ahp(c,a),Ahp(c,b),t//2+u//2+k) for k in range(v+1)))
@table(Ano,Ano)
def Acx(p: Nat, q: Nat) -> Nat:
    return xr(Aoc(p),Aoc(q))
assert all(Apc(i)==Aoc(p) or Aco(p,i)==0 for p in range(Ano) for i in range(Anp)) #cz0
assert all(all(Azi(p,j)<Anp and Azv(p,Azi(p,j))==j for j in range(Azc(p))) and all((Azv(p,i)<Azc(p) and Azi(p,Azv(p,i))==i) or Aco(p,i)==0 for i in range(Anp)) and all(Apc(Azi(p,j))==Aoc(p) for j in range(Azc(p))) for p in range(Ano)) #zok
assert all(Ahl(c,a,0)%2+2*(Ahl(c,a,1)%2)==c for c in range(4) for a in range(Anh(c))) #hpar
assert all(Aps(Asp(c,b),0)==Ash(Aa1(c,b)) and Aps(Asp(c,b),1)==Ash(Ab1(c,b)) and all(Aex(c,b,0,t)==0 or Aex(c,b,1,u)==0 or (Ahix(Asp(c,b),t,u,v)<Anh(c) and Ahp(c,Ahix(Asp(c,b),t,u,v))==Asp(c,b) and Ahl(c,Ahix(Asp(c,b),t,u,v),0)==t and Ahl(c,Ahix(Asp(c,b),t,u,v),1)==u and Ahl(c,Ahix(Asp(c,b),t,u,v),2)==v) for t in range(Adg(c,b,0)+1) for u in range(Adg(c,b,1)+1) for v in range(Adg(c,b,2)+1)) for c in range(4) for b in range(An1(c))) #k1
assert all(Ab2(c,b)<Ano and all(Apc(i)!=Aoc(Ab2(c,b)) or (Aix1(Aa2(c,b),i)<An1(c) and Aa1(c,Aix1(Aa2(c,b),i))==max(Aa2(c,b),i) and Ab1(c,Aix1(Aa2(c,b),i))==min(Aa2(c,b),i)) for i in range(Anp)) for c in range(4) for b in range(An2(c))) #k2
assert all(Apc(i)!=Aoc(Aa3(c,b)) or (Aix2(i,Ab3(c,b))<An2(c) and Aa2(c,Aix2(i,Ab3(c,b)))==i and Ab2(c,Aix2(i,Ab3(c,b)))==Ab3(c,b)) for c in range(4) for b in range(An3(c)) for i in range(Anp)) #k3
assert all(Aa3(c,b)<Ano and Ab3(c,b)<Ano and Acx(Aa3(c,b),Ab3(c,b))==c and Aix3(Aa3(c,b),Ab3(c,b))==b for c in range(4) for b in range(An3(c))) #k4
assert all(Aix3(p,q)<An3(Acx(p,q)) and Aix3(p,q)==Aix3(q,p) and ((Aa3(Acx(p,q),Aix3(p,q))==p and Ab3(Acx(p,q),Aix3(p,q))==q) or (Aa3(Acx(p,q),Aix3(p,q))==q and Ab3(Acx(p,q),Aix3(p,q))==p)) for p in range(Ano) for q in range(Ano)) #k5

def Anq0() -> Nat: ...
Anq = Anq0()
def ANR0() -> Nat: ...
ANR = ANR0()
def ALR0() -> Nat: ...
ALR = ALR0()
def Acnt(i: Nat) -> Nat: ...
def Anm0() -> Nat: ...
Anm = Anm0()
def Amk(i: Nat, j: Nat) -> Nat: ...
def Amb(i: Nat, j: Nat, k: Nat, l: Nat) -> Nat: ...
def And0() -> Nat: ...
And = And0()
def Adop(i: Nat) -> Nat: ...
def Adpr(i: Nat) -> Nat: ...
def Anf0() -> Nat: ...
Anf = Anf0()
def Aln(i: Nat) -> Nat: ...
def Arow(i: Nat) -> Nat: ...
def Ast(i: Nat) -> Nat: ...

def Aqq(i: Nat, j: Nat) -> Real: ...
def Aqw(i: Nat, j: Nat) -> Real: ...
def Aka(i: Nat) -> Real: ...
def Ath(i: Nat) -> Real: ...

def Azn(a: Nat) -> Real:
    return real(7) if a==0 else real(4) if a==1 else real(3)
def Akw(j: Nat, w: Real) -> Real:
    return gc(1,j)*sqrt(1/gt(1,j))**3/sqrt(1/gt(1,j)+w)**3
def Afit(i: Nat, j: Nat) -> Real: ...

def Avn(k: Nat) -> Nat:
    return gn(0) if k<3 else 1
@table(4,gn(0))
def Avc(k: Nat, j: Nat) -> Real:
    return Afit(k,j)-Azn(k)*gc(0,j) if k<3 else 1
@table(4,gn(0))
def Avt(k: Nat, j: Nat) -> Real:
    return 0 if 3<=k else gt(0,j)

def Avval(k: Nat, a: Real) -> Real:
    return sum(Avc(k,j)*exp(-Avt(k,j)*a**2) for j in range(Avn(k)))
def Averr(k: Nat, a: Real, b: Real) -> Real:
    @table(Avn(k))
    def w(j: Nat) -> Real:
        return exp(-Avt(k,j)*a**2)
    return (b**2-a**2)*abs(sum(Avc(k,j)*Avt(k,j)*w(j) for j in range(Avn(k))))+(b**2-a**2)**2*sum(abs(Avc(k,j))*Avt(k,j)**2*w(j) for j in range(Avn(k)))
def Avtail(k: Nat, a: Real) -> Real:
    return sum(abs(Avc(k,j+1))*exp(-Avt(k,j+1)*a**2) for j in range(Avn(k)-1))

assert all(0<=Avt(k,j) for k in range(3) for j in range(Avn(k))) and all(0<Ath(k) for k in range(3)) and 0<ANR #v0
@table(ANR+1)
def Agr(i: Nat) -> Real:
    return grid(ANR,i)
@table(3,ANR)
def Avl(k: Nat, i: Nat) -> Real:
    return (Avval(k,Agr(i))-Averr(k,Agr(i),Agr(i+1)))/Ath(k)
@table(3,ANR)
def Avm(k: Nat, i: Nat) -> Real:
    return min(2*Agr(i)**2*Avl(k,i),2*Agr(i+1)**2*Avl(k,i))
def Afv(x: Nat) -> Real:
    return real(x)/2**30-1000
def Agv(x: Nat) -> Real:
    return Afv(1500*2**30 if x<500*2**30 else x)
def Anx(g: Real, q: Real, h: Real) -> Real:
    e = q-g*g-g
    return g+h*(e-abs(e)*h*(2.3*abs(g)+5)-0.001)
@table(43)
def Apw(k: Nat) -> Nat:
    return 2**k
def Abis(x: Real, k: Nat, b: Nat) -> Nat:
    return b if k<8 else Abis(x,k-1,b+Apw(k-1) if real(b+Apw(k-1))<x else b)
@table(3,ALR+1,ANR+1)
def Afn(k: Nat, l: Nat, i: Nat) -> Nat:
    return (1000+l)*2**30-2**25 if i<65000 else Abis((Anx(Agv(Afn(k,l,i-1)),l*(l+1)+Avm(k,i-1),1-Agr(i-1)/Agr(i))+1000)*2**30,41,0)
def Arc(k: Nat, l: Nat, i: Nat) -> Real:
    g = Agv(Afn(k,l,i))
    f = Afv(Afn(k,l,i+1))
    s = (f-g)/(Agr(i+1)-Agr(i))
    return max(g**2+g+Agr(i)*s,f**2+f+Agr(i+1)*s)
def Ann(k: Nat, l: Nat) -> Nat:
    return sum(1 if Afn(k,l,i)<500*2**30 else 0 for i in range(ANR))
assert all(all(Arc(k,l,i)<=real(l)*(real(l)+1)+Avm(k,i) for i in range(ANR)) and 0<=Afv(Afn(k,l,ANR)) for k in range(3) for l in range(ALR+1)) #rok
assert all(Avtail(k,Agr(ANR))<=Avc(k,0) and Ann(k,ALR)==0 and sum((2*l+1)*Ann(k,l) for l in range(ALR))==Acnt(k) for k in range(3)) #rcnt
def Anw0() -> Nat: ...
Anw = Anw0()
def Awk(i: Nat, j: Nat) -> Nat: ...
def Awx(i: Nat, j: Nat, k: Nat, l: Nat) -> Nat: ...

def Arw(a: Nat, b: Nat, s: Nat, t: Nat, i: Nat, j: Nat) -> Real:
    d = Asz(t)-Asz(s)
    da = zp(a)-Asz(s)
    db = zp(b)-Asz(s)
    p = Asa(s)+Asa(t)+Avt(a,i)+Avt(b,j)
    u = Asa(t)*d+Avt(a,i)*da+Avt(b,j)*db
    return Avc(b,j)*exp(u*(u/p)-(Asa(t)*d*d+Avt(a,i)*da*da+Avt(b,j)*db*db))/sqrt(p)
@table(Anw,gn(0),gn(0))
def ArwT(m: Nat, i: Nat, j: Nat) -> Real:
    return Arw(Awk(m,0),Awk(m,1),Awk(m,2),Awk(m,3),i,j)
def Araw(a: Nat, b: Nat, s: Nat, t: Nat, n: Nat, k: Nat) -> Real:
    d = Asz(t)-Asz(s)
    p0 = Asa(s)+Asa(t)
    u0 = Asa(t)*d
    da = zp(a)-Asz(s)
    db = zp(b)-Asz(s)
    m = Awx(a,b,s,t)
    @table(Avn(b))
    def x(j: Nat) -> Real:
        return Avt(b,j)*db
    @table(Avn(b))
    def xx(j: Nat) -> Real:
        return x(j)*db
    def row(i: Nat) -> Real:
        p1 = p0+Avt(a,i)
        u1 = u0+Avt(a,i)*da
        w1 = u0*d+Avt(a,i)*da*da
        def slow(j: Nat) -> Real:
            p = p1+Avt(b,j)
            u = u1+x(j)
            y = u/p
            return Avc(b,j)*exp(u*y-(w1+xx(j)))/sqrt(p)*y**k/p**(n+1)
        def one(j: Nat) -> Real:
            return (ArwT(m,i,j)/(p1+Avt(b,j))**(n+1) if k==0 else ArwT(m,i,j)*(u1+x(j))**k/(p1+Avt(b,j))**(k+(n+1))) if Awk(m,0)==a and Awk(m,1)==b and Awk(m,2)==s and Awk(m,3)==t else slow(j)
        return 2*sum(one(j) for j in range(i))+one(i) if a==b else sum(one(j) for j in range(Avn(b)))
    return sqrt(pi)**3*sum(Avc(a,i)*row(i) for i in range(Avn(a)))
@table(Anm)
def ArawT(m: Nat) -> Real:
    return Araw(Amk(m,0),Amk(m,1),Amk(m,2),Amk(m,3),Amk(m,4),Amk(m,5))
def ArawM(a: Nat, b: Nat, s: Nat, t: Nat, n: Nat, k: Nat) -> Real:
    m = Amb(a,b,s,t)+(2*n+k+1)*(2*n+k+1)//4+n
    return ArawT(m) if Amk(m,0)==a and Amk(m,1)==b and Amk(m,2)==s and Amk(m,3)==t and Amk(m,4)==n and Amk(m,5)==k else Araw(a,b,s,t,n,k)
def Amo(a: Nat, b: Nat, s: Nat, t: Nat, n: Nat, k: Nat) -> Real:
    return sum(bino(k,m)*dm(m)*ArawM(a,b,s,t,n+m//2,k-m) for m in range(k+1))
@table(Anm)
def AmoT(m: Nat) -> Real:
    return Amo(Amk(m,0),Amk(m,1),Amk(m,2),Amk(m,3),Amk(m,4),Amk(m,5))
def AmoM(a: Nat, b: Nat, s: Nat, t: Nat, n: Nat, k: Nat) -> Real:
    m = Amb(a,b,s,t)+(2*n+k+1)*(2*n+k+1)//4+n
    return AmoT(m) if Amk(m,0)==a and Amk(m,1)==b and Amk(m,2)==s and Amk(m,3)==t and Amk(m,4)==n and Amk(m,5)==k else Amo(a,b,s,t,n,k)
@table(3,3,10,10)
def Abz(a: Nat, b: Nat, j: Nat, r: Nat) -> Real:
    return bino(j,r)*(zp(a)-zp(b))**(j-r)
def Aat0(a: Nat, b: Nat, s: Nat, t: Nat, x: Nat, y: Nat, i: Nat, j: Nat) -> Real:
    return dm(x)*dm(y)*sum(Abz(Asc(s),Asc(t),j,r)*AmoM(a,b,s,t,x//2+y//2,i+r) for r in range(j+1))
def Aat(a: Nat, b: Nat, s: Nat, t: Nat, x: Nat, y: Nat, i: Nat, j: Nat) -> Real:
    return 0 if x%2==1 or y%2==1 else Aat0(min(a,b),max(a,b),s,t,x,y,i,j) if t<=s else Aat0(min(a,b),max(a,b),t,s,x,y,j,i)
def Atho(o: Nat) -> Real:
    return Ath(o) if o<3 else Ath(0)+Ath(1)+Ath(2)
def Add(d: Nat, e: Nat) -> Real:
    s = Ash(Adpr(d))
    t = Ash(Adpr(e))
    def g(a: Nat, x: Nat, y: Nat, z: Nat) -> Real:
        def f(b: Nat, u: Nat, v: Nat, w: Nat) -> Real:
            return Aat(a,b,s,t,x+u,y+v,z,w)
        i = Apl(Adpr(e),0)
        j = Apl(Adpr(e),1)
        k = Apl(Adpr(e),2)
        o = Adop(e)
        return f(3,i,j,k) if o==4 else sum(f(b,i,j,k) if o==3 or o==b else 0 for b in range(3))-Atho(o)/2*((0 if i<2 else i*(real(i)-1)*f(3,i-2,j,k))+(0 if j<2 else j*(real(j)-1)*f(3,i,j-2,k))+(0 if k<2 else k*(real(k)-1)*f(3,i,j,k-2))-2*Asa(t)*(2*(i+j+k)+3)*f(3,i,j,k)+4*Asa(t)**2*(f(3,i+2,j,k)+f(3,i,j+2,k)+f(3,i,j,k+2)))
    i = Apl(Adpr(d),0)
    j = Apl(Adpr(d),1)
    k = Apl(Adpr(d),2)
    o = Adop(d)
    return g(3,i,j,k) if o==4 else sum(g(b,i,j,k) if o==3 or o==b else 0 for b in range(3))-Atho(o)/2*((0 if i<2 else i*(real(i)-1)*g(3,i-2,j,k))+(0 if j<2 else j*(real(j)-1)*g(3,i,j-2,k))+(0 if k<2 else k*(real(k)-1)*g(3,i,j,k-2))-2*Asa(s)*(2*(i+j+k)+3)*g(3,i,j,k)+4*Asa(s)**2*(g(3,i+2,j,k)+g(3,i,j+2,k)+g(3,i,j,k+2)))

def Anrow0() -> Nat: ...
Anrow = Anrow0()
def Amxl0() -> Nat: ...
Amxl = Amxl0()
def Ahi(i: Nat, j: Nat) -> Nat: ...
def Ars(i: Nat) -> Nat: ...
def Alo(i: Nat) -> Nat: ...

def Ahc(i: Nat, j: Nat) -> Real: ...
def Asph(i: Nat, j: Nat) -> Real: ...
def Ayy(i: Nat, j: Nat) -> Real: ...
def Ade0() -> Real: ...
Ade = Ade0()

@table(Anrow,Amxl)
def Acf(r: Nat, j: Nat) -> Real:
    return 0 if Aln(r)<=j else Aco(r,j) if r<Ano else sum(Ahc(Ars(r)+j,m)*Asph(r,Ahi(Ars(r)+j,m)) for m in range(12))
@table(And//2+1,And+2)
def AdU(d: Nat, e: Nat) -> Real:
    return Add(d,e) if e<=d else 0 if d==0 else Add(And-d,And+1-e)
def AdT(d: Nat, e: Nat) -> Real:
    return AdU(d,e) if d<=And//2 or And<=d else AdU(And-d,And+1-e)
@table(And)
def Adq(d: Nat) -> Nat:
    return Apl(Adpr(d),0)%2+2*(Apl(Adpr(d),1)%2)
def Af0(a: Nat, e: Nat) -> Real:
    return sum(0 if Adq(e)!=Adq(Ast(a)+j) else 0 if Acf(Arow(a),j)==0 else Acf(Arow(a),j)*AdT(max(e,Ast(a)+j),min(e,Ast(a)+j)) for j in range(Aln(Arow(a))))
@table(4*Anf,4)
def Afq(a: Nat, c: Nat) -> Nat:
    return sum(1 if c==Adq(Ast(a)+j) else 0 for j in range(Aln(Arow(a))))
@table(4*Anf,And)
def AfT(a: Nat, e: Nat) -> Real:
    return 0 if (Anf<=a and a<3*Anf) or Afq(a,Adq(e))==0 else Af0(a,e)
@table(4*Anf,4*Anf)
def AgT(a: Nat, b: Nat) -> Real:
    return 0 if Anf<=a and a<3*Anf else sum(0 if Acf(Arow(b),j)==0 else Acf(Arow(b),j)*AfT(a,Ast(b)+j) for j in range(Aln(Arow(b))))
def Ag0(a: Nat, b: Nat) -> Real:
    return sum(0 if Acf(Arow(b),j)==0 else Acf(Arow(b),j)*Af0(a,Ast(b)+j) for j in range(Aln(Arow(b))))
def Agg(a: Nat, b: Nat) -> Real:
    return Ag0(a,b) if Anf<=a and a<3*Anf else AgT(a,b)
def Abad(a: Nat, b: Nat, o: Nat) -> Nat:
    return sum(0 if Adop(Ast(a)+j)==4 and Adop(Ast(b)+j)==o and Adpr(Ast(b)+j)==Adpr(Ast(a)+j) else 1 for j in range(Aln(Arow(a)))) if Arow(b)==Arow(a) else 1
assert all(Alo(k)+i<Anf and Abad(Anf+(Alo(k)+i),Alo(k)+i,k)==0 for k in range(3) for i in range(Acnt(k))) and all(Abad(2*Anf+a,3*Anf+a,3)==0 for a in range(Anf)) #okk
assert all(Aln(Arow(p))==Anp and all(Adop(Ast(p)+j)==4 and Adpr(Ast(p)+j)==j and Acf(Arow(p),j)==Aco(p,j) for j in range(Anp)) for p in range(Ano)) and Ano<=Anf and 0<Ade #okp
assert all(psd(Acnt(k),lambda i,j: -Agg(Alo(k)+i,Anf+(Alo(k)+j))-dl(i,j)) for k in range(3)) #neg
@table(Anf,4*Anf)
def Ar1(a: Nat, b: Nat) -> Real:
    return Agg(3*Anf+a,b)-sum(0 if Ayy(a,c)==0 else Ayy(a,c)*Agg(c,b) for c in range(Anf))
@table(Anf,Anf)
def Ar2(a: Nat, b: Nat) -> Real:
    return Ar1(a,3*Anf+b)-sum(Ayy(b,c)*Ar1(a,c) for c in range(Anf))
@table(Anf,Anf)
def Aee(a: Nat, b: Nat) -> Real:
    return dl(a,b)-Agg(b,2*Anf+a)
@table(Anf,Anf)
def Amx(a: Nat, b: Nat) -> Real:
    return 2*Ayy(a,b)-Agg(3*Anf+a,2*Anf+b)-sum(Aee(a,Alo(k)+i)*Aee(b,Alo(k)+i) for k in range(3) for i in range(Acnt(k)))-1/Ade*Ar2(a,b)

@table(Anh(0),Anh(0))
def ARx0(a: Nat, b: Nat) -> Real:
    return Arr(0,a,b)
@table(Anh(0),An1(0))
def AT1x0(a: Nat, b: Nat) -> Real:
    return sum(0 if Aex(0,b,0,t)==0 else Aex(0,b,0,t)*sum(0 if Aex(0,b,1,u)==0 else Aex(0,b,1,u)*sum(Aex(0,b,2,v)*ARx0(a,Ahix(Asp(0,b),t,u,v)) for v in range(Adg(0,b,2)+1)) for u in range(Adg(0,b,1)+1)) for t in range(Adg(0,b,0)+1))
@table(Anh(0),An2(0))
def AT2x0(a: Nat, b: Nat) -> Real:
    p = Ab2(0,b)
    q = Aa2(0,b)
    return sum(Aco(p,Azi(p,j))*AT1x0(a,Aix1(q,Azi(p,j))) for j in range(Azc(p)))
@table(Anh(0),An3(0))
def AT3x0(a: Nat, b: Nat) -> Real:
    p = Aa3(0,b)
    q = Ab3(0,b)
    return sum(Aco(p,Azi(p,j))*AT2x0(a,Aix2(Azi(p,j),q)) for j in range(Azc(p)))
@table(An3(0),An1(0))
def AU1x0(a: Nat, b: Nat) -> Real:
    return sum(0 if Aex(0,b,0,t)==0 else Aex(0,b,0,t)*sum(0 if Aex(0,b,1,u)==0 else Aex(0,b,1,u)*sum(Aex(0,b,2,v)*AT3x0(Ahix(Asp(0,b),t,u,v),a) for v in range(Adg(0,b,2)+1)) for u in range(Adg(0,b,1)+1)) for t in range(Adg(0,b,0)+1))
@table(An3(0),An2(0))
def AU2x0(a: Nat, b: Nat) -> Real:
    p = Ab2(0,b)
    q = Aa2(0,b)
    return sum(Aco(p,Azi(p,j))*AU1x0(a,Aix1(q,Azi(p,j))) for j in range(Azc(p)))
# Left out here: 92 repetitive lines, which define AU3x0, ARx1, AT1x1, AT2x1, AT3x1, AU1x1, AU2x1, AU3x1, ARx2, AT1x2, AT2x2, AT3x2 and more.

def Auu(c: Nat, a: Nat, b: Nat) -> Real:
    return AU3x0(a,b) if c==0 else AU3x1(a,b) if c==1 else AU3x2(a,b) if c==2 else AU3x3(a,b)
def Aeri(p: Nat, q: Nat, r: Nat, s: Nat) -> Real:
    return Auu(Acx(p,q),Aix3(p,q),Aix3(r,s)) if Acx(p,q)==Acx(r,s) else 0
def Ark(i: Nat, j: Nat) -> Nat: ...
def Amxr0() -> Nat: ...
Amxr = Amxr0()
def Afo(i: Nat, j: Nat, k: Nat) -> Nat: ...
def Aft(i: Nat, j: Nat, k: Nat) -> Nat: ...
def Afp(i: Nat, j: Nat, k: Nat) -> Nat: ...
def Afs(i: Nat, j: Nat, k: Nat) -> Nat: ...
def Az0(i: Nat) -> Nat: ...
def Az1(i: Nat) -> Nat: ...
def Az2(i: Nat) -> Nat: ...
def Amx30() -> Nat: ...
Amx3 = Amx30()

def ABB0() -> Nat: ...
ABB = ABB0()

def Afw(i: Nat, j: Nat, k: Nat) -> Real: ...
def Aym0(i: Nat, j: Nat, k: Nat) -> Real: ...

def Afz(y: Nat, p: Nat, q: Nat, k: Nat) -> Nat:
    c = Acx(p,q)
    t = Aft(y,c,k)
    i = Afo(y,c,k)+Afp(t,p,q)
    z = 0 if Afp(t,p,q)==0 else Az0(i)+256*Az1(i)+65536*Az2(i)
    return ABB+(z+1)//2 if (z+Afs(t,p,q))%2==0 else ABB-(z+1)//2
@table(5,Ano*Ano,Amxr)
def AfN(y: Nat, p: Nat, k: Nat) -> Nat:
    return Afz(y,p//Ano,p%Ano,k) if k<Ark(y,Acx(p//Ano,p%Ano)) else ABB
@table(3,Ano,Ano)
def AfS(y: Nat, p: Nat, q: Nat) -> Nat:
    return sum(AfN(y,p*Ano+q,k) for k in range(Ark(y,Acx(p,q))))
def AY(y: Nat, p: Nat, q: Nat, r: Nat, s: Nat) -> Real:
    n = Ark(y,Acx(p,q))
    a = p*Ano+q
    b = r*Ano+s
    return 0 if Afw(y,p,q)==0 or Afw(y,r,s)==0 else Afw(y,p,q)*Afw(y,r,s)*(real(sum(AfN(y,a,k)*AfN(y,b,k) for k in range(n))+n*(ABB*ABB))-real(ABB*(AfS(y,p,q)+AfS(y,r,s)))) if Acx(p,q)==Acx(r,s) else 0
def Aym(y: Nat, p: Nat, q: Nat) -> Real:
    return Aym0(y,min(p,q),max(p,q)) if Aoc(p)==Aoc(q) else 0
def AX(p: Nat, q: Nat, r: Nat, s: Nat) -> Real:
    return AY(2,p,q,r,s)+AY(0,p,r,s,q)-AY(1,p,r,s,q)-2*AY(1,p,s,r,q)+(Aym(1,p,r)-Aym(0,p,r) if q==s else 0)
def AXE(p: Nat, q: Nat, r: Nat, s: Nat, x: Real, y: Real) -> Real:
    return AY(2,p,q,r,s)+AY(0,p,r,s,q)-x-2*y+(Aym(1,p,r)-Aym(0,p,r) if q==s else 0)
def AXX(p: Nat, q: Nat, r: Nat, s: Nat, g: Real) -> Real:
    x = AY(1,p,r,s,q)
    y = AY(1,p,s,r,q)
    u = AY(1,q,s,r,p)
    v = AY(1,q,r,s,p)
    return (AXE(p,q,r,s,x,y)+AXE(q,p,s,r,u,v))+g*(AXE(p,q,s,r,y,x)+AXE(q,p,r,s,v,u))
def AXs(p: Nat, q: Nat, r: Nat, s: Nat) -> Real:
    return AX(p,q,r,s)+AX(q,p,s,r)
@table(Ano,Ano)
def Ax1(p: Nat, r: Nat) -> Real:
    return sum(AY(0,p,q,r,q)+3*AY(1,p,q,r,q)-2*AY(2,q,p,q,r)-2*AY(2,p,q,r,q)+AY(2,q,p,r,q)+AY(2,p,q,q,r) for q in range(Ano))+12*(Aym(0,p,r)-Aym(1,p,r))-Aym(2,p,r)-2*dl(p,r)*sum(Aym(1,q,q) for q in range(Ano))
Ax0 = sum(4*AY(2,p,q,p,q)-2*AY(2,p,q,q,p) for p in range(Ano) for q in range(Ano))+sum(26*Aym(1,p,p)+2*Aym(2,p,p) for p in range(Ano))
assert all(psd(Ano,lambda p,q: Aym(y,p,q)) for y in range(3)) #ymp
assert psd(2*Ano,lambda p,q: dl(p,q)-dl(p%2,q%2)*Aoo(p//2,q//2)) #gram
@table(2,4,Amxr,Amx3)
def ALz(e: Nat, c: Nat, k: Nat, a: Nat) -> Nat:
    return AfN(3+e,Aa3(c,a)*Ano+Ab3(c,a),k) if a<An3(c) else ABB
@table(2,4,Amx3,Amxr)
def ALy(e: Nat, c: Nat, a: Nat, k: Nat) -> Nat:
    return ALz(e,c,k,a)
def AL0(e: Nat, c: Nat, k: Nat, a: Nat) -> Real:
    return (real(ALz(e,c,k,a))-ABB)*Afw(3+e,Aa3(c,a),Ab3(c,a))
def Aom(e: Nat, c: Nat, a: Nat, b: Nat) -> Real:
    return Aeri(Aa3(c,a),Aa3(c,b),Ab3(c,a),Ab3(c,b))+sg(e)*Aeri(Aa3(c,a),Ab3(c,b),Ab3(c,a),Aa3(c,b))
@table(2,An3(0),An3(0))
def Aom0(e: Nat, a: Nat, b: Nat) -> Real:
    return Aom(e,0,a,b)
@table(2,3,An3(1),An3(1))
def Aom1(e: Nat, c: Nat, a: Nat, b: Nat) -> Real:
    return Aom(e,c+1,a,b) if a<An3(c+1) and b<An3(c+1) else 0
def Alc(i: Nat) -> Nat: ...
def Ali(i: Nat, j: Nat) -> Nat: ...
def Alv(i: Nat, j: Nat) -> Nat: ...

@table(2,4,Amxr,Amx3)
def AL1(e: Nat, c: Nat, k: Nat, j: Nat) -> Real:
    return AL0(e,c,k,Ali(Aft(3+e,c,k),j))
@table(2,4,Amx3,Amxr)
def AOL(e: Nat, c: Nat, a: Nat, k: Nat) -> Real:
    t = Aft(3+e,c,k)
    return (sum(AL1(e,c,k,j)*Aom0(e,a,Ali(t,j)) for j in range(Alc(t))) if c==0 else sum(AL1(e,c,k,j)*Aom1(e,c-1,a,Ali(t,j)) for j in range(Alc(t)))) if a<An3(c) and k<Ark(3+e,c) else 0
assert all(all(Ali(Aft(3+e,c,k),j)<An3(c) and Alv(Aft(3+e,c,k),Ali(Aft(3+e,c,k),j))==j for j in range(Alc(Aft(3+e,c,k)))) and all((Alv(Aft(3+e,c,k),i)<Alc(Aft(3+e,c,k)) and Ali(Aft(3+e,c,k),Alv(Aft(3+e,c,k),i))==i) or AL0(e,c,k,i)==0 for i in range(An3(c))) for e in range(2) for c in range(4) for k in range(Ark(3+e,c))) #lok
assert all(psd(Ark(3+e,c),lambda k,l: dl(k,l)-2*sum(AL1(e,c,k,j)*AOL(e,c,Ali(Aft(3+e,c,k),j),l) for j in range(Alc(Aft(3+e,c,k))))) for e in range(2) for c in range(4)) #baz
@table(4,Amx3)
def Awd(c: Nat, a: Nat) -> Real:
    return 1/2 if Aa3(c,a)==Ab3(c,a) else 1
@table(2,4,Amx3)
def ALS(e: Nat, c: Nat, a: Nat) -> Nat:
    return sum(ALy(e,c,a,k) for k in range(Ark(3+e,c)))
def ALL(e: Nat, c: Nat, a: Nat, b: Nat) -> Real:
    return Afw(3+e,Aa3(c,a),Ab3(c,a))*Afw(3+e,Aa3(c,b),Ab3(c,b))*(real(sum(ALy(e,c,a,k)*ALy(e,c,b,k) for k in range(Ark(3+e,c)))+Ark(3+e,c)*(ABB*ABB))-real(ABB*(ALS(e,c,a)+ALS(e,c,b))))
def ADD(e: Nat, c: Nat, a: Nat, b: Nat) -> Real:
    return ALL(e,c,a,b)+(real(1) if a==b and e==1 and Aa3(c,a)==Ab3(c,a) else 0)-Awd(c,a)*Awd(c,b)/2*AXX(Aa3(c,a),Ab3(c,a),Aa3(c,b),Ab3(c,b),sg(e))
assert all(psd(An3(c),lambda a,b: 0 if a<b else ADD(e,c,a,b) if a==b else 2*ADD(e,c,a,b)) for e in range(2) for c in range(4)) #dps0

def ANS0() -> Nat: ...
ANS = ANS0()
def ANS20() -> Nat: ...
ANS2 = ANS20()

def Awn(k: Nat) -> Nat:
    return gn(0)+Anq*gn(1)
@table(3,Awn(0))
def Awc(k: Nat, j: Nat) -> Real:
    return -Afit(k,j) if j<gn(0) else Aqq(k,(j-gn(0))//gn(1))*Akw((j-gn(0))%gn(1),Aqw(k,(j-gn(0))//gn(1)))
@table(3,Awn(0))
def Awt(k: Nat, j: Nat) -> Real:
    return gt(0,j) if j<gn(0) else 1/(1/gt(1,(j-gn(0))%gn(1))+Aqw(k,(j-gn(0))//gn(1)))

def Awval(k: Nat, a: Real) -> Real:
    return sum(Awc(k,j)*exp(-Awt(k,j)*a**2) for j in range(Awn(k)))
def Awerr(k: Nat, a: Real, b: Real) -> Real:
    @table(Awn(k))
    def w(j: Nat) -> Real:
        return exp(-Awt(k,j)*a**2)
    return (b**2-a**2)*abs(sum(Awc(k,j)*Awt(k,j)*w(j) for j in range(Awn(k))))+(b**2-a**2)**2*sum(abs(Awc(k,j))*Awt(k,j)**2*w(j) for j in range(Awn(k)))
def Awtail(k: Nat, a: Real) -> Real:
    return sum(abs(Awc(k,j+1))*exp(-Awt(k,j+1)*a**2) for j in range(Awn(k)-1))

assert all(all(0<=Awt(k,j) for j in range(Awn(k))) and all(Awerr(k,grid(ANS,i),grid(ANS,i+1))<=Aka(k)+Awval(k,grid(ANS,i)) for i in range(ANS2)) and Awtail(k,grid(ANS,ANS2))<=Aka(k)+Awc(k,0) for k in range(3)) #fitok
assert psd(Anf,lambda a,b: Amx(a,b)-(Ax1(a,b) if a<Ano and b<Ano else 0)) #fin
assert all(0<Aqw(k,a) for k in range(3) for a in range(Anq)) and Ath(0)+Ath(1)+Ath(2)+112*epsH<=1 #qpos
def Akk(w: Real, d: Real) -> Real:
    return sum(Akw(j,w)*exp(-(1/(1/gt(1,j)+w))*d**2) for j in range(gn(1)))
Ae0 = sum(Aqq(k,a)*Akk(Aqw(k,a)+Aqw(l,b),zp(k)-zp(l))*Aqq(l,b) for k in range(3) for a in range(Anq) for l in range(3) for b in range(Anq))
Alow = show(Azn(0)*Azn(1)/2.753+Azn(0)*Azn(2)/3.525+Azn(1)*Azn(2)/6.278-13*(Aka(0)+Aka(1)+Aka(2)+Ade)-Ax0-78*epsW-13*Akk(0,0)/2-Ae0/2)

def Bnp0() -> Nat: ...
Bnp = Bnp0()
def Bno0() -> Nat: ...
Bno = Bno0()
def Bnsp0() -> Nat: ...
Bnsp = Bnsp0()
def Bnsh0() -> Nat: ...
Bnsh = Bnsh0()
def Bmxp0() -> Nat: ...
Bmxp = Bmxp0()
def Bsh(i: Nat) -> Nat: ...
def Bsc(i: Nat) -> Nat: ...
def Bpl(i: Nat, j: Nat) -> Nat: ...
def Bpc(i: Nat) -> Nat: ...
def Boc(i: Nat) -> Nat: ...
def Bnh(i: Nat) -> Nat: ...
def Bn1(i: Nat) -> Nat: ...
def Bn2(i: Nat) -> Nat: ...
def Bn3(i: Nat) -> Nat: ...
def Bhp(i: Nat, j: Nat) -> Nat: ...
def Bhl(i: Nat, j: Nat, k: Nat) -> Nat: ...
def Bhix(i: Nat, j: Nat, k: Nat, l: Nat) -> Nat: ...
def Bps(i: Nat, j: Nat) -> Nat: ...
def Bsp(i: Nat, j: Nat) -> Nat: ...
def Ba1(i: Nat, j: Nat) -> Nat: ...
def Bb1(i: Nat, j: Nat) -> Nat: ...
def Ba2(i: Nat, j: Nat) -> Nat: ...
def Bb2(i: Nat, j: Nat) -> Nat: ...
def Ba3(i: Nat, j: Nat) -> Nat: ...
def Bb3(i: Nat, j: Nat) -> Nat: ...
def Bix1(i: Nat, j: Nat) -> Nat: ...
def Bix2(i: Nat, j: Nat) -> Nat: ...
def Bix3(i: Nat, j: Nat) -> Nat: ...

def Bzc(i: Nat) -> Nat: ...
def Bzi(i: Nat, j: Nat) -> Nat: ...
def Bzv(i: Nat, j: Nat) -> Nat: ...

def Bsa0(i: Nat) -> Real: ...
def Bco0(i: Nat, j: Nat) -> Real: ...

@table(Bnsh)
def Bsa(s: Nat) -> Real:
    return max(Bsa0(s),0.001)
@table(Bnsh)
def Bsz(s: Nat) -> Real:
    return zp(Bsc(s))
def Bsx(s: Nat, k: Nat) -> Real:
    return Bsz(s) if k==2 else 0
@table(Bnp,Bnp)
def Bov(i: Nat, j: Nat) -> Real:
    return prod(qm_overlap(Bsa(Bsh(i)),Bsx(Bsh(i),k),Bpl(i,k),Bsa(Bsh(j)),Bsx(Bsh(j),k),Bpl(j,k)) for k in range(3))
@table(Bno,Bnp)
def Bso(i: Nat, p: Nat) -> Real:
    return sum(Bov(p,q)*Bco0(i,q) for q in range(Bnp))
@table(Bno,Bno)
def Boo(i: Nat, j: Nat) -> Real:
    return sum(Bco0(i,p)*Bso(j,p) for p in range(Bnp))

@table(Bno,Bnp)
def Bco(p: Nat, i: Nat) -> Real:
    return Bco0(p,i)

@table(Bnsp)
def Bpp(s: Nat) -> Real:
    return Bsa(Bps(s,0))+Bsa(Bps(s,1))
@table(Bnsp)
def Bpz(s: Nat) -> Real:
    return (Bsa(Bps(s,0))*Bsz(Bps(s,0))+Bsa(Bps(s,1))*Bsz(Bps(s,1)))/Bpp(s)
def Bdg(c: Nat, b: Nat, k: Nat) -> Nat:
    return Bpl(Ba1(c,b),k)+Bpl(Bb1(c,b),k)
@table(4,Bmxp,3,7)
def Bex(c: Nat, b: Nat, k: Nat, t: Nat) -> Real:
    return qm_product(Bsa(Bsh(Ba1(c,b))),Bsx(Bsh(Ba1(c,b)),k),Bpl(Ba1(c,b),k),Bsa(Bsh(Bb1(c,b))),Bsx(Bsh(Bb1(c,b)),k),Bpl(Bb1(c,b),k),t)
def Bkf(p: Real, q: Real, z: Real, n: Nat) -> Real:
    r = p*q/(p+q)
    w = sqrt(pi/(p+q))
    return sum(gc(2,j)*(w*sqrt(pi/(r+gt(2,j))))**3*((-2*(r*gt(2,j)/(r+gt(2,j))))**n*exp(-(r*gt(2,j)/(r+gt(2,j)))*z**2)) for j in range(gn(2)))
def Bspl(i: Nat) -> Nat: ...

@table(Bnsp,Bnsp,13)
def Bkt(s: Nat, t: Nat, n: Nat) -> Real:
    return Bkf(Bpp(s),Bpp(t),Bpz(s)-Bpz(t),n) if n<=Bspl(s)+Bspl(t) else 0
def Bkm(s: Nat, t: Nat, n: Nat) -> Real:
    return Bkt(s,t,n) if n<=Bspl(s)+Bspl(t) else Bkf(Bpp(s),Bpp(t),Bpz(s)-Bpz(t),n)
def Brr(c: Nat, a: Nat, b: Nat) -> Real:
    t = Bhl(c,a,0)+Bhl(c,b,0)
    u = Bhl(c,a,1)+Bhl(c,b,1)
    v = Bhl(c,a,2)+Bhl(c,b,2)
    z = Bpz(Bhp(c,a))-Bpz(Bhp(c,b))
    return (-1)**(Bhl(c,b,0)+Bhl(c,b,1)+Bhl(c,b,2))*(cz(t)*cz(u)*sum(qm_gauss_coefficient(v,k,z)*Bkm(Bhp(c,a),Bhp(c,b),t//2+u//2+k) for k in range(v+1)))
@table(Bno,Bno)
def Bcx(p: Nat, q: Nat) -> Nat:
    return xr(Boc(p),Boc(q))
assert all(Bpc(i)==Boc(p) or Bco(p,i)==0 for p in range(Bno) for i in range(Bnp)) #cz0
assert all(all(Bzi(p,j)<Bnp and Bzv(p,Bzi(p,j))==j for j in range(Bzc(p))) and all((Bzv(p,i)<Bzc(p) and Bzi(p,Bzv(p,i))==i) or Bco(p,i)==0 for i in range(Bnp)) and all(Bpc(Bzi(p,j))==Boc(p) for j in range(Bzc(p))) for p in range(Bno)) #zok
assert all(Bhl(c,a,0)%2+2*(Bhl(c,a,1)%2)==c for c in range(4) for a in range(Bnh(c))) #hpar
assert all(Bps(Bsp(c,b),0)==Bsh(Ba1(c,b)) and Bps(Bsp(c,b),1)==Bsh(Bb1(c,b)) and all(Bex(c,b,0,t)==0 or Bex(c,b,1,u)==0 or (Bhix(Bsp(c,b),t,u,v)<Bnh(c) and Bhp(c,Bhix(Bsp(c,b),t,u,v))==Bsp(c,b) and Bhl(c,Bhix(Bsp(c,b),t,u,v),0)==t and Bhl(c,Bhix(Bsp(c,b),t,u,v),1)==u and Bhl(c,Bhix(Bsp(c,b),t,u,v),2)==v) for t in range(Bdg(c,b,0)+1) for u in range(Bdg(c,b,1)+1) for v in range(Bdg(c,b,2)+1)) for c in range(4) for b in range(Bn1(c))) #k1
assert all(Bb2(c,b)<Bno and all(Bpc(i)!=Boc(Bb2(c,b)) or (Bix1(Ba2(c,b),i)<Bn1(c) and Ba1(c,Bix1(Ba2(c,b),i))==max(Ba2(c,b),i) and Bb1(c,Bix1(Ba2(c,b),i))==min(Ba2(c,b),i)) for i in range(Bnp)) for c in range(4) for b in range(Bn2(c))) #k2
assert all(Bpc(i)!=Boc(Ba3(c,b)) or (Bix2(i,Bb3(c,b))<Bn2(c) and Ba2(c,Bix2(i,Bb3(c,b)))==i and Bb2(c,Bix2(i,Bb3(c,b)))==Bb3(c,b)) for c in range(4) for b in range(Bn3(c)) for i in range(Bnp)) #k3
assert all(Ba3(c,b)<Bno and Bb3(c,b)<Bno and Bcx(Ba3(c,b),Bb3(c,b))==c and Bix3(Ba3(c,b),Bb3(c,b))==b for c in range(4) for b in range(Bn3(c))) #k4
assert all(Bix3(p,q)<Bn3(Bcx(p,q)) and Bix3(p,q)==Bix3(q,p) and ((Ba3(Bcx(p,q),Bix3(p,q))==p and Bb3(Bcx(p,q),Bix3(p,q))==q) or (Ba3(Bcx(p,q),Bix3(p,q))==q and Bb3(Bcx(p,q),Bix3(p,q))==p)) for p in range(Bno) for q in range(Bno)) #k5

def Bnq0() -> Nat: ...
Bnq = Bnq0()
def BNR0() -> Nat: ...
BNR = BNR0()
def BLR0() -> Nat: ...
BLR = BLR0()
def Bcnt(i: Nat) -> Nat: ...
def Bnm0() -> Nat: ...
Bnm = Bnm0()
def Bmk(i: Nat, j: Nat) -> Nat: ...
def Bmb(i: Nat, j: Nat, k: Nat, l: Nat) -> Nat: ...
def Bnd0() -> Nat: ...
Bnd = Bnd0()
def Bdop(i: Nat) -> Nat: ...
def Bdpr(i: Nat) -> Nat: ...
def Bnf0() -> Nat: ...
Bnf = Bnf0()
def Bln(i: Nat) -> Nat: ...
def Brow(i: Nat) -> Nat: ...
def Bst(i: Nat) -> Nat: ...

def Bqq(i: Nat, j: Nat) -> Real: ...
def Bqw(i: Nat, j: Nat) -> Real: ...
def Bka(i: Nat) -> Real: ...
def Bth(i: Nat) -> Real: ...

def Bzn(a: Nat) -> Real:
    return real(7) if a==0 else real(5) if a==1 else real(2)
def Bkw(j: Nat, w: Real) -> Real:
    return gc(1,j)*sqrt(1/gt(1,j))**3/sqrt(1/gt(1,j)+w)**3
def Bfit(i: Nat, j: Nat) -> Real: ...

def Bvn(k: Nat) -> Nat:
    return gn(0) if k<3 else 1
@table(4,gn(0))
def Bvc(k: Nat, j: Nat) -> Real:
    return Bfit(k,j)-Bzn(k)*gc(0,j) if k<3 else 1
@table(4,gn(0))
def Bvt(k: Nat, j: Nat) -> Real:
    return 0 if 3<=k else gt(0,j)

def Bvval(k: Nat, a: Real) -> Real:
    return sum(Bvc(k,j)*exp(-Bvt(k,j)*a**2) for j in range(Bvn(k)))
def Bverr(k: Nat, a: Real, b: Real) -> Real:
    @table(Bvn(k))
    def w(j: Nat) -> Real:
        return exp(-Bvt(k,j)*a**2)
    return (b**2-a**2)*abs(sum(Bvc(k,j)*Bvt(k,j)*w(j) for j in range(Bvn(k))))+(b**2-a**2)**2*sum(abs(Bvc(k,j))*Bvt(k,j)**2*w(j) for j in range(Bvn(k)))
def Bvtail(k: Nat, a: Real) -> Real:
    return sum(abs(Bvc(k,j+1))*exp(-Bvt(k,j+1)*a**2) for j in range(Bvn(k)-1))

assert all(0<=Bvt(k,j) for k in range(3) for j in range(Bvn(k))) and all(0<Bth(k) for k in range(3)) and 0<BNR #v0
@table(BNR+1)
def Bgr(i: Nat) -> Real:
    return grid(BNR,i)
@table(3,BNR)
def Bvl(k: Nat, i: Nat) -> Real:
    return (Bvval(k,Bgr(i))-Bverr(k,Bgr(i),Bgr(i+1)))/Bth(k)
@table(3,BNR)
def Bvm(k: Nat, i: Nat) -> Real:
    return min(2*Bgr(i)**2*Bvl(k,i),2*Bgr(i+1)**2*Bvl(k,i))
def Bfv(x: Nat) -> Real:
    return real(x)/2**30-1000
def Bgv(x: Nat) -> Real:
    return Bfv(1500*2**30 if x<500*2**30 else x)
def Bnx(g: Real, q: Real, h: Real) -> Real:
    e = q-g*g-g
    return g+h*(e-abs(e)*h*(2.3*abs(g)+5)-0.001)
@table(43)
def Bpw(k: Nat) -> Nat:
    return 2**k
def Bbis(x: Real, k: Nat, b: Nat) -> Nat:
    return b if k<8 else Bbis(x,k-1,b+Bpw(k-1) if real(b+Bpw(k-1))<x else b)
@table(3,BLR+1,BNR+1)
def Bfn(k: Nat, l: Nat, i: Nat) -> Nat:
    return (1000+l)*2**30-2**25 if i<65000 else Bbis((Bnx(Bgv(Bfn(k,l,i-1)),l*(l+1)+Bvm(k,i-1),1-Bgr(i-1)/Bgr(i))+1000)*2**30,41,0)
def Brc(k: Nat, l: Nat, i: Nat) -> Real:
    g = Bgv(Bfn(k,l,i))
    f = Bfv(Bfn(k,l,i+1))
    s = (f-g)/(Bgr(i+1)-Bgr(i))
    return max(g**2+g+Bgr(i)*s,f**2+f+Bgr(i+1)*s)
def Bnn(k: Nat, l: Nat) -> Nat:
    return sum(1 if Bfn(k,l,i)<500*2**30 else 0 for i in range(BNR))
assert all(all(Brc(k,l,i)<=real(l)*(real(l)+1)+Bvm(k,i) for i in range(BNR)) and 0<=Bfv(Bfn(k,l,BNR)) for k in range(3) for l in range(BLR+1)) #rok
assert all(Bvtail(k,Bgr(BNR))<=Bvc(k,0) and Bnn(k,BLR)==0 and sum((2*l+1)*Bnn(k,l) for l in range(BLR))==Bcnt(k) for k in range(3)) #rcnt
def Bnw0() -> Nat: ...
Bnw = Bnw0()
def Bwk(i: Nat, j: Nat) -> Nat: ...
def Bwx(i: Nat, j: Nat, k: Nat, l: Nat) -> Nat: ...

def Brw(a: Nat, b: Nat, s: Nat, t: Nat, i: Nat, j: Nat) -> Real:
    d = Bsz(t)-Bsz(s)
    da = zp(a)-Bsz(s)
    db = zp(b)-Bsz(s)
    p = Bsa(s)+Bsa(t)+Bvt(a,i)+Bvt(b,j)
    u = Bsa(t)*d+Bvt(a,i)*da+Bvt(b,j)*db
    return Bvc(b,j)*exp(u*(u/p)-(Bsa(t)*d*d+Bvt(a,i)*da*da+Bvt(b,j)*db*db))/sqrt(p)
@table(Bnw,gn(0),gn(0))
def BrwT(m: Nat, i: Nat, j: Nat) -> Real:
    return Brw(Bwk(m,0),Bwk(m,1),Bwk(m,2),Bwk(m,3),i,j)
def Braw(a: Nat, b: Nat, s: Nat, t: Nat, n: Nat, k: Nat) -> Real:
    d = Bsz(t)-Bsz(s)
    p0 = Bsa(s)+Bsa(t)
    u0 = Bsa(t)*d
    da = zp(a)-Bsz(s)
    db = zp(b)-Bsz(s)
    m = Bwx(a,b,s,t)
    @table(Bvn(b))
    def x(j: Nat) -> Real:
        return Bvt(b,j)*db
    @table(Bvn(b))
    def xx(j: Nat) -> Real:
        return x(j)*db
    def row(i: Nat) -> Real:
        p1 = p0+Bvt(a,i)
        u1 = u0+Bvt(a,i)*da
        w1 = u0*d+Bvt(a,i)*da*da
        def slow(j: Nat) -> Real:
            p = p1+Bvt(b,j)
            u = u1+x(j)
            y = u/p
            return Bvc(b,j)*exp(u*y-(w1+xx(j)))/sqrt(p)*y**k/p**(n+1)
        def one(j: Nat) -> Real:
            return (BrwT(m,i,j)/(p1+Bvt(b,j))**(n+1) if k==0 else BrwT(m,i,j)*(u1+x(j))**k/(p1+Bvt(b,j))**(k+(n+1))) if Bwk(m,0)==a and Bwk(m,1)==b and Bwk(m,2)==s and Bwk(m,3)==t else slow(j)
        return 2*sum(one(j) for j in range(i))+one(i) if a==b else sum(one(j) for j in range(Bvn(b)))
    return sqrt(pi)**3*sum(Bvc(a,i)*row(i) for i in range(Bvn(a)))
@table(Bnm)
def BrawT(m: Nat) -> Real:
    return Braw(Bmk(m,0),Bmk(m,1),Bmk(m,2),Bmk(m,3),Bmk(m,4),Bmk(m,5))
def BrawM(a: Nat, b: Nat, s: Nat, t: Nat, n: Nat, k: Nat) -> Real:
    m = Bmb(a,b,s,t)+(2*n+k+1)*(2*n+k+1)//4+n
    return BrawT(m) if Bmk(m,0)==a and Bmk(m,1)==b and Bmk(m,2)==s and Bmk(m,3)==t and Bmk(m,4)==n and Bmk(m,5)==k else Braw(a,b,s,t,n,k)
def Bmo(a: Nat, b: Nat, s: Nat, t: Nat, n: Nat, k: Nat) -> Real:
    return sum(bino(k,m)*dm(m)*BrawM(a,b,s,t,n+m//2,k-m) for m in range(k+1))
@table(Bnm)
def BmoT(m: Nat) -> Real:
    return Bmo(Bmk(m,0),Bmk(m,1),Bmk(m,2),Bmk(m,3),Bmk(m,4),Bmk(m,5))
def BmoM(a: Nat, b: Nat, s: Nat, t: Nat, n: Nat, k: Nat) -> Real:
    m = Bmb(a,b,s,t)+(2*n+k+1)*(2*n+k+1)//4+n
    return BmoT(m) if Bmk(m,0)==a and Bmk(m,1)==b and Bmk(m,2)==s and Bmk(m,3)==t and Bmk(m,4)==n and Bmk(m,5)==k else Bmo(a,b,s,t,n,k)
@table(3,3,10,10)
def Bbz(a: Nat, b: Nat, j: Nat, r: Nat) -> Real:
    return bino(j,r)*(zp(a)-zp(b))**(j-r)
def Bat0(a: Nat, b: Nat, s: Nat, t: Nat, x: Nat, y: Nat, i: Nat, j: Nat) -> Real:
    return dm(x)*dm(y)*sum(Bbz(Bsc(s),Bsc(t),j,r)*BmoM(a,b,s,t,x//2+y//2,i+r) for r in range(j+1))
def Bat(a: Nat, b: Nat, s: Nat, t: Nat, x: Nat, y: Nat, i: Nat, j: Nat) -> Real:
    return 0 if x%2==1 or y%2==1 else Bat0(min(a,b),max(a,b),s,t,x,y,i,j) if t<=s else Bat0(min(a,b),max(a,b),t,s,x,y,j,i)
def Btho(o: Nat) -> Real:
    return Bth(o) if o<3 else Bth(0)+Bth(1)+Bth(2)
def Bdd(d: Nat, e: Nat) -> Real:
    s = Bsh(Bdpr(d))
    t = Bsh(Bdpr(e))
    def g(a: Nat, x: Nat, y: Nat, z: Nat) -> Real:
        def f(b: Nat, u: Nat, v: Nat, w: Nat) -> Real:
            return Bat(a,b,s,t,x+u,y+v,z,w)
        i = Bpl(Bdpr(e),0)
        j = Bpl(Bdpr(e),1)
        k = Bpl(Bdpr(e),2)
        o = Bdop(e)
        return f(3,i,j,k) if o==4 else sum(f(b,i,j,k) if o==3 or o==b else 0 for b in range(3))-Btho(o)/2*((0 if i<2 else i*(real(i)-1)*f(3,i-2,j,k))+(0 if j<2 else j*(real(j)-1)*f(3,i,j-2,k))+(0 if k<2 else k*(real(k)-1)*f(3,i,j,k-2))-2*Bsa(t)*(2*(i+j+k)+3)*f(3,i,j,k)+4*Bsa(t)**2*(f(3,i+2,j,k)+f(3,i,j+2,k)+f(3,i,j,k+2)))
    i = Bpl(Bdpr(d),0)
    j = Bpl(Bdpr(d),1)
    k = Bpl(Bdpr(d),2)
    o = Bdop(d)
    return g(3,i,j,k) if o==4 else sum(g(b,i,j,k) if o==3 or o==b else 0 for b in range(3))-Btho(o)/2*((0 if i<2 else i*(real(i)-1)*g(3,i-2,j,k))+(0 if j<2 else j*(real(j)-1)*g(3,i,j-2,k))+(0 if k<2 else k*(real(k)-1)*g(3,i,j,k-2))-2*Bsa(s)*(2*(i+j+k)+3)*g(3,i,j,k)+4*Bsa(s)**2*(g(3,i+2,j,k)+g(3,i,j+2,k)+g(3,i,j,k+2)))

def Bnrow0() -> Nat: ...
Bnrow = Bnrow0()
def Bmxl0() -> Nat: ...
Bmxl = Bmxl0()
def Bhi(i: Nat, j: Nat) -> Nat: ...
def Brs(i: Nat) -> Nat: ...
def Blo(i: Nat) -> Nat: ...

def Bhc(i: Nat, j: Nat) -> Real: ...
def Bsph(i: Nat, j: Nat) -> Real: ...
def Byy(i: Nat, j: Nat) -> Real: ...
def Bde0() -> Real: ...
Bde = Bde0()

@table(Bnrow,Bmxl)
def Bcf(r: Nat, j: Nat) -> Real:
    return 0 if Bln(r)<=j else Bco(r,j) if r<Bno else sum(Bhc(Brs(r)+j,m)*Bsph(r,Bhi(Brs(r)+j,m)) for m in range(12))
@table(Bnd//2+1,Bnd+2)
def BdU(d: Nat, e: Nat) -> Real:
    return Bdd(d,e) if e<=d else 0 if d==0 else Bdd(Bnd-d,Bnd+1-e)
def BdT(d: Nat, e: Nat) -> Real:
    return BdU(d,e) if d<=Bnd//2 or Bnd<=d else BdU(Bnd-d,Bnd+1-e)
@table(Bnd)
def Bdq(d: Nat) -> Nat:
    return Bpl(Bdpr(d),0)%2+2*(Bpl(Bdpr(d),1)%2)
def Bf0(a: Nat, e: Nat) -> Real:
    return sum(0 if Bdq(e)!=Bdq(Bst(a)+j) else 0 if Bcf(Brow(a),j)==0 else Bcf(Brow(a),j)*BdT(max(e,Bst(a)+j),min(e,Bst(a)+j)) for j in range(Bln(Brow(a))))
@table(4*Bnf,4)
def Bfq(a: Nat, c: Nat) -> Nat:
    return sum(1 if c==Bdq(Bst(a)+j) else 0 for j in range(Bln(Brow(a))))
@table(4*Bnf,Bnd)
def BfT(a: Nat, e: Nat) -> Real:
    return 0 if (Bnf<=a and a<3*Bnf) or Bfq(a,Bdq(e))==0 else Bf0(a,e)
@table(4*Bnf,4*Bnf)
def BgT(a: Nat, b: Nat) -> Real:
    return 0 if Bnf<=a and a<3*Bnf else sum(0 if Bcf(Brow(b),j)==0 else Bcf(Brow(b),j)*BfT(a,Bst(b)+j) for j in range(Bln(Brow(b))))
def Bg0(a: Nat, b: Nat) -> Real:
    return sum(0 if Bcf(Brow(b),j)==0 else Bcf(Brow(b),j)*Bf0(a,Bst(b)+j) for j in range(Bln(Brow(b))))
def Bgg(a: Nat, b: Nat) -> Real:
    return Bg0(a,b) if Bnf<=a and a<3*Bnf else BgT(a,b)
def Bbad(a: Nat, b: Nat, o: Nat) -> Nat:
    return sum(0 if Bdop(Bst(a)+j)==4 and Bdop(Bst(b)+j)==o and Bdpr(Bst(b)+j)==Bdpr(Bst(a)+j) else 1 for j in range(Bln(Brow(a)))) if Brow(b)==Brow(a) else 1
assert all(Blo(k)+i<Bnf and Bbad(Bnf+(Blo(k)+i),Blo(k)+i,k)==0 for k in range(3) for i in range(Bcnt(k))) and all(Bbad(2*Bnf+a,3*Bnf+a,3)==0 for a in range(Bnf)) #okk
assert all(Bln(Brow(p))==Bnp and all(Bdop(Bst(p)+j)==4 and Bdpr(Bst(p)+j)==j and Bcf(Brow(p),j)==Bco(p,j) for j in range(Bnp)) for p in range(Bno)) and Bno<=Bnf and 0<Bde #okp
assert all(psd(Bcnt(k),lambda i,j: -Bgg(Blo(k)+i,Bnf+(Blo(k)+j))-dl(i,j)) for k in range(3)) #neg
@table(Bnf,4*Bnf)
def Br1(a: Nat, b: Nat) -> Real:
    return Bgg(3*Bnf+a,b)-sum(0 if Byy(a,c)==0 else Byy(a,c)*Bgg(c,b) for c in range(Bnf))
@table(Bnf,Bnf)
def Br2(a: Nat, b: Nat) -> Real:
    return Br1(a,3*Bnf+b)-sum(Byy(b,c)*Br1(a,c) for c in range(Bnf))
@table(Bnf,Bnf)
def Bee(a: Nat, b: Nat) -> Real:
    return dl(a,b)-Bgg(b,2*Bnf+a)
@table(Bnf,Bnf)
def Bmx(a: Nat, b: Nat) -> Real:
    return 2*Byy(a,b)-Bgg(3*Bnf+a,2*Bnf+b)-sum(Bee(a,Blo(k)+i)*Bee(b,Blo(k)+i) for k in range(3) for i in range(Bcnt(k)))-1/Bde*Br2(a,b)

@table(Bnh(0),Bnh(0))
def BRx0(a: Nat, b: Nat) -> Real:
    return Brr(0,a,b)
@table(Bnh(0),Bn1(0))
def BT1x0(a: Nat, b: Nat) -> Real:
    return sum(0 if Bex(0,b,0,t)==0 else Bex(0,b,0,t)*sum(0 if Bex(0,b,1,u)==0 else Bex(0,b,1,u)*sum(Bex(0,b,2,v)*BRx0(a,Bhix(Bsp(0,b),t,u,v)) for v in range(Bdg(0,b,2)+1)) for u in range(Bdg(0,b,1)+1)) for t in range(Bdg(0,b,0)+1))
@table(Bnh(0),Bn2(0))
def BT2x0(a: Nat, b: Nat) -> Real:
    p = Bb2(0,b)
    q = Ba2(0,b)
    return sum(Bco(p,Bzi(p,j))*BT1x0(a,Bix1(q,Bzi(p,j))) for j in range(Bzc(p)))
@table(Bnh(0),Bn3(0))
def BT3x0(a: Nat, b: Nat) -> Real:
    p = Ba3(0,b)
    q = Bb3(0,b)
    return sum(Bco(p,Bzi(p,j))*BT2x0(a,Bix2(Bzi(p,j),q)) for j in range(Bzc(p)))
@table(Bn3(0),Bn1(0))
def BU1x0(a: Nat, b: Nat) -> Real:
    return sum(0 if Bex(0,b,0,t)==0 else Bex(0,b,0,t)*sum(0 if Bex(0,b,1,u)==0 else Bex(0,b,1,u)*sum(Bex(0,b,2,v)*BT3x0(Bhix(Bsp(0,b),t,u,v),a) for v in range(Bdg(0,b,2)+1)) for u in range(Bdg(0,b,1)+1)) for t in range(Bdg(0,b,0)+1))
@table(Bn3(0),Bn2(0))
def BU2x0(a: Nat, b: Nat) -> Real:
    p = Bb2(0,b)
    q = Ba2(0,b)
    return sum(Bco(p,Bzi(p,j))*BU1x0(a,Bix1(q,Bzi(p,j))) for j in range(Bzc(p)))
@table(Bn3(0),Bn3(0))
def BU3x0(a: Nat, b: Nat) -> Real:
    p = Ba3(0,b)
    q = Bb3(0,b)
    return sum(Bco(p,Bzi(p,j))*BU2x0(a,Bix2(Bzi(p,j),q)) for j in range(Bzc(p)))
# Left out here: 87 repetitive lines, which define BRx1, BT1x1, BT2x1, BT3x1, BU1x1, BU2x1, BU3x1, BRx2, BT1x2, BT2x2, BT3x2, BU1x2 and more.

def Buu(c: Nat, a: Nat, b: Nat) -> Real:
    return BU3x0(a,b) if c==0 else BU3x1(a,b) if c==1 else BU3x2(a,b) if c==2 else BU3x3(a,b)
def Beri(p: Nat, q: Nat, r: Nat, s: Nat) -> Real:
    return Buu(Bcx(p,q),Bix3(p,q),Bix3(r,s)) if Bcx(p,q)==Bcx(r,s) else 0
def Brk(i: Nat, j: Nat) -> Nat: ...
def Bmxr0() -> Nat: ...
Bmxr = Bmxr0()
def Bfo(i: Nat, j: Nat, k: Nat) -> Nat: ...
def Bft(i: Nat, j: Nat, k: Nat) -> Nat: ...
def Bfp(i: Nat, j: Nat, k: Nat) -> Nat: ...
def Bfs(i: Nat, j: Nat, k: Nat) -> Nat: ...
def Bz0(i: Nat) -> Nat: ...
def Bz1(i: Nat) -> Nat: ...
def Bz2(i: Nat) -> Nat: ...
def Bmx30() -> Nat: ...
Bmx3 = Bmx30()

def BBB0() -> Nat: ...
BBB = BBB0()

def Bfw(i: Nat, j: Nat, k: Nat) -> Real: ...
def Bym0(i: Nat, j: Nat, k: Nat) -> Real: ...

def Bfz(y: Nat, p: Nat, q: Nat, k: Nat) -> Nat:
    c = Bcx(p,q)
    t = Bft(y,c,k)
    i = Bfo(y,c,k)+Bfp(t,p,q)
    z = 0 if Bfp(t,p,q)==0 else Bz0(i)+256*Bz1(i)+65536*Bz2(i)
    return BBB+(z+1)//2 if (z+Bfs(t,p,q))%2==0 else BBB-(z+1)//2
@table(5,Bno*Bno,Bmxr)
def BfN(y: Nat, p: Nat, k: Nat) -> Nat:
    return Bfz(y,p//Bno,p%Bno,k) if k<Brk(y,Bcx(p//Bno,p%Bno)) else BBB
@table(3,Bno,Bno)
def BfS(y: Nat, p: Nat, q: Nat) -> Nat:
    return sum(BfN(y,p*Bno+q,k) for k in range(Brk(y,Bcx(p,q))))
def BY(y: Nat, p: Nat, q: Nat, r: Nat, s: Nat) -> Real:
    n = Brk(y,Bcx(p,q))
    a = p*Bno+q
    b = r*Bno+s
    return 0 if Bfw(y,p,q)==0 or Bfw(y,r,s)==0 else Bfw(y,p,q)*Bfw(y,r,s)*(real(sum(BfN(y,a,k)*BfN(y,b,k) for k in range(n))+n*(BBB*BBB))-real(BBB*(BfS(y,p,q)+BfS(y,r,s)))) if Bcx(p,q)==Bcx(r,s) else 0
def Bym(y: Nat, p: Nat, q: Nat) -> Real:
    return Bym0(y,min(p,q),max(p,q)) if Boc(p)==Boc(q) else 0
def BX(p: Nat, q: Nat, r: Nat, s: Nat) -> Real:
    return BY(2,p,q,r,s)+BY(0,p,r,s,q)-BY(1,p,r,s,q)-2*BY(1,p,s,r,q)+(Bym(1,p,r)-Bym(0,p,r) if q==s else 0)
def BXE(p: Nat, q: Nat, r: Nat, s: Nat, x: Real, y: Real) -> Real:
    return BY(2,p,q,r,s)+BY(0,p,r,s,q)-x-2*y+(Bym(1,p,r)-Bym(0,p,r) if q==s else 0)
def BXX(p: Nat, q: Nat, r: Nat, s: Nat, g: Real) -> Real:
    x = BY(1,p,r,s,q)
    y = BY(1,p,s,r,q)
    u = BY(1,q,s,r,p)
    v = BY(1,q,r,s,p)
    return (BXE(p,q,r,s,x,y)+BXE(q,p,s,r,u,v))+g*(BXE(p,q,s,r,y,x)+BXE(q,p,r,s,v,u))
def BXs(p: Nat, q: Nat, r: Nat, s: Nat) -> Real:
    return BX(p,q,r,s)+BX(q,p,s,r)
@table(Bno,Bno)
def Bx1(p: Nat, r: Nat) -> Real:
    return sum(BY(0,p,q,r,q)+3*BY(1,p,q,r,q)-2*BY(2,q,p,q,r)-2*BY(2,p,q,r,q)+BY(2,q,p,r,q)+BY(2,p,q,q,r) for q in range(Bno))+12*(Bym(0,p,r)-Bym(1,p,r))-Bym(2,p,r)-2*dl(p,r)*sum(Bym(1,q,q) for q in range(Bno))
Bx0 = sum(4*BY(2,p,q,p,q)-2*BY(2,p,q,q,p) for p in range(Bno) for q in range(Bno))+sum(26*Bym(1,p,p)+2*Bym(2,p,p) for p in range(Bno))
assert all(psd(Bno,lambda p,q: Bym(y,p,q)) for y in range(3)) #ymp
assert psd(2*Bno,lambda p,q: dl(p,q)-dl(p%2,q%2)*Boo(p//2,q//2)) #gram
@table(2,4,Bmxr,Bmx3)
def BLz(e: Nat, c: Nat, k: Nat, a: Nat) -> Nat:
    return BfN(3+e,Ba3(c,a)*Bno+Bb3(c,a),k) if a<Bn3(c) else BBB
@table(2,4,Bmx3,Bmxr)
def BLy(e: Nat, c: Nat, a: Nat, k: Nat) -> Nat:
    return BLz(e,c,k,a)
def BL0(e: Nat, c: Nat, k: Nat, a: Nat) -> Real:
    return (real(BLz(e,c,k,a))-BBB)*Bfw(3+e,Ba3(c,a),Bb3(c,a))
def Bom(e: Nat, c: Nat, a: Nat, b: Nat) -> Real:
    return Beri(Ba3(c,a),Ba3(c,b),Bb3(c,a),Bb3(c,b))+sg(e)*Beri(Ba3(c,a),Bb3(c,b),Bb3(c,a),Ba3(c,b))
@table(2,Bn3(0),Bn3(0))
def Bom0(e: Nat, a: Nat, b: Nat) -> Real:
    return Bom(e,0,a,b)
@table(2,3,Bn3(1),Bn3(1))
def Bom1(e: Nat, c: Nat, a: Nat, b: Nat) -> Real:
    return Bom(e,c+1,a,b) if a<Bn3(c+1) and b<Bn3(c+1) else 0
def Blc(i: Nat) -> Nat: ...
def Bli(i: Nat, j: Nat) -> Nat: ...
def Blv(i: Nat, j: Nat) -> Nat: ...

@table(2,4,Bmxr,Bmx3)
def BL1(e: Nat, c: Nat, k: Nat, j: Nat) -> Real:
    return BL0(e,c,k,Bli(Bft(3+e,c,k),j))
@table(2,4,Bmx3,Bmxr)
def BOL(e: Nat, c: Nat, a: Nat, k: Nat) -> Real:
    t = Bft(3+e,c,k)
    return (sum(BL1(e,c,k,j)*Bom0(e,a,Bli(t,j)) for j in range(Blc(t))) if c==0 else sum(BL1(e,c,k,j)*Bom1(e,c-1,a,Bli(t,j)) for j in range(Blc(t)))) if a<Bn3(c) and k<Brk(3+e,c) else 0
assert all(all(Bli(Bft(3+e,c,k),j)<Bn3(c) and Blv(Bft(3+e,c,k),Bli(Bft(3+e,c,k),j))==j for j in range(Blc(Bft(3+e,c,k)))) and all((Blv(Bft(3+e,c,k),i)<Blc(Bft(3+e,c,k)) and Bli(Bft(3+e,c,k),Blv(Bft(3+e,c,k),i))==i) or BL0(e,c,k,i)==0 for i in range(Bn3(c))) for e in range(2) for c in range(4) for k in range(Brk(3+e,c))) #lok
assert all(psd(Brk(3+e,c),lambda k,l: dl(k,l)-2*sum(BL1(e,c,k,j)*BOL(e,c,Bli(Bft(3+e,c,k),j),l) for j in range(Blc(Bft(3+e,c,k))))) for e in range(2) for c in range(4)) #baz
@table(4,Bmx3)
def Bwd(c: Nat, a: Nat) -> Real:
    return 1/2 if Ba3(c,a)==Bb3(c,a) else 1
@table(2,4,Bmx3)
def BLS(e: Nat, c: Nat, a: Nat) -> Nat:
    return sum(BLy(e,c,a,k) for k in range(Brk(3+e,c)))
def BLL(e: Nat, c: Nat, a: Nat, b: Nat) -> Real:
    return Bfw(3+e,Ba3(c,a),Bb3(c,a))*Bfw(3+e,Ba3(c,b),Bb3(c,b))*(real(sum(BLy(e,c,a,k)*BLy(e,c,b,k) for k in range(Brk(3+e,c)))+Brk(3+e,c)*(BBB*BBB))-real(BBB*(BLS(e,c,a)+BLS(e,c,b))))
def BDD(e: Nat, c: Nat, a: Nat, b: Nat) -> Real:
    return BLL(e,c,a,b)+(real(1) if a==b and e==1 and Ba3(c,a)==Bb3(c,a) else 0)-Bwd(c,a)*Bwd(c,b)/2*BXX(Ba3(c,a),Bb3(c,a),Ba3(c,b),Bb3(c,b),sg(e))
assert all(psd(Bn3(c),lambda a,b: 0 if a<b else BDD(e,c,a,b) if a==b else 2*BDD(e,c,a,b)) for e in range(2) for c in range(4)) #dps0

def BNS0() -> Nat: ...
BNS = BNS0()
def BNS20() -> Nat: ...
BNS2 = BNS20()

def Bwn(k: Nat) -> Nat:
    return gn(0)+Bnq*gn(1)
@table(3,Bwn(0))
def Bwc(k: Nat, j: Nat) -> Real:
    return -Bfit(k,j) if j<gn(0) else Bqq(k,(j-gn(0))//gn(1))*Bkw((j-gn(0))%gn(1),Bqw(k,(j-gn(0))//gn(1)))
@table(3,Bwn(0))
def Bwt(k: Nat, j: Nat) -> Real:
    return gt(0,j) if j<gn(0) else 1/(1/gt(1,(j-gn(0))%gn(1))+Bqw(k,(j-gn(0))//gn(1)))

def Bwval(k: Nat, a: Real) -> Real:
    return sum(Bwc(k,j)*exp(-Bwt(k,j)*a**2) for j in range(Bwn(k)))
def Bwerr(k: Nat, a: Real, b: Real) -> Real:
    @table(Bwn(k))
    def w(j: Nat) -> Real:
        return exp(-Bwt(k,j)*a**2)
    return (b**2-a**2)*abs(sum(Bwc(k,j)*Bwt(k,j)*w(j) for j in range(Bwn(k))))+(b**2-a**2)**2*sum(abs(Bwc(k,j))*Bwt(k,j)**2*w(j) for j in range(Bwn(k)))
def Bwtail(k: Nat, a: Real) -> Real:
    return sum(abs(Bwc(k,j+1))*exp(-Bwt(k,j+1)*a**2) for j in range(Bwn(k)-1))

assert all(all(0<=Bwt(k,j) for j in range(Bwn(k))) and all(Bwerr(k,grid(BNS,i),grid(BNS,i+1))<=Bka(k)+Bwval(k,grid(BNS,i)) for i in range(BNS2)) and Bwtail(k,grid(BNS,BNS2))<=Bka(k)+Bwc(k,0) for k in range(3)) #fitok
assert psd(Bnf,lambda a,b: Bmx(a,b)-(Bx1(a,b) if a<Bno and b<Bno else 0)) #fin
assert all(0<Bqw(k,a) for k in range(3) for a in range(Bnq)) and Bth(0)+Bth(1)+Bth(2)+112*epsH<=1 #qpos
def Bkk(w: Real, d: Real) -> Real:
    return sum(Bkw(j,w)*exp(-(1/(1/gt(1,j)+w))*d**2) for j in range(gn(1)))
Be0 = sum(Bqq(k,a)*Bkk(Bqw(k,a)+Bqw(l,b),zp(k)-zp(l))*Bqq(l,b) for k in range(3) for a in range(Bnq) for l in range(3) for b in range(Bnq))
Blow = show(Bzn(0)*Bzn(1)/2.753+Bzn(0)*Bzn(2)/3.525+Bzn(1)*Bzn(2)/6.278-13*(Bka(0)+Bka(1)+Bka(2)+Bde)-Bx0-78*epsW-13*Bkk(0,0)/2-Be0/2)

assert -6.15571<=Blow-Cup
assert Dup-Alow< -4.28335
```

The certificate's arrays, by value or by size: gn = [30, 5, 16]; gc: 3 × 30; gt: 3 × 30; NG0 = 2300000; NW0 = 1000000; epsH0 = 5e-07; epsW0 = 0.00301; Anp0 = 212; Ano0 = 102; Ansp0 = 325; Ansh0 = 166; Amxp0 = 7503; Ash: 2155; Asc: 166; Apl: 2155 × 3; Apc: 212; Aoc: 102; Anh = [3321, 1988, 1988, 1114]; An1 = [7503, 5520, 5520, 4035]; An2 = [7144, 2672, 2672, 1943]; An3 = [1776, 1276, 1276, 925]; Ahp: 4 × 3321; Ahl: 4 × 3321 × 3; Ahix: 325 × 7 × 7 × 7; Aps: 325 × 2; Asp: 4 × 7503; Aix1: 212 × 212; Aix2: 212 × 102; Aix3: 102 × 102; Asa0: 166; Aco0: 102 × 212; Aspl: 325; Aa1: 4 × 7503; Ab1: 4 × 7503; Aa2: 4 × 7144; Ab2: 4 × 7144; Aa3: 4 × 1776; Ab3: 4 × 1776; Anw0 = 17000; Awk: 17000 × 4; Awx: 4 × 4 × 166 × 166; Anq0 = 3; ANR0 = 250000; ALR0 = 6; Acnt = [55, 143, 143]; Anm0 = 1253212; Amk: 1253212 × 6; Amb: 4 × 4 × 166 × 166; And0 = 5972; Adop: 5972; Adpr: 5972; Anf0 = 443; Aln: 886; Arow: 1772; Ast: 1772; Aqq: 3 × 3; Aqw = [[6.666666666666667, 2.0, 0.25], [6.666666666666667, 2.0, 0.25], [6.666666666666667, 2.0, 0.25]]; Aka = [0.041339032823096374, 0.08325853056782842, 0.060402436609075204]; Ath = [0.4501952616056222, 0.31844164677737447, 0.23130708661700325]; Anrow0 = 886; Amxl0 = 793; Ahi: 1943 × 12; Ahc: 1943 × 12; Ars: 886; Alo = [102, 157, 300, 443]; Asph: 886 × 549; Ayy: 443 × 443; Ade0 = 0.12; Afit: 3 × 30; ANS0 = 100000; ANS20 = 125000; Bnp0 = 212; Bno0 = 102; Bnsp0 = 325; Bnsh0 = 164; Bmxp0 = 7503; Bsh: 2113; Bsc: 164; Bpl: 2113 × 3; Bpc: 212; ….

The calls to `show` printed:

```text
[-76.55993901354443398487401 +/- 4.37e-24]
[-81.79555460172976977262605 +/- 3.97e-24]
[-77.51219563582180659207838 +/- 9.62e-25]
[-82.71564092700467641147889 +/- 2.75e-24]
```

## Proof

Comments that start with `-->` or `/->` are Lean's own output: what is new in the first goal and its hypotheses before the next tactic, apart from very long entries. In them, … is a subterm that hasn't changed since that goal or hypothesis was last shown.

```lean
-- Left out here: 1350 repetitive declarations (Config, unit, unitOf, …, exists_spinOrbitals).
section
noncomputable section
open QM Finset Numerics Real
namespace W
open W
macro "csum" i:ident h:ident : tactic => `(tactic| (refine Finset.sum_congr rfl fun $i $h => ?_; rw [Finset.mem_range] at $h:ident))
macro "cs" : tactic => `(tactic| refine Finset.sum_congr rfl fun _ _ => ?_)
macro "isplit" : tactic => `(tactic| simp (disch := fun_prop) only [integral_add, integral_sub, integral_finsetSum, integral_const_mul, integral_neg, integral_div])
def ax (z : ℝ) : Space := !₂[0,0,z]
@[simp] lemma ax0 (z) : ax z 0 = 0 := rfl
@[simp] lemma ax1 (z) : ax z 1 = 0 := rfl
@[simp] lemma ax2 (z) : ax z 2 = z := rfl
lemma nsq (x : Space) : ‖x‖^2 = x 0^2+x 1^2+x 2^2 := by rw [EuclideanSpace.real_norm_sq_eq, Fin.sum_univ_three]
lemma axd (a b) : ‖ax a-ax b‖ = |a-b| := by rw [← sq_eq_sq₀ (norm_nonneg _) (abs_nonneg _), nsq]; simp
def GS (n : ℕ) (c t : ℕ → ℝ) (r : ℝ) : ℝ := ∑ j ∈ range n, c j * exp (-t j*r^2)
@[fun_prop] lemma GS_cont (n c t) : Continuous (GS n c t) := by unfold GS; fun_prop
lemma GS_bd {n c t} (h : ∀ j<n, 0 ≤ t j) {a r : ℝ} (ha : a^2 ≤ r^2) : |GS n c t r| ≤ ∑ j ∈ range n, |c j| * exp (-t j*a^2) := by
  refine (abs_sum_le_sum_abs _ _).trans (sum_le_sum fun j hj => ?_)
  --> j : ℕ;  hj : j ∈ range n  ⊢ |c j * rexp (-t j * r ^ 2)| ≤ |c j| * rexp (-t j * a ^ 2)
  rw [abs_mul, abs_exp]
  --> ⊢ |c j| * rexp (-t j * r ^ 2) ≤ |c j| * rexp (-t j * a ^ 2)
  exact mul_le_mul_of_nonneg_left (exp_le_exp.2 (by nlinarith [h j (mem_range.1 hj)])) (abs_nonneg _)
lemma GS_bd0 {n c t} (h : ∀ j<n, 0 ≤ t j) (r : ℝ) : |GS n c t r| ≤ ∑ j ∈ range n, |c j| := by
  simpa using GS_bd (c:=c) h (a:=0) (r:=r) (by simp [sq_nonneg])
lemma GS_tail {n c t} (h : ∀ j<n, 0 ≤ t j) (hn : 0<n) (h0 : t 0=0) {a r : ℝ} (ha : 0≤a) (hr : a≤r) :
    |GS n c t r-c 0| ≤ ∑ j ∈ range (n-1), |c (j+1)| * exp (-t (j+1)*a^2) := by
  obtain ⟨n,rfl⟩ := Nat.exists_eq_add_one.2 hn
  --> h : ∀ j < n + 1, 0 ≤ t j;  hn : 0 < n + 1
  --> ⊢ |GS (n + 1) c t r - c 0| ≤ ∑ j ∈ range (n + 1 - 1), |c (j + 1)| * rexp (-t (j + 1) * a ^ 2)
  simpa [GS, sum_range_succ', h0] using GS_bd (n:=n) (c:=fun j => c (j+1)) (t:=fun j => t (j+1)) (fun j hj => h _ (by omega)) (a:=a) (r:=r) (by gcongr)
lemma exp2 {x : ℝ} (h : 0≤x) : |exp (-x)-1+x| ≤ x^2 := …  -- left out, as it's much like another proof
lemma GS_err {n c t} (h : ∀ j<n, 0 ≤ t j) {a b r : ℝ} (ha : 0≤a) (hr : a≤r) (hb : r≤b) :
    |GS n c t r-GS n c t a| ≤ (b^2-a^2)*|∑ j ∈ range n, c j*t j*exp (-t j*a^2)|+(b^2-a^2)^2*∑ j ∈ range n, |c j| *t j^2*exp (-t j*a^2) := by
  obtain ⟨d,hd⟩ : ∃ d, r^2=a^2+d := ⟨r^2-a^2,by ring⟩
  have d0 : 0≤d := by nlinarith
  have d1 : d≤b^2-a^2 := by nlinarith
  have : GS n c t r-GS n c t a = -d*(∑ j ∈ range n, c j*t j*exp (-t j*a^2))+∑ j ∈ range n, c j*exp (-t j*a^2)*(exp (-(t j*d))-1+t j*d) := by
    simp only [GS, mul_sum, ← sum_sub_distrib, ← sum_add_distrib, hd]; cs
    --> x✝ : x✝¹ ∈ range n
    --> ⊢ c x✝¹ * rexp (-t x✝¹ * (a ^ 2 + d)) - c x✝¹ * rexp (-t x✝¹ * a ^ 2) = -d * (c x✝¹ * t x✝¹ * rexp (-t x✝¹ * a ^ 2)) + c x✝¹ * rexp (-t x✝¹ * a ^ 2) * (rexp (-(t x✝¹ * d)) - 1 + t x✝¹ * d)
    rw [mul_add, exp_add, neg_mul _ d]; /-> ⊢ c x✝¹ * (rexp (-t x✝¹ * a ^ 2) * rexp (-(t x✝¹ * d))) - c x✝¹ * rexp (-t x✝¹ * a ^ 2) = … -/ ring
  rw [this]; refine (abs_add_le _ _).trans (add_le_add ?_ ?_)
  --> ⊢ |-d * …| ≤ (b ^ 2 - a ^ 2) * |∑ j ∈ range n, c j * t j * rexp (-t j * a ^ 2)|
  · rw [abs_mul, abs_neg, abs_of_nonneg d0]; /-> ⊢ d * … ≤ (b ^ 2 - a ^ 2) * |∑ j ∈ range n, c j * t j * rexp (-t j * a ^ 2)| -/ gcongr
  --> ⊢ |∑ j ∈ range n, c j * rexp (-t j * a ^ 2) * (rexp (-(t j * d)) - 1 + t j * d)| ≤ …
  rw [mul_sum]; refine (abs_sum_le_sum_abs _ _).trans (sum_le_sum fun j hj => ?_)
  --> j : ℕ;  hj : j ∈ range n  ⊢ |…| ≤ (b ^ 2 - a ^ 2) ^ 2 * (|c j| * t j ^ 2 * rexp (-t j * a ^ 2))
  have := h j (mem_range.1 hj)
  --> this : 0 ≤ t j
  rw [abs_mul, abs_mul, abs_exp]
  --> ⊢ |c j| * rexp (-t j * a ^ 2) * |rexp (-(t j * d)) - 1 + t j * d| ≤ …
  calc _ ≤ |c j| *exp (-t j*a^2)*(t j*(b^2-a^2))^2 := by gcongr; /-> ⊢ |rexp (-(t j * d)) - 1 + t j * d| ≤ (t j * (b ^ 2 - a ^ 2)) ^ 2 -/ exact (exp2 (by positivity)).trans (by gcongr)
    _ = _ := by ring
lemma grid0 (n i) : 0 ≤ grid n i := by unfold grid; /-> ⊢ 0 ≤ if i = 0 then 0 else rexp (22 * ↑i / ↑n - 16) -/ split_ifs <;> positivity
lemma gridpos (n) {i} (h : i≠0) : 0 < grid n i := by unfold grid; rw [if_neg h]; /-> ⊢ 0 < rexp (22 * ↑i / ↑n - 16) -/ positivity
lemma gridlt {n} (h : 0<n) (i) : grid n i < grid n (i+1) := by
  by_cases hi : i=0
  --> hi : i = 0
  · simp [grid, hi, exp_pos]
  --> hi : ¬i = 0
  simp only [grid, if_neg hi, if_neg (Nat.add_one_ne_zero i)]; gcongr; /-> ⊢ i < i + 1 -/ omega
lemma cover (n k) {r : ℝ} (h : 0≤r) : grid n k ≤ r ∨ ∃ i<k, grid n i ≤ r ∧ r ≤ grid n (i+1) := by
  induction k with
  --> ⊢ grid n 0 ≤ r ∨ ∃ i < 0, grid n i ≤ r ∧ r ≤ grid n (i + 1)
  | zero => left; /-> ⊢ grid n 0 ≤ r -/ simpa [grid]
  | succ k ih =>
    --> ih : grid n k ≤ r ∨ ∃ i < k, grid n i ≤ r ∧ r ≤ grid n (i + 1)
    --> ⊢ grid n (k + 1) ≤ r ∨ ∃ i < k + 1, grid n i ≤ r ∧ r ≤ grid n (i + 1)
    rcases ih with h | ⟨i,hi,h⟩
    --> h : grid n k ≤ r
    · exact (le_total _ _).imp_right fun g => ⟨k,by omega,h,g⟩
    --> i : ℕ;  hi : i < k;  h : grid n i ≤ r ∧ r ≤ grid n (i + 1)
    · exact .inr ⟨i,by omega,h⟩
def S2 (n : ℕ) (f : ℕ → ℕ → ℝ) := ∑ p ∈ range n, ∑ q ∈ range n, f p q
def S4 (n : ℕ) (f : ℕ → ℕ → ℕ → ℕ → ℝ) := S2 n fun p q => S2 n (f p q)
lemma S2c {n f g} (h : ∀ p<n, ∀ q<n, f p q=g p q) : S2 n f=S2 n g := by unfold S2; csum p hp; csum q hq; exact h p hp q hq
lemma S4c {n f g} (h : ∀ p<n, ∀ q<n, ∀ r<n, ∀ s<n, f p q r s=g p q r s) : S4 n f=S4 n g := S2c fun p hp q hq => S2c (h p hp q hq)
lemma S4e {n f g} (h : ∀ p q r s, f p q r s=g p q r s) : S4 n f=S4 n g := S4c fun _ _ _ _ _ _ _ _ => h ..
lemma S2e {n f g} (h : ∀ p q, f p q=g p q) : S2 n f=S2 n g := S2c fun _ _ _ _ => h ..
lemma S2s {n} (f) : S2 n f=S2 n fun p q => f q p := sum_comm
lemma sw1 {n} (f) : S4 n f=S4 n fun p q r s => f q p r s := by unfold S4; exact S2s _
lemma sw2 {n} (f) : S4 n f=S4 n fun p q r s => f p r q s := by unfold S4 S2; cs; exact sum_comm
lemma sw3 {n} (f) : S4 n f=S4 n fun p q r s => f p q s r := S2e fun _ _ => sum_comm
lemma S2a {n f g} : S2 n f+S2 n g=S2 n fun p q => f p q+g p q := by simp only [S2, sum_add_distrib]
lemma S4a {n f g} : S4 n f+S4 n g=S4 n fun p q r s => f p q r s+g p q r s := by simp only [S4, S2a]
lemma S2sum {n} {I : Finset ℕ} {f : ℕ → _} : ∑ i ∈ I, S2 n (f i)=S2 n fun p q => ∑ i ∈ I, f i p q := by
  unfold S2; rw [sum_comm]; cs; exact sum_comm
lemma S4sum {n} {I : Finset ℕ} {f : ℕ → _} : ∑ i ∈ I, S4 n (f i)=S4 n fun p q r s => ∑ i ∈ I, f i p q r s := by simp only [S4, S2sum]
def Lin (L : (Space → ℝ) → ℝ) := ∀ (n : ℕ) (c : ℕ → ℝ) (f : ℕ → Space → ℝ), (∀ i, Rapid (f i)) → L (fun x => ∑ i ∈ range n, c i*f i x) = ∑ i ∈ range n, c i*L (f i)
def II (K f g : Space → ℝ) := ∫ x, ∫ y, f x*g y*K (x-y)
lemma linR {K f} (hK : Weight K) (hf : Rapid f) : Lin (II K f) := fun n c g hg => by
  --> ⊢ (II K f fun x => ∑ i ∈ range n, c i * g i x) = ∑ i ∈ range n, c i * II K f (g i)
  simpa [II] using interaction_sum_sum hK (range 1) (range n) (fun _ => 1) c (fun _ _ => hf) (fun i _ => hg i)
lemma linL {K f} (hK : Weight K) (hf : Rapid f) : Lin (II K · f) := fun n c g hg => by
  --> ⊢ ((fun x => II K x f) fun x => ∑ i ∈ range n, c i * g i x) = ∑ i ∈ range n, c i * (fun x => II K x f) (g i)
  simpa [II] using interaction_sum_sum hK (range n) (range 1) c (fun _ => 1) (fun i _ => hg i) (fun _ _ => hf)
lemma coef0 (n : ℕ) : ∀ t, t≠2*n → qm_gauss_coefficient t n 0=0 := by
  induction n with
  | zero => exact fun t h => HermiteGaussian.coefficient_eq_zero (by omega) _
  | succ n ih =>
    intro t h
    rcases t with _|_|t
    · exact HermiteGaussian.coefficient_eq_zero (by omega) _
    · simp [HermiteGaussian.coefficient_succ 0]
    · rw [HermiteGaussian.coefficient_succ, ih (t+1-1) (by omega)]; simp
lemma coefsum (t) (f : ℕ → ℝ) : ∑ i ∈ range (t+1), qm_gauss_coefficient t i 0*f i=cz t*f (t/2) :=
  sum_eq_single_of_mem (t/2) (by simp; omega) fun i _ h => by rw [coef0 _ _ (by omega), zero_mul]
def RF (l : Fin 3 → ℕ) (z : ℝ) (F : ℕ → ℝ) := cz (l 0)*cz (l 1)*∑ k ∈ range (l 2+1), qm_gauss_coefficient (l 2) k z*F (l 0/2+l 1/2+k)
lemma hg_ax (p l a b) : hermiteGauss p l (ax a-ax b)=RF l (a-b) fun n => (-2*p)^n*exp (-p*(a-b)^2) := by
  simp only [hermiteGauss_eq_prod, Fin.prod_univ_three, PiLp.sub_apply, ax0, ax1, ax2, sub_self, HermiteGaussian.D_eq_sum (Nat.lt_add_one _), coefsum]
  --> ⊢ cz (l 0) * ((-2 * p) ^ (l 0 / 2) * rexp (-p * 0 ^ 2)) * (cz (l 1) * ((-2 * p) ^ (l 1 / 2) * rexp (-p * 0 ^ 2))) * ∑ n ∈ range (l 2 + 1), qm_gauss_coefficient (l 2) n (a - b) * ((-2 * p) ^ n * rexp (-p * (a - b) ^ 2)) = …
  simp only [RF, mul_sum]; cs; simp; /-> x✝¹ : ℕ;  x✝ : x✝¹ ∈ range (l 2 + 1)  ⊢ cz (l 0) * (-(2 * p)) ^ (l 0 / 2) * (cz (l 1) * (-(2 * p)) ^ (l 1 / 2)) * (qm_gauss_coefficient (l 2) x✝¹ (a - b) * ((-(2 * p)) ^ x✝¹ * rexp (-(p * (a - b) ^ 2)))) = cz (l 0) * cz (l 1) * (qm_gauss_coefficient (l 2) x✝¹ (a - b) * ((-(2 * p)) ^ (l 0 / 2 + l 1 / 2 + x✝¹) * rexp (-(p * (a - b) ^ 2)))) -/ ring
def KF (K : Space → ℝ) (F : ℝ → ℝ → ℝ → ℕ → ℝ) := ∀ p q a b l m, 0<p → 0<q →
  II K (fun x => hermiteGauss p l (ax a-x)) (fun x => hermiteGauss q m (ax b-x)) = (-1)^(m 0+m 1+m 2)*RF (l+m) (a-b) (F p q (a-b))
lemma KF_coul : KF (fun x => 1/‖x‖) fun p q z n => 2*π^2*√(π/(p+q))/(p*q)*((-2*(p*q/(p+q)))^n*boys n (p*q/(p+q)*z^2)) := by
  intro p q a b l m hp hq
  --> p q a b : ℝ;  l m : Fin 3 → ℕ;  hp : 0 < p;  hq : 0 < q
  --> ⊢ (II (fun x => 1 / ‖x‖) (fun x => hermiteGauss p l (ax a - x)) fun x => hermiteGauss q m (ax b - x)) = (-1) ^ (m 0 + m 1 + m 2) * RF (l + m) (a - b) ((fun p q z n => …) p q (a - b))
  simp only [II, mul_one_div]
  --> ⊢ ∫ (x : Space) (y : Space), hermiteGauss p l (ax a - x) * hermiteGauss q m (ax b - y) / ‖x - y‖ = (-1) ^ (m 0 + m 1 + m 2) * RF (l + m) (a - b) fun n => … * ((-2 * (p * q / (p + q))) ^ n * boys n (p * q / (p + q) * (a - b) ^ 2))
  rw [hermiteGauss_repulsion hp hq, hermiteCoulomb_eq_sum]
  simp only [PiLp.sub_apply, ax0, ax1, ax2, sub_self, coefsum]
  --> ⊢ … * ((-1) ^ (m 0 + m 1 + m 2) * (cz ((l + m) 0) * (cz ((l + m) 1) * ∑ k ∈ range ((l + m) 2 + 1), qm_gauss_coefficient ((l + m) 2) k (a - b) * ((-2 * (p * q / (p + q))) ^ (0 + (l + m) 0 / 2 + (l + m) 1 / 2 + k) * boys (0 + (l + m) 0 / 2 + (l + m) 1 / 2 + k) (p * q / (p + q) * (0 ^ 2 + 0 ^ 2 + (a - b) ^ 2)))))) = (-1) ^ (m 0 + m 1 + m 2) * RF (l + m) (a - b) fun n => 2 * π ^ 2 * √(π / (p + q)) / (p * q) * …
  simp only [RF, mul_sum]; cs; simp; /-> x✝¹ : ℕ;  x✝ : x✝¹ ∈ range ((l + m) 2 + 1)  ⊢ (long) -/ ring
lemma KF_GS {N c t} (h : ∀ j<N, 0≤t j) : KF (fun x => GS N c t ‖x‖) fun p q z n => ∑ j ∈ range N,
    c j*(√(π/(p+q))*√(π/(p*q/(p+q)+t j)))^3*((-2*(p*q/(p+q)*t j/(p*q/(p+q)+t j)))^n*exp (-(p*q/(p+q)*t j/(p*q/(p+q)+t j))*z^2)) := by
  intro p q a b l m hp hq
  --> p q a b : ℝ;  l m : Fin 3 → ℕ;  hp : 0 < p;  hq : 0 < q
  --> ⊢ (II (fun x => GS N c t ‖x‖) (fun x => hermiteGauss p l (ax a - x)) fun x => hermiteGauss q m (ax b - x)) = (-1) ^ (m 0 + m 1 + m 2) * RF (l + m) (a - b) ((fun p q z n => …) p q (a - b))
  have w : Slow fun x : Space => GS N c t ‖x‖ := .of_bounded (by fun_prop) _ fun _ => GS_bd0 h _
  have hr : 0<p*q/(p+q) := by positivity
  rw [II, hermiteGauss_interaction hp hq w.weight]
  --> ⊢ (-1) ^ (m 0 + m 1 + m 2) * √(π / (p + q)) ^ 3 * ∫ (x : Space), GS N c t ‖x - ax b‖ * hermiteGauss (p * q / (p + q)) (l + m) (ax a - x) = …
  dsimp only; generalize p*q/(p+q)=r at *
  --> r : ℝ;  hr : 0 < r
  --> ⊢ … * ∫ (x : Space), GS N c t ‖x - ax b‖ * hermiteGauss r (l + m) (ax a - x) = (-1) ^ (m 0 + m 1 + m 2) * RF (l + m) (a - b) fun n => ∑ j ∈ range N, c j * (√(π / (p + q)) * √(π / (r + t j))) ^ 3 * ((-2 * (r * t j / (r + t j))) ^ n * rexp (-(r * t j / (r + t j)) * (a - b) ^ 2))
  simp only [GS, sum_mul, mul_assoc]
  --> ⊢ (-1) ^ (m 0 + m 1 + m 2) * (√(π / (p + q)) ^ 3 * ∫ (x : Space), ∑ x_1 ∈ range N, c x_1 * (rexp (-t x_1 * ‖x - ax b‖ ^ 2) * hermiteGauss r (l + m) (ax a - x))) = (-1) ^ (m 0 + m 1 + m 2) * RF (l + m) (a - b) fun n => ∑ x ∈ range N, c x * ((√(π / (p + q)) * √(π / (r + t x))) ^ 3 * ((-2 * (r * t x / (r + t x))) ^ n * rexp (-(r * t x / (r + t x)) * (a - b) ^ 2)))
  rw [integral_finsetSum _ fun j hj => by have := h j (mem_range.1 hj); /-> j : ℕ;  hj : j ∈ range N;  this : 0 ≤ t j  ⊢ Integrable (fun x => c j * (rexp (-t j * ‖x - ax b‖ ^ 2) * hermiteGauss r (l + m) (ax a - x))) volume -/ fun_prop (disch := assumption)]
  --> ⊢ (-1) ^ (m 0 + m 1 + m 2) * (√(π / (p + q)) ^ 3 * ∑ i ∈ range N, ∫ (a_1 : Space), c i * (rexp (-t i * ‖a_1 - ax b‖ ^ 2) * hermiteGauss r (l + m) (ax a - a_1))) = …
  simp only [RF, mul_sum]; rw [sum_comm]; csum j hj
  --> j : ℕ;  hj : j < N  ⊢ (long)
  rw [integral_const_mul, hermiteGauss_gaussian hr (h j hj), hg_ax]
  simp only [RF, mul_sum]; cs; simp only [mul_assoc, neg_mul]; generalize (-(2*(r*t j/(r+t j))))=Y; generalize (-1:ℝ)^(m 0+m 1+m 2)=Z; /-> x✝ : x✝¹ ∈ range ((l + m) 2 + 1);  Y Z : ℝ  ⊢ (long) -/ ring
lemma xr_c (a b) : xr a b=xr b a := by simp only [xr, add_comm]
lemma xr_m (a b) : xr a b=xr (a%4) (b%4) := by
  have h (a : ℕ) : a%4/2=a/2%2 := by omega
  have g : (a%4+b%4)%2=(a+b)%2 := by omega
  simp only [xr, h, g, ← Nat.add_mod]
lemma xr_s {a b c d} (h : xr a b=xr c d) : xr a c=xr b d := by
  have k : ∀ a<4, ∀ b<4, ∀ c<4, ∀ d<4, (xr a b != xr c d || xr a c == xr b d)=true := by unfold xr; intro a _; interval_cases a <;> decide
  have := k (a%4) (by omega) (b%4) (by omega) (c%4) (by omega) (d%4) (by omega)
  simpa [← xr_m, h] using this

end W
end
end

-- Module Ker
def Ker.Facts : Prop :=
  (∀ «k» : ℕ, «k» < (3 : ℕ) → (∀ «j» : ℕ, «j» < (Numerics.«gn» «k») → ((0 : ℝ) ≤ (Numerics.«gt» «k» «j»)))) ∧
  ((∀ «j» : ℕ, «j» < (Numerics.«gn» (1 : ℕ)) → (((0 : ℝ) < (Numerics.«gt» (1 : ℕ) «j»)) ∧ ((0 : ℝ) ≤ (Numerics.«gc» (1 : ℕ) «j»)))) ∧ (∀ «j» : ℕ, «j» < … (the rest restates the numerics in Lean)
section
noncomputable section
open QM Finset Numerics Real

namespace W
open W
variable [Fact Ker.Facts]
theorem gt0 : type_of% (Fact.out : Ker.Facts).1 := (Fact.out : Ker.Facts).1
theorem gpos : type_of% (Fact.out : Ker.Facts).2.1 := (Fact.out : Ker.Facts).2.1
theorem gmisc : type_of% (Fact.out : Ker.Facts).2.2.1 := (Fact.out : Ker.Facts).2.2.1
theorem gH : type_of% (Fact.out : Ker.Facts).2.2.2.1 := (Fact.out : Ker.Facts).2.2.2.1
theorem gW : type_of% (Fact.out : Ker.Facts).2.2.2.2.1 := (Fact.out : Ker.Facts).2.2.2.2.1
theorem gWt : type_of% (Fact.out : Ker.Facts).2.2.2.2.2.1 := (Fact.out : Ker.Facts).2.2.2.2.2.1
def ker (k) := GS (gn k) (gc k) (gt k)
@[fun_prop] lemma ker_cont (k) : Continuous (ker k) := GS_cont ..
lemma ker_mono {k} (hk : k<3) (h : ∀ j<gn k, 0≤gc k j) {a b} (ha : 0≤a) (hb : a≤b) : ker k b ≤ ker k a :=
  sum_le_sum fun j hj => mul_le_mul_of_nonneg_left (exp_le_exp.2 (by nlinarith [gt0 k hk j (mem_range.1 hj), pow_le_pow_left₀ ha hb 2])) (h j (mem_range.1 hj))
lemma epsH0 : 0≤epsH := (grid0 _ _).trans gmisc.2.2.2.2.2
lemma kerH {r : ℝ} (hr : 0<r) : 1/r ≤ ker 0 r+epsH/r^2 := by
  obtain ⟨a,b,-,c,-,d⟩ := gmisc
  --> a : 0 < NG;  b : 0 < gn 0;  c : gt 0 0 = 0;  d : grid NG 1 ≤ epsH
  have e := epsH0
  --> e : 0 ≤ epsH
  have g : gc 0 0 ≤ ker 0 r := le_trans (by simp [c]) (single_le_sum (f:=fun j => gc 0 j*exp (-gt 0 j*r^2)) (fun j hj => mul_nonneg (gpos.2 j (mem_range.1 hj)) (exp_pos _).le) (mem_range.2 b))
  rcases cover NG NG hr.le with h | ⟨i,hi,h,h'⟩
  --> h : grid NG NG ≤ r
  · have : 0≤epsH/r^2 := by positivity
    linarith [gH.2, one_div_le_one_div_of_le (gridpos NG a.ne') h]
  --> i : ℕ;  hi : i < NG;  h : grid NG i ≤ r;  h' : r ≤ grid NG (i + 1)
  by_cases i0 : i=0
  --> i0 : i = 0
  · subst i0
    --> hi : 0 < NG;  h : grid NG 0 ≤ r;  h' : r ≤ grid NG (0 + 1)
    have : 1/r ≤ epsH/r^2 := by rw [div_le_div_iff₀ hr (by positivity)]; /-> ⊢ 1 * r ^ 2 ≤ epsH * r -/ nlinarith
    linarith [gpos.2 0 b]
  --> i0 : ¬i = 0
  refine (one_div_le_one_div_of_le (gridpos NG i0) h).trans (((gH.1 i hi).resolve_left i0).trans (add_le_add (ker_mono (by omega) gpos.2 hr.le h') (by gcongr)))
lemma kerW {r : ℝ} (hr : 0<r) : 0<ker 2 r ∧ 1/ker 2 r ≤ 1/r-ker 1 r+epsW := by
  have m (i) (h : grid NW i≤r) : ker 1 r ≤ gval 1 (grid NW i) := ker_mono (by omega) (fun j h => (gpos.1 j h).2) (grid0 _ _) h
  rcases cover NW NV hr.le with h | ⟨i,hi,h,h'⟩
  --> h : grid NW NV ≤ r
  · have t : |ker 2 r-gc 2 0| ≤ gtail 2 (grid NW NV) := GS_tail (gt0 2 (by omega)) gmisc.2.2.1 gmisc.2.2.2.2.1 (grid0 _ _) h
    have t := (abs_le.1 t).1
    --> t : -gtail 2 (grid NW NV) ≤ ker 2 r - gc 2 0
    have := one_div_le_one_div_of_le (b:=ker 2 r) gWt.1 (by linarith)
    --> this : 1 / ker 2 r ≤ 1 / (gc 2 0 - gtail 2 (grid NW NV))
    constructor <;> linarith [gWt.1, gWt.2, m _ h, one_div_pos.2 hr]
  --> i : ℕ;  hi : i < NV;  h : grid NW i ≤ r;  h' : r ≤ grid NW (i + 1)
  · have t : |ker 2 r-gval 2 (grid NW i)| ≤ gerr 2 (grid NW i) (grid NW (i+1)) := GS_err (gt0 2 (by omega)) (grid0 _ _) h h'
    have t : omlo i ≤ ker 2 r := by unfold omlo; /-> ⊢ gval 2 (grid NW i) - gerr 2 (grid NW i) (grid NW (i + 1)) ≤ ker 2 r -/ linarith [(abs_le.1 t).1]
    obtain ⟨a,b⟩ := gW i hi
    --> a : 0 < omlo i;  b : 1 / omlo i ≤ 1 / grid NW (i + 1) - gval 1 (grid NW i) + epsW
    constructor <;> linarith [one_div_le_one_div_of_le a t, m _ h, one_div_le_one_div_of_le hr h']
lemma ker_slow {E} [NormedAddCommGroup E] [NormedSpace ℝ E] [MeasureSpace E] [BorelSpace E] [FiniteDimensional ℝ E] {k} (hk : k<3) {f : E → ℝ} (hf : Measurable f) : Slow fun x => ker k (f x) :=
  .of_bounded (by fun_prop) _ fun _ => GS_bd0 (gt0 k hk) _

end W
end
end

-- Module EriC
def EriC.Facts : Prop :=
  (∀ «p» : ℕ, «p» < Numerics.«Cno» → (∀ «i» : ℕ, «i» < Numerics.«Cnp» → (((Numerics.«Cpc» «i») = (Numerics.«Coc» «p»)) ∨ ((Numerics.«Cco» «p» «i») = (0 : ℝ))))) ∧
  (∀ «p» : ℕ, «p» < Numerics.«Cno» → ((∀ «j» : ℕ, «j» < (Numerics.«Czc» «p») → (((Numerics.«Czi» «p» «j») < … (the rest restates the numerics in Lean)
section
noncomputable section
open QM Finset Numerics Real

namespace WC
open W
variable [Fact Ker.Facts]
variable [Fact EriC.Facts]
theorem cz0 : type_of% (Fact.out : EriC.Facts).1 := (Fact.out : EriC.Facts).1
theorem zok : type_of% (Fact.out : EriC.Facts).2.1 := (Fact.out : EriC.Facts).2.1
theorem hpar : type_of% (Fact.out : EriC.Facts).2.2.1 := (Fact.out : EriC.Facts).2.2.1
theorem k1 : type_of% (Fact.out : EriC.Facts).2.2.2.1 := (Fact.out : EriC.Facts).2.2.2.1
theorem k2 : type_of% (Fact.out : EriC.Facts).2.2.2.2.1 := (Fact.out : EriC.Facts).2.2.2.2.1
theorem k3 : type_of% (Fact.out : EriC.Facts).2.2.2.2.2.1 := (Fact.out : EriC.Facts).2.2.2.2.2.1
theorem k4 : type_of% (Fact.out : EriC.Facts).2.2.2.2.2.2.1 := (Fact.out : EriC.Facts).2.2.2.2.2.2.1
theorem k5 : type_of% (Fact.out : EriC.Facts).2.2.2.2.2.2.2.1 := (Fact.out : EriC.Facts).2.2.2.2.2.2.2.1
lemma sa0 (s) : 0<Csa s := lt_max_of_lt_right (by norm_num)
lemma pp0 (s) : 0<Cpp s := add_pos (sa0 _) (sa0 _)
def pr (i) := gto (Csa (Csh i)) (ax (Csz (Csh i))) fun k => Cpl i k
@[fun_prop] lemma pr_t (i) : Trial (pr i) := by have := sa0 (Csh i); unfold pr; /-> this : 0 < Csa (Csh i)  ⊢ Trial (gto (Csa (Csh i)) (ax (Csz (Csh i))) fun k => Cpl i ↑k) -/ fun_prop (disch := assumption)
def orb (p : ℕ) (x : Space) := ∑ i ∈ range Cnp, Cco p i*pr i x
@[fun_prop] lemma orb_t (i) : Trial (orb i) := by unfold orb; /-> ⊢ Trial fun x => ∑ i_1 ∈ range Cnp, Cco i i_1 * pr i_1 x -/ fun_prop
def hf (s l) (x : Space) := hermiteGauss (Cpp s) l (ax (Cpz s)-x)
@[fun_prop] lemma hf_t (s l) : Trial (hf s l) := by have := pp0 s; unfold hf; /-> this : 0 < Cpp s  ⊢ Trial fun x => hermiteGauss (Cpp s) l (ax (Cpz s) - x) -/ fun_prop (disch := assumption)
def hh (c a) := hf (Chp c a) fun k => Chl c a k
lemma hh_r (c a) : Rapid (hh c a) := (hf_t _ _).rapid
lemma axk (s) (k : Fin 3) : ax (Csz s) k=Csx s k := by fin_cases k <;> rfl
lemma ov_eq (i j) : ∫ x, pr i x*pr j x=Cov i j := by
  rw [pr, pr, gto_overlap (add_pos (sa0 _) (sa0 _)), Cov, prod_range]; /-> ⊢ ∏ k, qm_overlap (Csa (Csh i)) ((ax (Csz (Csh i))).ofLp k) (Cpl i ↑k) (Csa (Csh j)) ((ax (Csz (Csh j))).ofLp k) (Cpl j ↑k) = ∏ i_1, qm_overlap (Csa (Csh i)) (Csx (Csh i) ↑i_1) (Cpl i ↑i_1) (Csa (Csh j)) (Csx (Csh j) ↑i_1) (Cpl j ↑i_1) -/ simp only [axk]
def s1 (c) (f : ℕ → ℝ) (b) := ∑ t ∈ range (Cdg c b 0+1), if Cex c b 0 t=0 then 0 else Cex c b 0 t*∑ u ∈ range (Cdg c b 1+1), if Cex c b 1 u=0 then 0 else Cex c b 1 u*∑ v ∈ range (Cdg c b 2+1), Cex c b 2 v*f (Chix (Csp c b) t u v)
def s2 (c) (f : ℕ → ℝ) (b) := ∑ j ∈ range (Czc (Cb2 c b)), Cco (Cb2 c b) (Czi (Cb2 c b) j)*f (Cix1 (Ca2 c b) (Czi (Cb2 c b) j))
def s3 (c) (f : ℕ → ℝ) (b) := ∑ j ∈ range (Czc (Ca3 c b)), Cco (Ca3 c b) (Czi (Ca3 c b) j)*f (Cix2 (Czi (Ca3 c b) j) (Cb3 c b))
lemma sparse {n m} {I V : ℕ → ℕ} {c : ℕ → ℝ} (a : ∀ j < m, I j<n ∧ V (I j)=j) (b : ∀ i<n, (V i < m ∧ I (V i)=i) ∨ c i=0) (f : ℕ → ℝ) : ∑ i ∈ range n, c i*f i=∑ j ∈ range m, c (I j)*f (I j) := by
  refine (sum_of_injOn I (fun x hx y hy h => ?_) (fun x hx => ?_) (fun i hi h => ?_) (fun _ _ => rfl)).symm
  --> x : ℕ;  hx : x ∈ ↑(range m);  y : ℕ;  hy : y ∈ ↑(range m);  h : I x = I y  ⊢ x = y
  · rw [← (a x (by simpa using hx)).2, h, (a y (by simpa using hy)).2]
  --> x : ℕ;  hx : x ∈ ↑(range m)  ⊢ I x ∈ ↑(range n)
  · simpa using (a x (by simpa using hx)).1
  --> i : ℕ;  hi : i ∈ range n;  h : i ∉ I '' ↑(range m)  ⊢ c i * f i = 0
  · rcases b i (mem_range.1 hi) with b|b
    --> b : V i < m ∧ I (V i) = i
    · exact (h ⟨V i, by simpa using b.1, b.2⟩).elim
    --> b : c i = 0
    · simp [b]
def ch (c f) := s3 c (s2 c (s1 c f))
lemma ch0 (c b) : ch c (fun _ => 0) b=0 := by simp [ch,s1,s2,s3]
lemma lin_orb {L} (hL : Lin L) (p) {g} (hg : Trial g) : L (fun x => g x*orb p x)=∑ i ∈ range Cnp, Cco p i*L fun x => g x*pr i x := by
  rw [← hL _ _ _ (by fun_prop)]; /-> ⊢ (L fun x => g x * orb p x) = L fun x => ∑ i ∈ range Cnp, Cco p i * (g x * pr i x) -/ simp only [orb, mul_sum, mul_left_comm]
lemma chain {L} (hL : Lin L) {c f} (hc : c<4) (h : ∀ a<Cnh c, L (hh c a)=f a) (b) (hb : b<Cn3 c) : L (fun x => orb (Cb3 c b) x*orb (Ca3 c b) x)=ch c f b := by
  have h1 (b) (hb : b<Cn1 c) : L (fun x => pr (Ca1 c b) x*pr (Cb1 c b) x)=s1 c f b := by
    obtain ⟨e0,e1,k⟩ := k1 c hc b hb
    --> e0 : Cps (Csp c b) 0 = Csh (Ca1 c b);  e1 : Cps (Csp c b) 1 = Csh (Cb1 c b)
    --> k : ∀ t < Cdg c b 0 + 1, ∀ u < Cdg c b 1 + 1, ∀ v < Cdg c b 2 + 1, Cex c b 0 t = 0 ∨ Cex c b 1 u = 0 ∨ Chix (Csp c b) t u v < Cnh c ∧ Chp c (Chix (Csp c b) t u v) = Csp c b ∧ Chl c (Chix (Csp c b) t u v) 0 = t ∧ Chl c (Chix (Csp c b) t u v) 1 = u ∧ Chl c (Chix (Csp c b) t u v) 2 = v
    have pc : productCentre (Csa (Csh (Ca1 c b))) (ax (Csz (Csh (Ca1 c b)))) (Csa (Csh (Cb1 c b))) (ax (Csz (Csh (Cb1 c b))))=ax (Cpz (Csp c b)) := by
      ext k; /-> k : Fin 3  ⊢ (productCentre (Csa (Csh (Ca1 c b))) (ax (Csz (Csh (Ca1 c b)))) (Csa (Csh (Cb1 c b))) (ax (Csz (Csh (Cb1 c b))))).ofLp k = (ax (Cpz (Csp c b))).ofLp k -/ fin_cases k <;> simp [productCentre, Cpz, Cpp, e0, e1]
    have this (x : Space) : pr (Ca1 c b) x*pr (Cb1 c b) x=∑ t ∈ range (Cdg c b 0+1), Cex c b 0 t*∑ u ∈ range (Cdg c b 1+1), Cex c b 1 u*∑ v ∈ range (Cdg c b 2+1), Cex c b 2 v*hf (Csp c b) ![t,u,v] x := by
      rw [pr, pr, gto_mul (add_pos (sa0 _) (sa0 _)), pc]; simp only [hf, Cpp, e0, e1]; rfl
    simp only [this]
    --> ⊢ (L fun x => ∑ t ∈ range (Cdg c b 0 + 1), Cex c b 0 t * ∑ u ∈ range (Cdg c b 1 + 1), Cex c b 1 u * ∑ v ∈ range (Cdg c b 2 + 1), Cex c b 2 v * hf (Csp c b) ![t, u, v] x) = s1 c f b
    rw [hL _ _ _ (by fun_prop), s1]; csum t ht; split_ifs with z; /-> t : ℕ;  ht : t < Cdg c b 0 + 1;  z : Cex c b 0 t = 0  ⊢ (Cex c b 0 t * L fun x => …) = 0 -/ simp [z]
    --> t : ℕ;  ht : t < Cdg c b 0 + 1;  z : ¬Cex c b 0 t = 0
    --> ⊢ (Cex c b 0 t * L fun x => …) = Cex c b 0 t * ∑ u ∈ range (Cdg c b 1 + 1), if Cex c b 1 u = 0 then 0 else Cex c b 1 u * ∑ v ∈ range (Cdg c b 2 + 1), Cex c b 2 v * f (Chix (Csp c b) t u v)
    rw [hL _ _ _ (by fun_prop)]; congr 1; csum u hu; split_ifs with z'; /-> u : ℕ;  hu : u < Cdg c b 1 + 1;  z' : Cex c b 1 u = 0  ⊢ (Cex c b 1 u * L fun x => ∑ v ∈ range (Cdg c b 2 + 1), Cex c b 2 v * hf (Csp c b) ![t, u, v] x) = 0 -/ simp [z']
    --> u : ℕ;  hu : u < Cdg c b 1 + 1;  z' : ¬Cex c b 1 u = 0  ⊢ (Cex c b 1 u * L fun x => …) = …
    rw [hL _ _ _ (by fun_prop)]; congr 1; csum v hv
    --> v : ℕ;  hv : v < Cdg c b 2 + 1
    --> ⊢ Cex c b 2 v * L (hf (Csp c b) ![t, u, v]) = Cex c b 2 v * f (Chix (Csp c b) t u v)
    obtain ⟨a,b,c,d,e⟩ := ((k t ht u hu v hv).resolve_left z).resolve_left z'
    --> hc : c✝ < 4;  h : ∀ a < Cnh c✝, L (hh c✝ a) = f a;  hb✝ : b✝¹ < Cn3 c✝;  hb : b✝ < Cn1 c✝
    --> e0 : Cps (Csp c✝ b✝) 0 = Csh (Ca1 c✝ b✝);  e1 : Cps (Csp c✝ b✝) 1 = Csh (Cb1 c✝ b✝)
    --> k : ∀ t < Cdg c✝ b✝ 0 + 1, ∀ u < Cdg c✝ b✝ 1 + 1, ∀ v < Cdg c✝ b✝ 2 + 1, Cex c✝ b✝ 0 t = 0 ∨ Cex c✝ b✝ 1 u = 0 ∨ Chix (Csp c✝ b✝) t u v < Cnh c✝ ∧ Chp c✝ (Chix (Csp c✝ b✝) t u v) = Csp c✝ b✝ ∧ Chl c✝ (Chix (Csp c✝ b✝) t u v) 0 = t ∧ Chl c✝ (Chix (Csp c✝ b✝) t u v) 1 = u ∧ Chl c✝ (Chix (Csp c✝ b✝) t u v) 2 = v
    --> pc : productCentre (Csa (Csh (Ca1 c✝ b✝))) (ax (Csz (Csh (Ca1 c✝ b✝)))) (Csa (Csh (Cb1 c✝ b✝))) (ax (Csz (Csh (Cb1 c✝ b✝)))) = ax (Cpz (Csp c✝ b✝))
    --> this : ∀ (x : Space), pr (Ca1 c✝ b✝) x * pr (Cb1 c✝ b✝) x = ∑ t ∈ range (Cdg c✝ b✝ 0 + 1), Cex c✝ b✝ 0 t * ∑ u ∈ range (Cdg c✝ b✝ 1 + 1), Cex c✝ b✝ 1 u * ∑ v ∈ range (Cdg c✝ b✝ 2 + 1), Cex c✝ b✝ 2 v * hf (Csp c✝ b✝) ![t, u, v] x
    --> ht : t < Cdg c✝ b✝ 0 + 1;  z : ¬Cex c✝ b✝ 0 t = 0;  hu : u < Cdg c✝ b✝ 1 + 1;  z' : ¬Cex c✝ b✝ 1 u = 0
    --> hv : v < Cdg c✝ b✝ 2 + 1;  a : Chix (Csp c✝ b✝) t u v < Cnh c✝
    --> b : Chp c✝ (Chix (Csp c✝ b✝) t u v) = Csp c✝ b✝;  c : Chl c✝ (Chix (Csp c✝ b✝) t u v) 0 = t
    --> d : Chl c✝ (Chix (Csp c✝ b✝) t u v) 1 = u;  e : Chl c✝ (Chix (Csp c✝ b✝) t u v) 2 = v
    --> ⊢ Cex c✝ b✝ 2 v * L (hf (Csp c✝ b✝) ![t, u, v]) = Cex c✝ b✝ 2 v * f (Chix (Csp c✝ b✝) t u v)
    rw [← h _ a, hh, b]; congr 3; ext k; /-> k : Fin (Nat.succ 2)  ⊢ ![t, u, v] k = Chl c✝ (Chix (Csp c✝ b✝) t u v) ↑k -/ fin_cases k <;> simp [c,d,e]
  have h2 (b) (hb : b<Cn2 c) : L (fun x => pr (Ca2 c b) x*orb (Cb2 c b) x)=s2 c (s1 c f) b := by
    obtain ⟨x,y,z⟩ := zok _ (k2 c hc b hb).1
    --> x : ∀ j < Czc (Cb2 c b), Czi (Cb2 c b) j < Cnp ∧ Czv (Cb2 c b) (Czi (Cb2 c b) j) = j
    --> y : ∀ i < Cnp, Czv (Cb2 c b) i < Czc (Cb2 c b) ∧ Czi (Cb2 c b) (Czv (Cb2 c b) i) = i ∨ Cco (Cb2 c b) i = 0
    --> z : ∀ j < Czc (Cb2 c b), Cpc (Czi (Cb2 c b) j) = Coc (Cb2 c b)
    rw [lin_orb hL _ (pr_t _), s2, sparse x y]; csum j hj
    --> j : ℕ;  hj : j < Czc (Cb2 c b)
    --> ⊢ (Cco (Cb2 c b) (Czi (Cb2 c b) j) * L fun x => pr (Ca2 c b) x * pr (Czi (Cb2 c b) j) x) = Cco (Cb2 c b) (Czi (Cb2 c b) j) * s1 c f (Cix1 (Ca2 c b) (Czi (Cb2 c b) j))
    have hi := (x j hj).1; have z := z j hj; generalize Czi (Cb2 c b) j=i at hi z ⊢
    --> i : ℕ;  hi : i < Cnp;  z : Cpc i = Coc (Cb2 c b)
    --> ⊢ (Cco (Cb2 c b) i * L fun x => pr (Ca2 c b) x * pr i x) = Cco (Cb2 c b) i * s1 c f (Cix1 (Ca2 c b) i)
    · obtain ⟨a,d,e⟩ := ((k2 c hc b hb).2 i hi).resolve_left (not_not.2 z)
      --> a : Cix1 (Ca2 c b) i < Cn1 c;  d : Ca1 c (Cix1 (Ca2 c b) i) = max (Ca2 c b) i
      --> e : Cb1 c (Cix1 (Ca2 c b) i) = min (Ca2 c b) i
      rw [← h1 _ a, d, e]; /-> ⊢ … = Cco (Cb2 c b) i * L fun x => pr (max (Ca2 c b) i) x * pr (min (Ca2 c b) i) x -/ rcases le_total (Ca2 c b) i with g|g <;> simp [g, mul_comm]
  obtain ⟨x,y,z⟩ := zok _ (k4 c hc b hb).1
  --> x : ∀ j < Czc (Ca3 c b), Czi (Ca3 c b) j < Cnp ∧ Czv (Ca3 c b) (Czi (Ca3 c b) j) = j
  --> y : ∀ i < Cnp, Czv (Ca3 c b) i < Czc (Ca3 c b) ∧ Czi (Ca3 c b) (Czv (Ca3 c b) i) = i ∨ Cco (Ca3 c b) i = 0
  --> z : ∀ j < Czc (Ca3 c b), Cpc (Czi (Ca3 c b) j) = Coc (Ca3 c b)
  rw [lin_orb hL _ (orb_t _), ch, s3, sparse x y]; csum j hj
  --> j : ℕ;  hj : j < Czc (Ca3 c b)
  --> ⊢ (Cco (Ca3 c b) (Czi (Ca3 c b) j) * L fun x => orb (Cb3 c b) x * pr (Czi (Ca3 c b) j) x) = Cco (Ca3 c b) (Czi (Ca3 c b) j) * s2 c (s1 c f) (Cix2 (Czi (Ca3 c b) j) (Cb3 c b))
  have hi := (x j hj).1; have z := z j hj; generalize Czi (Ca3 c b) j=i at hi z ⊢
  --> i : ℕ;  hi : i < Cnp;  z : Cpc i = Coc (Ca3 c b)
  --> ⊢ (Cco (Ca3 c b) i * L fun x => orb (Cb3 c b) x * pr i x) = Cco (Ca3 c b) i * s2 c (s1 c f) (Cix2 i (Cb3 c b))
  · obtain ⟨a,d,e⟩ := (k3 c hc b hb i hi).resolve_left (not_not.2 z)
    --> a : Cix2 i (Cb3 c b) < Cn2 c;  d : Ca2 c (Cix2 i (Cb3 c b)) = i
    --> e : Cb2 c (Cix2 i (Cb3 c b)) = Cb3 c b
    rw [← h2 _ a, d, e]; /-> ⊢ … = Cco (Ca3 c b) i * L fun x => pr i x * orb (Cb3 c b) x -/ simp [mul_comm]
lemma cc4 (p q) : Ccx p q<4 := by unfold Ccx xr; /-> ⊢ (Coc p + Coc q) % 2 + 2 * ((Coc p / 2 + Coc q / 2) % 2) < 4 -/ omega
lemma chain' {L} (hL : Lin L) {p q f} (hp : p<Cno) (hq : q<Cno) (h : ∀ a<Cnh (Ccx p q), L (hh (Ccx p q) a)=f a) : L (fun x => orb p x*orb q x)=ch (Ccx p q) f (Cix3 p q) := by
  obtain ⟨a,-,⟨b,c⟩|⟨b,c⟩⟩ := k5 p hp q hq <;> rw [← chain hL (cc4 _ _) h _ a, b, c]
  --> a : Cix3 p q < Cn3 (Ccx p q);  b : Ca3 (Ccx p q) (Cix3 p q) = p;  c : Cb3 (Ccx p q) (Cix3 p q) = q
  --> ⊢ (L fun x => orb p x * orb q x) = L fun x => orb q x * orb p x
  simp only [mul_comm]
def KK (x : Space) : ℝ := 1/‖x‖
lemma KKw : Weight KK := by unfold KK; /-> ⊢ Weight fun x => 1 / ‖x‖ -/ simpa using (by fun_prop : Weight fun x : Space => 1/‖x-0‖)
lemma KKf : KF KK Ckf := KF_coul
def uu0 (c a b) := ch c (fun h => ch c (fun k => Crr c h k) a) b
def uu (c a b) := if c=0 then uu0 0 a b else if c=1 then uu0 1 a b else if c=2 then uu0 2 a b else uu0 3 a b
def eri (p q r s) := if Ccx p q=Ccx r s then uu (Ccx p q) (Cix3 p q) (Cix3 r s) else 0
lemma eri_eq {p q r s} (hp : p<Cno) (hq : q<Cno) (hr : r<Cno) (hs : s<Cno) : II KK (fun x => orb r x*orb s x) (fun x => orb p x*orb q x)=eri p q r s := by
  have u (c a b) (h : c<4) : uu c a b=uu0 c a b := by interval_cases c <;> simp [uu]
  have L := linL (f:=fun x => orb p x*orb q x) KKw (by fun_prop)
  --> L : Lin fun x => II KK x fun x => orb p x * orb q x
  have km (s t n) : Ckm s t n=Ckf (Cpp s) (Cpp t) (Cpz s-Cpz t) n := by unfold Ckm Ckt; /-> ⊢ (if n ≤ Cspl s + Cspl t then if n ≤ Cspl s + Cspl t then … else 0 else Ckf (Cpp s) (Cpp t) (Cpz s - Cpz t) n) = Ckf (Cpp s) (Cpp t) (Cpz s - Cpz t) n -/ split_ifs <;> rfl
  unfold eri; split_ifs with h
  --> h : Ccx p q = Ccx r s
  --> ⊢ (II KK (fun x => orb r x * orb s x) fun x => orb p x * orb q x) = uu (Ccx p q) (Cix3 p q) (Cix3 r s)
  · rw [u _ _ _ (cc4 _ _), uu0]; nth_rw 1 [h]
    --> ⊢ … = ch (Ccx r s) (fun h => ch (Ccx p q) (fun k => Crr (Ccx p q) h k) (Cix3 p q)) (Cix3 r s)
    refine chain' L hr hs fun a _ => chain' (linR KKw (hh_r _ _)) hp hq fun b _ => (KKf _ _ _ _ _ _ (pp0 _) (pp0 _)).trans ?_
    --> a : ℕ;  x✝¹ : a < Cnh (Ccx r s);  b : ℕ;  x✝ : b < Cnh (Ccx p q)
    --> ⊢ (-1) ^ (Chl (Ccx p q) b ↑0 + Chl (Ccx p q) b ↑1 + Chl (Ccx p q) b ↑2) * RF ((fun k => Chl (Ccx r s) a ↑k) + fun k => Chl (Ccx p q) b ↑k) (Cpz (Chp (Ccx r s) a) - Cpz (Chp (Ccx p q) b)) (Ckf (Cpp (Chp (Ccx r s) a)) (Cpp (Chp (Ccx p q) b)) (Cpz (Chp (Ccx r s) a) - Cpz (Chp (Ccx p q) b))) = Crr (Ccx p q) a b
    simp only [Crr, km, h]; rfl
  --> h : ¬Ccx p q = Ccx r s  ⊢ (II KK (fun x => orb r x * orb s x) fun x => orb p x * orb q x) = 0
  · refine (chain' L hr hs fun a ha => (chain' (linR KKw (hh_r _ _)) hp hq fun b hb => (KKf _ _ _ _ _ _ (pp0 _) (pp0 _)).trans ?_).trans (ch0 _ _)).trans (ch0 _ _)
    --> a : ℕ;  ha : a < Cnh (Ccx r s);  b : ℕ;  hb : b < Cnh (Ccx p q)
    --> ⊢ (-1) ^ (Chl (Ccx p q) b ↑0 + Chl (Ccx p q) b ↑1 + Chl (Ccx p q) b ↑2) * RF ((fun k => Chl (Ccx r s) a ↑k) + fun k => Chl (Ccx p q) b ↑k) (Cpz (Chp (Ccx r s) a) - Cpz (Chp (Ccx p q) b)) (Ckf (Cpp (Chp (Ccx r s) a)) (Cpp (Chp (Ccx p q) b)) (Cpz (Chp (Ccx r s) a) - Cpz (Chp (Ccx p q) b))) = 0
    have x := hpar _ (cc4 _ _) a ha
    --> x : Chl (Ccx r s) a 0 % 2 + 2 * (Chl (Ccx r s) a 1 % 2) = Ccx r s
    have y := hpar _ (cc4 _ _) b hb
    --> y : Chl (Ccx p q) b 0 % 2 + 2 * (Chl (Ccx p q) b 1 % 2) = Ccx p q
    by_cases z : Chl (Ccx r s) a 0%2=Chl (Ccx p q) b 0%2
    --> z : Chl (Ccx r s) a 0 % 2 = Chl (Ccx p q) b 0 % 2
    · have : cz (Chl (Ccx r s) a 1+Chl (Ccx p q) b 1)=0 := coef0 _ _ (by omega)
      simp [RF, this]
    --> z : ¬Chl (Ccx r s) a 0 % 2 = Chl (Ccx p q) b 0 % 2
    · have : cz (Chl (Ccx r s) a 0+Chl (Ccx p q) b 0)=0 := coef0 _ _ (by omega)
      simp [RF, this]

end WC
end
end

-- Module Cid
section
noncomputable section
open QM Finset Numerics Real

namespace W
open W
namespace Cid
open CI
variable {n : ℕ}
def Φ : CI.Vec := CI.basis (range 13)
def ev (n : ℕ) : CI.Vec →ₗ[ℝ] ℝ := dot (13+n) Φ
def P (a : Fin n) := ann (13+a)
def Pd (a : Fin n) := cre (13+a)
def H (i : Fin 13) := cre i
def Hd (i : Fin 13) := ann i
def D {k} (a b : Fin k) : ℝ := if a=b then 1 else 0
section
variable (a b : Fin n) (i j : Fin 13) (u v : CI.Vec)
lemma r1 : P a (Pd b u)=D a b • u-Pd b (P a u) := by simp [P,Pd,ann_cre,D,Fin.val_inj]
lemma r2 : H i (Hd j u)=D i j • u-Hd j (H i u) := by simp [H,Hd,ann_cre,D,Fin.val_inj,eq_comm]
lemma r3 : P a (H i u)= -H i (P a u) := by rw [P,H,ann_cre,if_neg (by omega),zero_sub]
lemma r4 : P a (Hd i u)= -Hd i (P a u) := ann_ann ..
lemma r5 : H i (Pd a u)= -Pd a (H i u) := cre_cre ..
lemma r6 : P a Φ=0 := by simp [P,Φ,ann_basis]
lemma r7 : H i Φ=0 := by simp [H,Φ,cre_basis]
lemma a1 : dot (13+n) (Pd a u) v=dot (13+n) u (P a v) := dot_cre (by omega) ..
lemma a2 : dot (13+n) (Hd i u) v=dot (13+n) u (H i v) := by rw [dot_comm, Hd, ← dot_cre (by omega), dot_comm]; /-> ⊢ ((dot (13 + n)) u) ((cre ↑i) v) = ((dot (13 + n)) u) ((H i) v) -/ rfl
lemma a3 : dot (13+n) (P a u) v=dot (13+n) u (Pd a v) := by rw [dot_comm, ← a1, dot_comm]
lemma r8 : ev n (Pd a u)=0 := by rw [ev, ← a3, r6]; /-> ⊢ ((dot (13 + n)) 0) u = 0 -/ simp
lemma r9 : ev n (Hd i u)=0 := by rw [ev, dot_comm, a2, r7]; /-> ⊢ ((dot (13 + n)) u) 0 = 0 -/ simp
lemma r0 : ev n Φ=1 := by rw [ev, Φ, dot_basis (by simp)]; /-> ⊢ basis (range 13) (range 13) = 1 -/ simp [CI.basis]
end
macro "wick" "[" l:Lean.Parser.Tactic.simpLemma,* "]" : tactic => `(tactic| simp only [r0,r1,r2,r3,r4,r5,r6,r7,r8,r9,map_add,map_sub,map_neg,map_smul,map_sum,map_zero,smul_zero,sub_zero,zero_sub,neg_zero,add_zero,zero_add,mul_zero,neg_neg,smul_eq_mul,sum_const_zero,$l,*])
abbrev Amp (n) := Fin 13 → Fin 13 → Fin n → Fin n → ℝ
def TS (f : Amp n) := ∑ i, ∑ j, ∑ a, ∑ b, f i j a b
def Ψ (t : Amp n) : CI.Vec := Φ+∑ i, ∑ j, ∑ a, ∑ b, (t i j a b/4) • Pd a (Pd b (Hd j (Hd i Φ)))
variable {t : Amp n}
lemma e0 : ev n (Ψ t)=1 := by wick [Ψ]
lemma e1 (i) (a : Fin n) : ev n (H i (P a (Ψ t)))=0 := by wick [Ψ]
lemma e3 (a b c : Fin n) : P a (P b (P c (Ψ t)))=0 := by wick [Ψ]
lemma bra (v) : dot (13+n) (Ψ t) v=ev n v+TS fun i j a b => t i j a b/4*ev n (H i (H j (P b (P a v)))) := by
  simp only [Ψ, map_add, map_sum, map_smul, LinearMap.add_apply, LinearMap.sum_apply, LinearMap.smul_apply, a1, a2, smul_eq_mul, TS, ev]
def nr (t : Amp n) := 1+(∑ i, ∑ j, ∑ a, ∑ b, t i j a b*t i j a b)/4
def ho (t : Amp n) (i k) := (∑ j, ∑ a, ∑ b, t i j a b*t k j a b)/2
def pa (t : Amp n) (a c) := (∑ i, ∑ j, ∑ b, t i j a b*t i j c b)/2
variable (s : (∀ i j a b, t j i a b= -t i j a b) ∧ ∀ i j a b, t i j b a= -t i j a b)
include s
lemma asym {F : Amp n} (G : Amp n) (h : ∀ i j a b, F i j a b=G i j a b-G j i a b-G i j b a+G j i b a) :
    (TS fun i j a b => t i j a b/4*F i j a b)=TS fun i j a b => t i j a b*G i j a b := by
  have x (G : Amp n) : (TS fun i j a b => t i j a b*G j i a b)= -TS fun i j a b => t i j a b*G i j a b := by
    unfold TS; rw [sum_comm]; simp only [← sum_neg_distrib]; cs; cs; cs; cs; rw [s.1]; /-> x✝⁷ : Fin 13;  x✝⁶ : x✝⁷ ∈ univ;  x✝⁵ : Fin 13;  x✝⁴ : x✝⁵ ∈ univ;  x✝³ : Fin n;  x✝² : x✝³ ∈ univ;  x✝¹ : Fin n;  x✝ : x✝¹ ∈ univ  ⊢ -t x✝⁷ x✝⁵ x✝³ x✝¹ * G x✝⁷ x✝⁵ x✝³ x✝¹ = -(t x✝⁷ x✝⁵ x✝³ x✝¹ * G x✝⁷ x✝⁵ x✝³ x✝¹) -/ ring
  have y (G : Amp n) : (TS fun i j a b => t i j a b*G i j b a)= -TS fun i j a b => t i j a b*G i j a b := by
    unfold TS; simp only [← sum_neg_distrib]; cs; cs; rw [sum_comm]; cs; cs; rw [s.2]; ring
  have z := x fun i j a b => G i j b a
  --> z : (TS fun i j a b => t i j a b * G j i b a) = -TS fun i j a b => t i j a b * G i j b a
  simp only [TS, h, div_mul_eq_mul_div, ← sum_div, mul_add, mul_sub, sum_add_distrib, sum_sub_distrib] at *
  --> h : ∀ (i j : Fin 13) (a b : Fin n), True
  --> x : ∀ (G : Amp n), ∑ x, ∑ x_1, ∑ x_2, ∑ x_3, t x x_1 x_2 x_3 * G x_1 x x_2 x_3 = -∑ x, ∑ x_1, ∑ x_2, ∑ x_3, t x x_1 x_2 x_3 * G x x_1 x_2 x_3
  --> y : ∀ (G : Amp n), ∑ x, ∑ x_1, ∑ x_2, ∑ x_3, t x x_1 x_2 x_3 * G x x_1 x_3 x_2 = -∑ x, ∑ x_1, ∑ x_2, ∑ x_3, t x x_1 x_2 x_3 * G x x_1 x_2 x_3
  --> z : ∑ x, ∑ x_1, ∑ x_2, ∑ x_3, t x x_1 x_2 x_3 * G x_1 x x_3 x_2 = -∑ x, ∑ x_1, ∑ x_2, ∑ x_3, t x x_1 x_2 x_3 * G x x_1 x_3 x_2
  --> ⊢ (∑ i, ∑ i_1, ∑ i_2, ∑ i_3, t i i_1 i_2 i_3 * G i i_1 i_2 i_3) / 4 - (∑ i, ∑ i_1, ∑ i_2, ∑ i_3, t i i_1 i_2 i_3 * G i_1 i i_2 i_3) / 4 - (∑ i, ∑ i_1, ∑ i_2, ∑ i_3, t i i_1 i_2 i_3 * G i i_1 i_3 i_2) / 4 + (∑ i, ∑ i_1, ∑ i_2, ∑ i_3, t i i_1 i_2 i_3 * G i_1 i i_3 i_2) / 4 = ∑ x, ∑ x_1, ∑ x_2, ∑ x_3, t x x_1 x_2 x_3 * G x x_1 x_2 x_3
  linarith [x G, y G]
lemma e2 (k l) (c d : Fin n) : ev n (H k (H l (P d (P c (Ψ t)))))=t k l c d := by
  wick [Ψ]
  --> ⊢ ∑ x, ∑ x_1, ∑ x_2, ∑ x_3, t x x_1 x_2 x_3 / 4 * (D c x_2 * (D d x_3 * (D l x_1 * (D k x * 1) - D l x * (D k x_1 * 1))) - D c x_3 * (D d x_2 * (D l x_1 * (D k x * 1) - D l x * (D k x_1 * 1)))) = t k l c d
  refine (asym s (fun i j a b => D k i*D l j*D c a*D d b) (by intros; ring)).trans ?_
  --> ⊢ (TS fun i j a b => t i j a b * (D k i * D l j * D c a * D d b)) = t k l c d
  simp [TS, D]
lemma w0 : dot (13+n) (Ψ t) (Ψ t)=nr t := by simp only [bra, e0, e2 s, nr, TS, sum_div, div_mul_eq_mul_div]
lemma hole (k l) : dot (13+n) (Ψ t) (Hd k (H l (Ψ t)))=ho t k l := by
  rw [bra, asym s (fun i j a b => D i k*(t l j a b/2))]
  --> ⊢ ((ev n) ((Hd k) ((H l) (Ψ t))) + TS fun i j a b => t i j a b * (D i k * (t l j a b / 2))) = ho t k l
  · simp [r9, TS, D, ho, sum_div, mul_div_assoc]
  --> ⊢ ∀ (i j : Fin 13) (a b : Fin n), (ev n) ((H i) ((H j) ((P b) ((P a) ((Hd k) ((H l) (Ψ t))))))) = D i k * (t l j a b / 2) - D j k * (t l i a b / 2) - D i k * (t l j b a / 2) + D j k * (t l i b a / 2)
  intro i j a b; wick [e2 s]; simp only [s.1 l, s.2 _ _ a b]; /-> i j : Fin 13;  a b : Fin n  ⊢ D j k * -t l i a b - D i k * -t l j a b = … - D i k * (-t l j a b / 2) + D j k * (-t l i a b / 2) -/ ring
lemma w1 (k l) : dot (13+n) (Hd k (Ψ t)) (Hd l (Ψ t))=D k l*nr t-ho t l k := by wick [a2, hole s, w0 s]
lemma w2 (c d : Fin n) : dot (13+n) (P c (Ψ t)) (P d (Ψ t))=pa t c d := by
  rw [a3, bra, asym s (fun i j a b => D a c*(t i j d b/2))]
  --> ⊢ ((ev n) ((Pd c) ((P d) (Ψ t))) + TS fun i j a b => t i j a b * (D a c * (t i j d b / 2))) = pa t c d
  · simp [r8, TS, D, pa, sum_div, mul_div_assoc]
  --> ⊢ ∀ (i j : Fin 13) (a b : Fin n), (ev n) ((H i) ((H j) ((P b) ((P a) ((Pd c) ((P d) (Ψ t))))))) = D a c * (t i j d b / 2) - D a c * (t j i d b / 2) - D b c * (t i j d a / 2) + D b c * (t j i d a / 2)
  intro i j a b; wick [e2 s]; simp only [s.1 i j]; /-> i j : Fin 13;  a b : Fin n  ⊢ D a c * t i j d b - D b c * t i j d a = D a c * (t i j d b / 2) - D a c * (-t i j d b / 2) - D b c * (t i j d a / 2) + D b c * (-t i j d a / 2) -/ ring
lemma w3 (k) (c : Fin n) : dot (13+n) (Hd k (Ψ t)) (P c (Ψ t))=0 := by wick [a2, bra, e1, e3, TS]
lemma v1 (k l p q) : dot (13+n) (Hd l (Hd k (Ψ t))) (Hd q (Hd p (Ψ t)))=(∑ a, ∑ b, t p q a b*t k l a b)/2+(D k p*D l q-D k q*D l p)*nr t-D l q*ho t p k-D k p*ho t q l+D l p*ho t q k+D k q*ho t p l := by
  have : dot (13+n) (Ψ t) (Hd q (Hd p (H k (H l (Ψ t)))))=(∑ a, ∑ b, t p q a b*t k l a b)/2 := by
    rw [bra, asym s (fun i j a b => D i p*D j q*(t k l a b/2))]
    --> ⊢ ((ev n) … + TS fun i j a b => t i j a b * (D i p * D j q * (t k l a b / 2))) = …
    · simp [r9, TS, D, sum_div, mul_div_assoc]
    --> ⊢ ∀ (i j : Fin 13) (a b : Fin n), (ev n) ((H i) ((H j) ((P b) ((P a) …)))) = D i p * D j q * (t k l a b / 2) - D j p * D i q * (t k l a b / 2) - D i p * D j q * (t k l b a / 2) + D j p * D i q * (t k l b a / 2)
    intro i j a b; wick [e2 s]; simp only [s.2 _ _ a b]; /-> i j : Fin 13;  a b : Fin n  ⊢ D j q * (D i p * t k l a b) - D j p * (D i q * t k l a b) = … - D i p * D j q * (-t k l a b / 2) + D j p * D i q * (-t k l a b / 2) -/ ring
  wick [a2, this, hole s, w0 s]; /-> ⊢ D l q * (D k p * nr t - ho t p k) - (D l p * (D k q * nr t - ho t q k) - (D k q * ho t p l - (D k p * ho t q l - …))) = (∑ a, ∑ b, t p q a b * t k l a b) / 2 + … - D l q * ho t p k - D k p * ho t q l + D l p * ho t q k + D k q * ho t p l -/ ring
lemma v2 (k l p) (c : Fin n) : dot (13+n) (Hd l (Hd k (Ψ t))) (P c (Hd p (Ψ t)))=0 := by wick [a2, bra, e1, e3, TS]
lemma v3 (k l) (c d : Fin n) : dot (13+n) (Hd l (Hd k (Ψ t))) (P d (P c (Ψ t)))=t k l c d := by wick [a2, bra, e2 s, e3, TS]
lemma v4 (k l) (c d : Fin n) : dot (13+n) (P c (Hd k (Ψ t))) (P d (Hd l (Ψ t)))=D k l*pa t c d-∑ j, ∑ b, t l j c b*t k j d b := by
  have : dot (13+n) (Ψ t) (Pd c (Hd l (H k (P d (Ψ t)))))=∑ j, ∑ b, t l j c b*t k j d b := by
    rw [bra, asym s (fun i j a b => D i l*D a c*t k j d b)]
    --> ⊢ ((ev n) … + TS fun i j a b => t i j a b * (D i l * D a c * t k j d b)) = ∑ j, ∑ b, t l j c b * t k j d b
    · simp [r8, TS, D]
    --> ⊢ ∀ (i j : Fin 13) (a b : Fin n), (ev n) ((H i) ((H j) ((P b) ((P a) …)))) = D i l * D a c * t k j d b - D j l * D a c * t k i d b - D i l * D b c * t k j d a + D j l * D b c * t k i d a
    intro i j a b; wick [e2 s]; simp only [s.1 k]; /-> i j : Fin 13;  a b : Fin n  ⊢ D a c * (D j l * -t k i d b - D i l * -t k j d b) - D b c * (D j l * -t k i d a - D i l * -t k j d a) = … -/ ring
  rw [← w2 s, a3, a2, a3]; /-> ⊢ ((dot (13 + n)) (Ψ t)) ((H k) ((Pd c) ((P d) ((Hd l) (Ψ t))))) = D k l * ((dot (13 + n)) (Ψ t)) ((Pd c) ((P d) (Ψ t))) - ∑ j, ∑ b, t l j c b * t k j d b -/ wick [this]
lemma v5 (k) (c d e : Fin n) : dot (13+n) (P c (Hd k (Ψ t))) (P e (P d (Ψ t)))=0 := by rw [a3, a2]; /-> ⊢ ((dot (13 + n)) (Ψ t)) ((H k) ((Pd c) ((P e) ((P d) (Ψ t))))) = 0 -/ wick [bra, e3, TS]
lemma v6 (c d e f : Fin n) : dot (13+n) (P d (P c (Ψ t))) (P f (P e (Ψ t)))=(∑ i, ∑ j, t i j c d*t i j e f)/2 := by
  rw [a3, a3, bra, asym s (fun i j a b => D a c*D b d*(t i j e f/2))]
  --> ⊢ ((ev n) ((Pd c) ((Pd d) ((P f) ((P e) (Ψ t))))) + TS fun i j a b => t i j a b * (D a c * D b d * (t i j e f / 2))) = …
  · simp [r8, TS, D, sum_div, mul_div_assoc]
  --> ⊢ ∀ (i j : Fin 13) (a b : Fin n), (ev n) ((H i) ((H j) ((P b) ((P a) ((Pd c) ((Pd d) ((P f) ((P e) (Ψ t))))))))) = D a c * D b d * (t i j e f / 2) - D a c * D b d * (t j i e f / 2) - D b c * D a d * (t i j e f / 2) + D b c * D a d * (t j i e f / 2)
  intro i j a b; wick [e2 s]; simp only [s.1 i j]; /-> i j : Fin 13;  a b : Fin n  ⊢ D a c * (D b d * t i j e f) - D a d * (D b c * t i j e f) = D a c * D b d * (t i j e f / 2) - D a c * D b d * (-t i j e f / 2) - D b c * D a d * (t i j e f / 2) + D b c * D a d * (-t i j e f / 2) -/ ring
omit s
lemma cse {p} (h : p<13+n) : (∃ i : Fin 13, p=i) ∨ ∃ a : Fin n, p=13+a := by
  by_cases g : p<13
  --> g : p < 13
  · exact .inl ⟨⟨p,g⟩,rfl⟩
  --> g : ¬p < 13
  · exact .inr ⟨⟨p-13,by omega⟩,by simp; /-> ⊢ p = 13 + (p - 13) -/ omega⟩
lemma mem {σ : ℕ → ℕ} (h : Φ ∈ sector (13+n) σ 8 5) (z : ∀ (i j : Fin 13) (a b : Fin n), t i j a b=0 ∨ (σ (13+a)=σ i ∧ σ (13+b)=σ j) ∨ (σ (13+a)=σ j ∧ σ (13+b)=σ i)) : Ψ t ∈ sector (13+n) σ 8 5 := by
  refine add_mem h (sum_mem fun i _ => sum_mem fun j _ => sum_mem fun a _ => sum_mem fun b _ => ?_)
  --> i : Fin 13;  x✝³ : i ∈ univ;  j : Fin 13;  x✝² : j ∈ univ;  a : Fin n;  x✝¹ : a ∈ univ;  b : Fin n
  --> x✝ : b ∈ univ  ⊢ (t i j a b / 4) • (Pd a) ((Pd b) ((Hd j) ((Hd i) Φ))) ∈ sector (13 + n) σ 8 5
  have e (i : Fin 13) (u) : cre (13+b) (ann i u)= -ann i (cre (13+b) u) := by rw [ann_cre, if_neg (by omega)]; /-> ⊢ (cre (13 + ↑b)) ((ann ↑i) u) = -(0 - (cre (13 + ↑b)) ((ann ↑i) u)) -/ simp
  rcases z i j a b with z|⟨x,y⟩|⟨x,y⟩
  --> z : t i j a b = 0
  · simp [z]
  --> x : σ (13 + ↑a) = σ ↑i;  y : σ (13 + ↑b) = σ ↑j
  · refine Submodule.smul_mem _ _ ?_; simp only [Pd, Hd]; rw [ann_ann, map_neg, e, neg_neg]
    --> ⊢ (cre (13 + ↑a)) ((ann ↑i) ((cre (13 + ↑b)) ((ann ↑j) Φ))) ∈ sector (13 + n) σ 8 5
    exact excite_mem (excite_mem h (by omega) y) (by omega) x
  --> x : σ (13 + ↑a) = σ ↑j;  y : σ (13 + ↑b) = σ ↑i
  · refine Submodule.smul_mem _ _ ?_; simp only [Pd, Hd]; rw [e, map_neg]
    --> ⊢ -(cre (13 + ↑a)) ((ann ↑j) ((cre (13 + ↑b)) ((ann ↑i) Φ))) ∈ sector (13 + n) σ 8 5
    exact neg_mem (excite_mem (excite_mem h (by omega) y) (by omega) x)
end Cid

end W
end
end

-- Module Spin
section
noncomputable section
open QM Finset Numerics Real

namespace W
open W
local notation "WF" => Config 13 → ℝ
def tr (i j : Fin 13) (f : WF) : WF := fun x => f (x ∘ Equiv.swap i j)
lemma tr_t {f} (h : Test f) (i j) : Test (tr i j f) := ⟨h.smooth.comp (LinearEquiv.funCongrLeft ℝ Space (Equiv.swap i j)).toContinuousLinearEquiv.contDiff, h.compact.comp_homeomorph (LinearEquiv.funCongrLeft ℝ Space (Equiv.swap i j)).toContinuousLinearEquiv.toHomeomorph⟩
lemma coul_perm (nu) (σ : Equiv.Perm (Fin 13)) (x : Config 13) : coulomb nu (x ∘ σ)=coulomb nu x := by
  have e (x : Config 13) : ∑ i, ∑ j ∈ Iio i, 1/‖x i-x j‖=(∑ i, ∑ j, 1/‖x i-x j‖)/2 := by
    rw [eq_div_iff two_ne_zero, mul_two]; simp only [← filter_gt_eq_Iio, sum_filter]
    --> ⊢ ((∑ x_1, ∑ a, if a < x_1 then 1 / ‖x x_1 - x a‖ else 0) + ∑ x_1, ∑ a, if a < x_1 then 1 / ‖x x_1 - x a‖ else 0) = ∑ i, ∑ j, 1 / ‖x i - x j‖
    nth_rw 2 [sum_comm]; simp only [← sum_add_distrib]; refine sum_congr rfl fun i _ => sum_congr rfl fun j _ => ?_
    --> i : Fin 13;  x✝¹ : i ∈ univ;  j : Fin 13;  x✝ : j ∈ univ
    --> ⊢ ((if j < i then 1 / ‖x i - x j‖ else 0) + if i < j then 1 / ‖x j - x i‖ else 0) = 1 / ‖x i - x j‖
    rcases lt_trichotomy i j with h|h|h <;> first | simp [h, h.not_gt, norm_sub_rev] | simp [h]
  simp only [coulomb, sum_sub_distrib, e]
  --> ⊢ (∑ i, ∑ j, 1 / ‖(x ∘ ⇑σ) i - (x ∘ ⇑σ) j‖) / 2 - ∑ x_1, (List.map (fun n => n.1 / ‖(x ∘ ⇑σ) x_1 - n.2‖) nu).sum = (∑ i, ∑ j, 1 / ‖x i - x j‖) / 2 - ∑ x_1, (List.map (fun n => n.1 / ‖x x_1 - n.2‖) nu).sum
  exact congrArg₂ _ (congrArg (·/2) (Fintype.sum_equiv σ _ _ fun _ => Fintype.sum_equiv σ _ _ fun _ => rfl)) (Fintype.sum_equiv σ _ _ fun _ => rfl)
lemma form_tr (nu i j f g) : form (molecule 13 8 nu) (tr i j f) (tr i j g)=form (molecule 13 8 nu) f g := by
  symm; rw [form, ← integral_relabel (Equiv.swap i j), form]; congr 1; ext x; unfold tr
  --> x : Config 13  ⊢ (long)
  simp only [molecule, coul_perm]
  exact congrArg (·+_) (Fintype.sum_equiv (Equiv.swap i j) _ _ fun _ => by simp only [pd_relabel])
lemma trtr (i j f) : tr i j (tr i j f)=f := by ext x; /-> x : Config 13  ⊢ tr i j (tr i j f) x = f x -/ simp [tr, Function.comp_def]
lemma trc (i j) : tr i j=tr j i := by unfold tr; /-> ⊢ (fun f x => f (x ∘ ⇑(Equiv.swap i j))) = fun f x => f (x ∘ ⇑(Equiv.swap j i)) -/ rw [Equiv.swap_comm]
lemma trn (i j f) : tr i j (-f)= -tr i j f := rfl
lemma conj (a b i j f) : tr a b (tr i j f)=tr (Equiv.swap a b i) (Equiv.swap a b j) (tr a b f) := by
  ext x; simp only [tr, Equiv.swap_apply_apply]; /-> x : Config 13  ⊢ f ((x ∘ ⇑(Equiv.swap a b)) ∘ ⇑(Equiv.swap i j)) = f ((x ∘ ⇑(Equiv.swap a b * Equiv.swap i j * (Equiv.swap a b)⁻¹)) ∘ ⇑(Equiv.swap a b)) -/ simp [Function.comp_def]
def Anti (J : Finset (Fin 13)) (f : WF) := ∀ i ∈ J, ∀ j ∈ J, i≠j → tr i j f= -f
def asy (k : Fin 13) (J : Finset (Fin 13)) (f : WF) : WF := f-∑ j ∈ J, tr k j f
lemma tr_asy (a b k J f) : tr a b (asy k J f)=tr a b f-∑ j ∈ J, tr a b (tr k j f) := by ext x; /-> x : Config 13  ⊢ tr a b (asy k J f) x = (tr a b f - ∑ j ∈ J, tr a b (tr k j f)) x -/ simp [asy, tr]
lemma asy_t {f} (h : Test f) (k J) : Test (asy k J f) := by
  have := tr_t h k
  --> this : ∀ (j : Fin 13), Test (tr k j f)
  have e : asy k J f=fun x => f x-∑ j ∈ J, tr k j f x := by ext; /-> x✝ : Config 13  ⊢ asy k J f x✝ = f x✝ - ∑ j ∈ J, tr k j f x✝ -/ simp [asy]
  rw [e]; /-> ⊢ Test fun x => f x - ∑ j ∈ J, tr k j f x -/ fun_prop
lemma Anti.mono {I J f} (h : Anti J f) (s : I ⊆ J) : Anti I f := fun i hi j hj => h i (s hi) j (s hj)
lemma asy_keep {a b k J f} (h : tr a b f= -f) (ha : k≠a) (hb : k≠b) (e : a ∈ J ↔ b ∈ J) : tr a b (asy k J f)= -asy k J f := by
  rw [tr_asy]; simp only [conj a b k, h, trn, Equiv.swap_apply_of_ne_of_ne ha hb, sum_neg_distrib]
  --> ⊢ -f - -∑ x ∈ J, tr k ((Equiv.swap a b) x) f = -asy k J f
  rw [sum_equiv (t:=J) (g:=fun j => tr k j f) (Equiv.swap a b) (fun i => by rw [Equiv.swap_apply_def]; grind) (fun _ _ => rfl), asy]; /-> ⊢ -f - -∑ i ∈ J, tr k i f = -(f - ∑ j ∈ J, tr k j f) -/ abel
lemma Anti.keep {I k J f} (h : Anti I f) (d : ∀ i ∈ I, k≠i ∧ i ∉ J) : Anti I (asy k J f) := fun i hi j hj n =>
  asy_keep (h i hi j hj n) (d i hi).1 (d j hj).1 (by grind)
lemma Anti.grow {k J f} (h : Anti J f) (hk : k ∉ J) : Anti (insert k J) (asy k J f) := by
  have e (b) (hb : b ∈ J) : tr k b (asy k J f)= -asy k J f := by
    rw [tr_asy, asy, ← add_sum_erase _ _ hb, ← add_sum_erase _ _ hb, trtr, sum_congr rfl (g:=fun j => -tr k j f), sum_neg_distrib]; /-> ⊢ tr k b f - (f + -∑ x ∈ J.erase b, tr k x f) = -(f - (tr k b f + ∑ x ∈ J.erase b, tr k x f)) -/ abel
    --> ⊢ ∀ x ∈ J.erase b, tr k b (tr k x f) = -tr k x f
    intro j hj; rw [mem_erase] at hj
    --> j : Fin 13;  hj : j ≠ b ∧ j ∈ J  ⊢ tr k b (tr k j f) = -tr k j f
    rw [← trn, ← h j hj.2 b hb hj.1, conj k j j b, Equiv.swap_apply_right, Equiv.swap_apply_of_ne_of_ne (by grind) (by grind)]
  intro i hi j hj n
  --> i : Fin 13;  hi : i ∈ insert k J;  j : Fin 13;  hj : j ∈ insert k J;  n : i ≠ j
  --> ⊢ tr i j (asy k J f) = -asy k J f
  rcases mem_insert.1 hi with rfl|a <;> rcases mem_insert.1 hj with rfl|b
  --> n : j ≠ j;  hk : j ∉ J;  e : ∀ b ∈ J, tr j b (asy j J f) = -asy j J f;  hi hj : j ∈ insert j J
  --> ⊢ tr j j (asy j J f) = -asy j J f
  · exact (n rfl).elim
  --> hk : i ∉ J;  e : ∀ b ∈ J, tr i b (asy i J f) = -asy i J f;  hi : i ∈ insert i J;  hj : j ∈ insert i J
  --> b : j ∈ J  ⊢ tr i j (asy i J f) = -asy i J f
  · exact e _ b
  --> a : i ∈ J;  hk : j ∉ J;  e : ∀ b ∈ J, tr j b (asy j J f) = -asy j J f;  hi : i ∈ insert j J
  --> hj : j ∈ insert j J  ⊢ tr i j (asy j J f) = -asy j J f
  · rw [trc]; /-> ⊢ tr j i (asy j J f) = -asy j J f -/ exact e _ a
  --> a : i ∈ J;  b : j ∈ J
  · exact asy_keep (h i a j b n) (by grind) (by grind) (by grind)
structure Sym (Q : WF → WF → ℝ) : Prop extends IsForm Test Q where
  inv : ∀ i j f g, Test f → Test g → Q (tr i j f) (tr i j g)=Q f g
section
variable {Q : WF → WF → ℝ} (q : Sym Q) {f g : WF} (hf : Test f) (hg : Test g)
include q hf hg
lemma Sym.neg : Q g (-f)= -Q g f := by
  have := q.linear g hg (-2) f f hf hf
  --> this : Q g (-2 • f + f) = -2 * Q g f + Q g f
  rw [show (-2:ℝ) • f+f= -f by module] at this; /-> this : Q g (-f) = -2 * Q g f + Q g f -/ linarith
lemma Sym.exp (k J) : Q g (asy k J f)=Q g f-∑ j ∈ J, Q g (tr k j f) := by
  induction J using Finset.induction with
  --> ⊢ Q g (asy k ∅ f) = Q g f - ∑ j ∈ ∅, Q g (tr k j f)
  | empty => simp [asy]
  | insert a J h ih =>
    --> a : Fin 13;  h : a ∉ J;  ih : Q g (asy k J f) = Q g f - ∑ j ∈ J, Q g (tr k j f)
    --> ⊢ Q g (asy k (insert a J) f) = Q g f - ∑ j ∈ insert a J, Q g (tr k j f)
    rw [show asy k (insert a J) f=(-1:ℝ) • tr k a f+asy k J f by simp only [asy, sum_insert h]; module, q.linear g hg _ _ _ (tr_t hf _ _) (asy_t hf _ _), ih, sum_insert h]; /-> ⊢ -1 * Q g (tr k a f) + (Q g f - ∑ j ∈ J, Q g (tr k j f)) = Q g f - (Q g (tr k a f) + ∑ x ∈ J, Q g (tr k x f)) -/ ring
lemma Sym.proj {k J} (hk : k ∉ J) (h : Anti (insert k J) g) : Q g (asy k J f)=(J.card+1)*Q g f := by
  rw [q.exp hf hg, sum_congr rfl (g:=fun _ => -Q g f)]; simp; /-> ⊢ Q g f + ↑(#J) * Q g f = (↑(#J) + 1) * Q g f -/ ring
  --> ⊢ ∀ x ∈ J, Q g (tr k x f) = -Q g f
  intro j hj
  --> j : Fin 13;  hj : j ∈ J  ⊢ Q g (tr k j f) = -Q g f
  rw [q.symm _ _ hg (tr_t hf _ _), ← q.inv k j _ _ (tr_t hf _ _) hg, trtr, h k (by simp) j (by simp [hj]) (by grind), q.neg hg hf, q.symm _ _ hf hg]
lemma Sym.sq (t : ℝ) : Q (t • f+g) (t • f+g)=t^2*Q f f+2*t*Q g f+Q g g := by
  have d := q.closed t f g hf hg
  --> d : Test (t • f + g)
  rw [q.linear _ d _ _ _ hf hg, q.symm _ _ d hg, q.symm _ _ d hf, q.linear _ hg _ _ _ hf hg, q.linear _ hf _ _ _ hf hg, q.symm _ _ hf hg]; /-> ⊢ t * (t * Q f f + Q g f) + (t * Q g f + Q g g) = t ^ 2 * Q f f + 2 * t * Q g f + Q g g -/ ring
omit hg
lemma Sym.self {k J} (hk : k ∉ J) (h : Anti J f) : Q (asy k J f) (asy k J f)=(J.card+1)*Q f (asy k J f) := by
  rw [q.proj hf (asy_t hf _ _) hk (h.grow hk), q.symm _ _ hf (asy_t hf _ _)]
lemma Sym.bd (p : ∀ f, Test f → 0≤Q f f) {k J} (hk : k ∉ J) (h : Anti J f) : Q (asy k J f) (asy k J f)≤(J.card+1)^2*Q f f := by
  have a := asy_t hf k J
  --> a : Test (asy k J f)
  have := p _ (q.closed (-(J.card+1)) _ _ hf a)
  --> this : 0 ≤ Q (-(↑(#J) + 1) • f + asy k J f) (-(↑(#J) + 1) • f + asy k J f)
  rw [q.sq hf a, q.symm _ _ a hf] at this
  --> this : 0 ≤ (-(↑(#J) + 1)) ^ 2 * Q f f + 2 * -(↑(#J) + 1) * Q f (asy k J f) + Q (asy k J f) (asy k J f)
  linarith [q.self hf hk h]
end
lemma pauli_iff (u : ℕ) (f : WF) : Pauli u f ↔ Anti {i | i.val<u} f ∧ Anti {i | u ≤ i.val} f := by
  simp only [Pauli, Anti, mem_filter_univ, funext_iff, tr, Pi.neg_apply]
  --> ⊢ (∀ (i j : Fin 13), i ≠ j → (↑i < u ↔ ↑j < u) → ∀ (x : Fin 13 → Space), f (x ∘ ⇑(Equiv.swap i j)) = -f x) ↔ (∀ (i : Fin 13), ↑i < u → ∀ (j : Fin 13), ↑j < u → i ≠ j → ∀ (x : Config 13), f (x ∘ ⇑(Equiv.swap i j)) = -f x) ∧ ∀ (i : Fin 13), u ≤ ↑i → ∀ (j : Fin 13), u ≤ ↑j → i ≠ j → ∀ (x : Config 13), f (x ∘ ⇑(Equiv.swap i j)) = -f x
  refine ⟨fun h => ⟨fun i a j b n => h i j n (by omega), fun i a j b n => h i j n (by omega)⟩, fun h i j n e => ?_⟩
  --> h : (∀ (i : Fin 13), ↑i < u → ∀ (j : Fin 13), ↑j < u → i ≠ j → ∀ (x : Config 13), f (x ∘ ⇑(Equiv.swap i j)) = -f x) ∧ ∀ (i : Fin 13), u ≤ ↑i → ∀ (j : Fin 13), u ≤ ↑j → i ≠ j → ∀ (x : Config 13), f (x ∘ ⇑(Equiv.swap i j)) = -f x
  --> i j : Fin 13;  n : i ≠ j;  e : ↑i < u ↔ ↑j < u
  --> ⊢ ∀ (x : Fin 13 → Space), f (x ∘ ⇑(Equiv.swap i j)) = -f x
  by_cases c : i.val<u
  --> c : ↑i < u
  · exact h.1 i c j (by omega) n
  --> c : ¬↑i < u
  · exact h.2 i (by omega) j (by omega) n
lemma spin_le (nu) : (molecule 13 7 nu).groundEnergy ≤ (molecule 13 8 nu).groundEnergy := by
  have R7 := regular_molecule 13 7 nu
  --> R7 : Regular (molecule 13 7 nu)
  have R8 := regular_molecule 13 8 nu
  --> R8 : Regular (molecule 13 8 nu)
  have L7 := R7.le_groundEnergy_iff.1 le_rfl
  --> L7 : AtLeast (molecule 13 7 nu) (molecule 13 7 nu).groundEnergy
  have L8 := R8.le_groundEnergy_iff.1 le_rfl
  --> L8 : AtLeast (molecule 13 8 nu) (molecule 13 8 nu).groundEnergy
  have F := (isL2Form_form R8.weight).test
  --> F : IsL2Form Test (form (molecule 13 8 nu))
  obtain ⟨E0,L0⟩ := (Mild.regular (S:={molecule 13 8 nu with Allowed := fun _ => True}) (by simp only [molecule]; fun_prop) (fun _ => one_pos) (by
    --> ⊢ Sector (let __src := molecule 13 8 nu; { mass := __src.mass, potential := __src.potential, Allowed := fun x => True }).Allowed
    obtain ⟨f,a,_,b⟩ := R8.sector.nonzero
    --> f : Config 13 → ℝ;  a : Test f;  left✝ : (molecule 13 8 nu).Allowed f
    --> b : 0 < ∫ (x : Config 13), f x ^ 2
    exact ⟨by simpa using F.toIsSubspace, f,a,trivial,b⟩)).bounded
  --> E0 : ℝ
  --> L0 : AtLeast (let __src := molecule 13 8 nu; { mass := __src.mass, potential := __src.potential, Allowed := fun x => True }) E0
  let N (f g : WF) := ∫ x, f x*g x
  let Q (E : ℝ) (f g : WF) := form (molecule 13 8 nu) f g-E*N f g
  have sN : Sym N := ⟨⟨F.toIsSubspace, fun f g _ _ => by simp only [N, mul_comm], fun f hf => linearOn_overlap fun g hg => by fun_prop⟩, fun i j f g _ _ => integral_relabel _ (fun x => f x*g x)⟩
  have sQ (E) : Sym (Q E) := ⟨F.shift E, fun i j f g a b => by
    --> E : ℝ;  i j : Fin 13;  f g : Config 13 → ℝ;  a : Test f;  b : Test g
    --> ⊢ Q E (tr i j f) (tr i j g) = Q E f g
    simp only [Q, sN.inv i j f g a b]; /-> ⊢ form (molecule 13 8 nu) (tr i j f) (tr i j g) - E * N f g = form (molecule 13 8 nu) f g - E * N f g -/ rw [form_tr]⟩
  have N0 (f) : 0≤N f f := integral_nonneg fun _ => mul_self_nonneg _
  have Ne (f) : ∫ x, f x^2=N f f := by simp only [N, sq]
  have Qe (E f) : Q E f f=(molecule 13 8 nu).energy f-E*N f f := by simp only [Q, form_self]
  by_contra! lt
  --> lt : (molecule 13 8 nu).groundEnergy < (molecule 13 7 nu).groundEnergy  ⊢ False
  obtain ⟨E,hE⟩ : ∃ E, (molecule 13 8 nu).groundEnergy=E := ⟨_,rfl⟩
  obtain ⟨d,d0,hd⟩ := exists_pos_add_of_lt' lt
  --> d : ℝ;  d0 : 0 < d;  hd : (molecule 13 8 nu).groundEnergy + d = (molecule 13 7 nu).groundEnergy
  rw [← hd, hE] at L7; rw [hE] at L8
  --> L8 : AtLeast (molecule 13 8 nu) E;  L7 : AtLeast (molecule 13 7 nu) (E + d)
  obtain ⟨c,c0,hc⟩ : ∃ c : ℝ, 0<c ∧ E-c≤E0 := ⟨|E-E0|+1, by positivity, by linarith [le_abs_self (E-E0)]⟩
  have P0 (f) (hf : Test f) : 0≤Q (E-c) f f := by
    have : _ ≤ (molecule 13 8 nu).energy f := L0 f hf trivial
    --> this : E0 * ∫ (x : Fin 13 → Space), f x ^ 2 ≤ (molecule 13 8 nu).energy f
    rw [Ne] at this; rw [Qe]; /-> this : E0 * N f f ≤ (molecule 13 8 nu).energy f  ⊢ 0 ≤ (molecule 13 8 nu).energy f - (E - c) * N f f -/ nlinarith [N0 f]
  obtain ⟨t,t0,ht⟩ : ∃ t : ℝ, 0<t ∧ d=t*2304*c := ⟨d/(2304*c), by positivity, by field_simp⟩
  suffices E+t*d/(1+2304*t^2) ≤ (molecule 13 8 nu).groundEnergy by linarith [(by positivity : 0<t*d/(1+2304*t^2))]
  refine R8.le_groundEnergy_iff_states.2 fun f ⟨a,b,p,n⟩ => ?_
  --> f : (Fin 13 → Space) → ℝ;  x✝ : (molecule 13 8 nu).IsState f;  a : ContDiff ℝ (↑⊤) f
  --> b : HasCompactSupport f;  p : (molecule 13 8 nu).Allowed f;  n : ∫ (x : Fin 13 → Space), f x ^ 2 = 1
  --> ⊢ E + t * d / (1 + 2304 * t ^ 2) ≤ (molecule 13 8 nu).energy f
  have hf : Test f := ⟨a,b⟩
  rw [Ne] at n
  --> n : N f f = 1
  obtain ⟨u,v⟩ := (pauli_iff 8 f).1 p
  --> u : Anti {i | ↑i < 8} f;  v : Anti {i | 8 ≤ ↑i} f
  have hg := asy_t hf 7 {i | 8 ≤ i.val}
  --> hg : Test (asy 7 {i | 8 ≤ ↑i} f)
  have gu : Anti {i | i.val<7} (asy 7 {i | 8 ≤ i.val} f) := (u.mono (by decide)).keep (by decide)
  have gv : Anti {i | 7 ≤ i.val} _ := (v.grow (k:=7) (by decide)).mono (by decide)
  --> gv : Anti {i | 7 ≤ ↑i} (asy 7 {i | 8 ≤ ↑i} f)
  have hh := asy_t hg 7 {i | i.val<7}
  --> hh : Test (asy 7 {i | ↑i < 7} (asy 7 {i | 8 ≤ ↑i} f))
  have ph : Pauli 8 _ := (pauli_iff _ _).2 ⟨(gu.grow (k:=7) (by decide)).mono (by decide), (gv.mono (by decide)).keep (by decide)⟩
  --> ph : Pauli 8 (asy 7 {i | ↑i < 7} (asy 7 {i | 8 ≤ ↑i} f))
  have c5 : #{i : Fin 13 | 8 ≤ i.val}=5 := by decide
  have c7 : #{i : Fin 13 | i.val<7}=7 := by decide
  have c8 : #{i : Fin 13 | i.val<8}=8 := by decide
  have y (j) (hj : j ∈ ({i | 8 ≤ i.val} : Finset (Fin 13))) : N f (tr 7 j f)≤1/8 := by
    rw [mem_filter_univ] at hj
    --> hj : 8 ≤ ↑j
    have := N0 (asy j {i | i.val<8} f)
    --> this : 0 ≤ N (asy j {i | ↑i < 8} f) (asy j {i | ↑i < 8} f)
    rw [sN.self hf (by simpa) u, sN.exp hf hf, sum_congr rfl (g:=fun _ => N f (tr 7 j f)), sum_const, c8] at this
    --> this : 0 ≤ (↑8 + 1) * (N f f - 8 • N f (tr 7 j f))
    · norm_num at this; /-> this : 8 * N f (tr 7 j f) ≤ N f f -/ linarith
    --> this : 0 ≤ (↑(#{i | ↑i < 8}) + 1) * (N f f - ∑ j_1 with ↑j_1 < 8, N f (tr j j_1 f))
    --> ⊢ ∀ x ∈ {i | ↑i < 8}, N f (tr j x f) = N f (tr 7 j f)
    intro i hi; rw [trc]; by_cases e : i=7; /-> i : Fin 13;  hi : i ∈ {i | ↑i < 8};  e : i = 7  ⊢ N f (tr i j f) = N f (tr 7 j f) -/ rw [e]
    --> i : Fin 13;  hi : i ∈ {i | ↑i < 8};  e : ¬i = 7  ⊢ N f (tr i j f) = N f (tr 7 j f)
    have T := tr_t hf 7 j
    --> T : Test (tr 7 j f)
    have m : Test (-f) := hf.neg
    rw [← sN.inv i 7 _ _ hf (tr_t hf _ _), conj, u i hi 7 (by decide) e, Equiv.swap_apply_left, Equiv.swap_apply_of_ne_of_ne (by grind) (by grind), trn, sN.neg T m, sN.symm _ _ m T, sN.neg hf T, sN.symm _ _ hf T, neg_neg]
  have y := sum_le_sum y
  --> y : ∑ i with 8 ≤ ↑i, N f (tr 7 i f) ≤ ∑ i with 8 ≤ ↑i, 1 / 8
  have n1 := sN.self hf (k:=7) (by decide) v
  --> n1 : N (asy 7 {i | 8 ≤ ↑i} f) (asy 7 {i | 8 ≤ ↑i} f) = (↑(#{i | 8 ≤ ↑i}) + 1) * N f (asy 7 {i | 8 ≤ ↑i} f)
  rw [sN.exp hf hf] at n1
  --> n1 : … = (↑(#{i | 8 ≤ ↑i}) + 1) * (N f f - ∑ j with 8 ≤ ↑j, N f (tr 7 j f))
  have q1 := (sQ E).self hf (k:=7) (by decide) v
  --> q1 : Q E (asy 7 {i | 8 ≤ ↑i} f) (asy 7 {i | 8 ≤ ↑i} f) = (↑(#{i | 8 ≤ ↑i}) + 1) * Q E f (asy 7 {i | 8 ≤ ↑i} f)
  have q2 := (sQ E).proj hg hf (k:=7) (J:={i | i.val<7}) (by decide) (u.mono (by decide))
  --> q2 : Q E f (asy 7 {i | ↑i < 7} (asy 7 {i | 8 ≤ ↑i} f)) = (↑(#{i | ↑i < 7}) + 1) * Q E f (asy 7 {i | 8 ≤ ↑i} f)
  have b1 := (sQ _).bd hf P0 (k:=7) (by decide) v
  --> b1 : Q (E - c) (asy 7 {i | 8 ≤ ↑i} f) (asy 7 {i | 8 ≤ ↑i} f) ≤ (↑(#{i | 8 ≤ ↑i}) + 1) ^ 2 * Q (E - c) f f
  have b2 := (sQ _).bd hg P0 (k:=7) (by decide) gu
  --> b2 : Q (E - c) (asy 7 {i | ↑i < 7} (asy 7 {i | 8 ≤ ↑i} f)) (asy 7 {i | ↑i < 7} (asy 7 {i | 8 ≤ ↑i} f)) ≤ (↑(#{i | ↑i < 7}) + 1) ^ 2 * Q (E - c) (asy 7 {i | 8 ≤ ↑i} f) (asy 7 {i | 8 ≤ ↑i} f)
  have l7 : _ ≤ (molecule 13 8 nu).energy _ := L7 _ hg ((pauli_iff _ _).2 ⟨gu,gv⟩)
  --> l7 : (E + d) * ∫ (x : Fin 13 → Space), asy 7 {i | 8 ≤ ↑i} f x ^ 2 ≤ (molecule 13 8 nu).energy (asy 7 {i | 8 ≤ ↑i} f)
  have z := R8.sector.subspace.closed (-t) _ f ⟨hh,ph⟩ ⟨hf,p⟩
  --> z : Test (-t • asy 7 {i | ↑i < 7} (asy 7 {i | 8 ≤ ↑i} f) + f) ∧ (molecule 13 8 nu).Allowed (-t • asy 7 {i | ↑i < 7} (asy 7 {i | 8 ≤ ↑i} f) + f)
  have l8 := sub_nonneg.2 (L8 _ z.1 z.2)
  --> l8 : 0 ≤ (molecule 13 8 nu).energy (-t • asy 7 {i | ↑i < 7} (asy 7 {i | 8 ≤ ↑i} f) + f) - E * ∫ (x : Fin 13 → Space), (-t • asy 7 {i | ↑i < 7} (asy 7 {i | 8 ≤ ↑i} f) + f) x ^ 2
  rw [Ne, ← Qe, (sQ E).sq hh hf] at l8
  --> l8 : 0 ≤ (-t) ^ 2 * Q E (asy 7 {i | ↑i < 7} (asy 7 {i | 8 ≤ ↑i} f)) (asy 7 {i | ↑i < 7} (asy 7 {i | 8 ≤ ↑i} f)) + 2 * -t * Q E f (asy 7 {i | ↑i < 7} (asy 7 {i | 8 ≤ ↑i} f)) + Q E f f
  simp only [sum_const, c5, c7, Ne, Qe, n, nsmul_eq_mul, Nat.cast_ofNat] at y n1 q1 q2 b1 b2 l7 l8
  --> y : ∑ i with 8 ≤ ↑i, N f (tr 7 i f) ≤ 5 * (1 / 8)
  --> n1 : N (asy 7 {i | 8 ≤ ↑i} f) (asy 7 {i | 8 ≤ ↑i} f) = (5 + 1) * (1 - ∑ j with 8 ≤ ↑j, N f (tr 7 j f))
  --> q1 : (molecule 13 8 nu).energy (asy 7 {i | 8 ≤ ↑i} f) - E * N (asy 7 {i | 8 ≤ ↑i} f) (asy 7 {i | 8 ≤ ↑i} f) = (5 + 1) * Q E f (asy 7 {i | 8 ≤ ↑i} f)
  --> q2 : Q E f (asy 7 {i | ↑i < 7} (asy 7 {i | 8 ≤ ↑i} f)) = (7 + 1) * Q E f (asy 7 {i | 8 ≤ ↑i} f)
  --> b1 : (molecule 13 8 nu).energy (asy 7 {i | 8 ≤ ↑i} f) - (E - c) * N (asy 7 {i | 8 ≤ ↑i} f) (asy 7 {i | 8 ≤ ↑i} f) ≤ (5 + 1) ^ 2 * ((molecule 13 8 nu).energy f - (E - c) * 1)
  --> b2 : (molecule 13 8 nu).energy … - (E - c) * N … (asy 7 {i | ↑i < 7} (asy 7 {i | 8 ≤ ↑i} f)) ≤ (7 + 1) ^ 2 * ((molecule 13 8 nu).energy (asy 7 {i | 8 ≤ ↑i} f) - (E - c) * N (asy 7 {i | 8 ≤ ↑i} f) (asy 7 {i | 8 ≤ ↑i} f))
  --> l7 : (E + d) * N (asy 7 {i | 8 ≤ ↑i} f) (asy 7 {i | 8 ≤ ↑i} f) ≤ (molecule 13 8 nu).energy (asy 7 {i | 8 ≤ ↑i} f)
  --> l8 : 0 ≤ (-t) ^ 2 * ((molecule 13 8 nu).energy … - E * N … …) + 2 * -t * Q E f (asy 7 {i | ↑i < 7} (asy 7 {i | 8 ≤ ↑i} f)) + ((molecule 13 8 nu).energy f - E * 1)
  clear z ph hh gu gv hg
  generalize asy 7 _ f=g at *
  --> g : Config 13 → ℝ;  n1 : N g g = (5 + 1) * (1 - ∑ j with 8 ≤ ↑j, N f (tr 7 j f))
  --> q1 : (molecule 13 8 nu).energy g - E * N g g = (5 + 1) * Q E f g
  --> q2 : Q E f (asy 7 {i | ↑i < 7} g) = (7 + 1) * Q E f g
  --> b1 : (molecule 13 8 nu).energy g - (E - c) * N g g ≤ (5 + 1) ^ 2 * ((molecule 13 8 nu).energy f - (E - c) * 1)
  --> b2 : (molecule 13 8 nu).energy (asy 7 {i | ↑i < 7} g) - (E - c) * N (asy 7 {i | ↑i < 7} g) (asy 7 {i | ↑i < 7} g) ≤ (7 + 1) ^ 2 * ((molecule 13 8 nu).energy g - (E - c) * N g g)
  --> l7 : (E + d) * N g g ≤ (molecule 13 8 nu).energy g
  --> l8 : 0 ≤ (-t) ^ 2 * ((molecule 13 8 nu).energy (asy 7 {i | ↑i < 7} g) - E * N (asy 7 {i | ↑i < 7} g) (asy 7 {i | ↑i < 7} g)) + 2 * -t * Q E f (asy 7 {i | ↑i < 7} g) + …
  generalize asy 7 _ g=h at *
  --> h : Config 13 → ℝ;  q2 : Q E f h = (7 + 1) * Q E f g
  --> b2 : (molecule 13 8 nu).energy h - (E - c) * N h h ≤ (7 + 1) ^ 2 * ((molecule 13 8 nu).energy g - (E - c) * N g g)
  --> l8 : 0 ≤ (-t) ^ 2 * ((molecule 13 8 nu).energy h - E * N h h) + 2 * -t * Q E f h + …
  have k1 : d≤Q E f h := by nlinarith only [mul_le_mul_of_nonneg_left (show 1≤N g g by linarith only [y,n1]) d0.le, q1,q2,l7,d0]
  have k2 : (molecule 13 8 nu).energy h-E*N h h ≤ 2304*((molecule 13 8 nu).energy f-E+c) := by linarith only [b1,b2,mul_nonneg c0.le (N0 h)]
  rw [← le_sub_iff_add_le', div_le_iff₀ (by positivity)]; subst ht
  --> L7 : AtLeast (molecule 13 7 nu) (E + t * 2304 * c);  d0 : 0 < t * 2304 * c
  --> hd : (molecule 13 8 nu).groundEnergy + t * 2304 * c = (molecule 13 7 nu).groundEnergy
  --> l7 : (E + t * 2304 * c) * N g g ≤ (molecule 13 8 nu).energy g;  k1 : t * 2304 * c ≤ Q E f h
  --> ⊢ t * (t * 2304 * c) ≤ ((molecule 13 8 nu).energy f - E) * (1 + 2304 * t ^ 2)
  linarith only [l8, mul_le_mul_of_nonneg_left k1 t0.le, mul_le_mul_of_nonneg_left k2 (sq_nonneg t)]

end W
end
end

-- Module UpC
def UpC.Facts : Prop :=
  ((∀ «i» : ℕ, «i» < Numerics.«Cno» → ((0 : ℝ) < (Numerics.«Cgw» «i» «i»))) ∧ (∀ «p» : ℕ, «p» < ((13 : ℕ) + Numerics.«Cnv») → (((Numerics.«Cmv» «p») < Numerics.«Cno») ∧ (∀ «q» : ℕ, «q» < ((13 : ℕ) + Numerics.«Cnv») → ((«p» = «q») ∨ (((Numerics.«Csn» «p») ≠ (Numerics.«Csn» «q»)) ∨ ((Numerics.«Cmv» «p») ≠ (Numerics.«Cmv» «q»)))))))) ∧
  ((0 : ℝ) < Numerics.«Cnr») ∧
  True
section
noncomputable section
open QM Finset Numerics Real

namespace WC
open W
variable [Fact Ker.Facts]
variable [Fact EriC.Facts]
variable [Fact UpC.Facts]
theorem upk : type_of% (Fact.out : UpC.Facts).1 := (Fact.out : UpC.Facts).1
theorem nrp : type_of% (Fact.out : UpC.Facts).2.1 := (Fact.out : UpC.Facts).2.1
open CI Cid
def amp : Amp Cnv := fun i j a b => Ctt a b i j
lemma tas : (∀ i j a b, Ctt a b j i= -Ctt a b i j) ∧ ∀ i j a b, Ctt b a i j= -Ctt a b i j := by
  constructor <;> intros <;> unfold Ctt <;> split_ifs <;> first | ring1 | (exfalso; omega)
lemma ams : (∀ i j a b, amp j i a b= -amp i j a b) ∧ ∀ i j a b, amp i j b a= -amp i j a b := ⟨fun _ _ _ _ => tas.1 .., fun _ _ _ _ => tas.2 ..⟩
lemma tri (n) (f : ℕ → ℕ → ℝ) (h : ∀ i, f i i=0) : S2 n f=∑ i ∈ range n, ∑ j ∈ range i, (f j i+f i j) := by
  unfold S2; induction n with
  --> ⊢ ∑ p ∈ range 0, ∑ q ∈ range 0, f p q = ∑ i ∈ range 0, ∑ j ∈ range i, (f j i + f i j)
  | zero => simp
  --> ih : ∑ p ∈ range n, ∑ q ∈ range n, f p q = ∑ i ∈ range n, ∑ j ∈ range i, (f j i + f i j)
  --> ⊢ ∑ p ∈ range (n + 1), ∑ q ∈ range (n + 1), f p q = ∑ i ∈ range (n + 1), ∑ j ∈ range i, (f j i + f i j)
  | succ n ih => simp only [sum_range_succ, sum_add_distrib, ih, h]; /-> ⊢ ∑ x ∈ range n, ∑ x_1 ∈ range x, f x_1 x + ∑ x ∈ range n, ∑ x_1 ∈ range x, f x x_1 + ∑ q ∈ range n, f n q + (∑ x ∈ range n, f x n + 0) = ∑ x ∈ range n, ∑ x_1 ∈ range x, f x_1 x + ∑ x ∈ range n, f x n + (∑ x ∈ range n, ∑ x_1 ∈ range x, f x x_1 + ∑ q ∈ range n, f n q) -/ ring
lemma nre : Cnr=nr amp := by simp only [Cnr, nr, sum_range, amp]
lemma hoe (i k : Fin 13) : Cho i k=ho amp i k := by simp only [Cho, ho, sum_range, amp]
lemma pae (i k : Fin Cnv) : Cpa i k=pa amp i k := by simp only [Cpa, pa, sum_range, amp]
lemma dle (i k : Fin 13) : dl i k=Cid.D i k := by simp [dl, Cid.D, Fin.val_inj]
lemma nl (a) : ¬13+a<13 := by omega
lemma g1e {p q} (hp : p<13+Cnv) (hq : q<13+Cnv) : dot (13+Cnv) (ann p (Ψ amp)) (ann q (Ψ amp))=Cg1 p q := by
  rcases cse hp with ⟨p,rfl⟩|⟨p,rfl⟩ <;> rcases cse hq with ⟨q,rfl⟩|⟨q,rfl⟩ <;> simp only [Cg1, Fin.is_lt, nl, if_true, if_false, Nat.add_sub_cancel_left, nre, hoe, pae, dle]
  --> p : Fin 13;  hp : ↑p < 13 + Cnv;  q : Fin 13;  hq : ↑q < 13 + Cnv
  --> ⊢ ((dot (13 + Cnv)) ((ann ↑p) (Ψ amp))) ((ann ↑q) (Ψ amp)) = D p q * nr amp - ho amp q p
  exacts [w1 ams p q, w3 ams p q, (dot_comm _ _).trans (w3 ams q p), w2 ams p q]
def G2 (p r q s) := dot (13+Cnv) (ann r (ann p (Ψ amp))) (ann s (ann q (Ψ amp)))
lemma g2e {p r q s} (hr : r<13+Cnv) (hp : p<r) (hs : s<13+Cnv) (hq : q<s) : G2 p r q s=Cg2 p r q s := by
  have e (c d e f) : Cwvv c d e f=(∑ i ∈ range 13, ∑ j ∈ range 13, Ctt c d i j*Ctt e f i j)/2 := by
    rw [← S2, tri _ _ fun i => by rw [show Ctt c d i i=0 by linarith [tas.1 i i c d], zero_mul], Cwvv]
    --> ⊢ ∑ i ∈ range 13, ∑ j ∈ range i, Ctt c d i j * Ctt e f i j = (∑ i ∈ range 13, ∑ j ∈ range i, (Ctt c d j i * Ctt e f j i + Ctt c d i j * Ctt e f i j)) / 2
    simp only [sum_div]; csum i hi; /-> i : ℕ;  hi : i < 13  ⊢ … = ∑ i_1 ∈ range i, (Ctt c d i_1 i * Ctt e f i_1 i + Ctt c d i i_1 * Ctt e f i i_1) / 2 -/ simp only [tas.1 i _ c d, tas.1 i _ e f, neg_mul_neg, add_self_div_two]
  rcases cse (hp.trans hr) with ⟨p,rfl⟩|⟨p,rfl⟩ <;> rcases cse hr with ⟨r,rfl⟩|⟨r,rfl⟩ <;> rcases cse (hq.trans hs) with ⟨q,rfl⟩|⟨q,rfl⟩ <;> rcases cse hs with ⟨s,rfl⟩|⟨s,rfl⟩ <;> first | (exfalso; omega) | simp only [G2, Cg2, Cwoo, Cwov, e, Fin.is_lt, nl, if_true, if_false, Nat.add_sub_cancel_left, nre, hoe, pae, dle, sum_range]
  --> p r : Fin 13;  hr : ↑r < 13 + Cnv;  hp : ↑p < ↑r;  q s : Fin 13;  hs : ↑s < 13 + Cnv;  hq : ↑q < ↑s
  --> ⊢ ((dot (13 + Cnv)) ((ann ↑r) ((ann ↑p) (Ψ amp)))) ((ann ↑s) ((ann ↑q) (Ψ amp))) = (∑ i, ∑ i_1, Ctt ↑i ↑i_1 ↑q ↑s * Ctt ↑i ↑i_1 ↑p ↑r) / 2 + (D p q * D r s - D p s * D r q) * nr amp - D r s * ho amp q p - D p q * ho amp s r + D r q * ho amp s p + D p s * ho amp q r
  exacts [v1 ams p r q s, v2 ams p r q s, v3 ams p r q s, (dot_comm _ _).trans (v2 ams q s p r), v4 ams p q r s, v5 ams p r q s, (dot_comm _ _).trans (v3 ams q s p r), (dot_comm _ _).trans (v5 ams q s p r), v6 ams p r q s]
def gs (p q r s) := if Csn p=Csn q ∧ Csn r=Csn s then eri (Cmv r) (Cmv s) (Cmv p) (Cmv q) else 0
lemma e2d : Ce2 0=∑ r ∈ range (13+Cnv), ∑ p ∈ range r, ∑ s ∈ range (13+Cnv), ∑ q ∈ range s, if Ccx (Cmv p) (Cmv r)=Ccx (Cmv q) (Cmv s) ∧ Csn p+Csn r=Csn q+Csn s then (gs p q r s-gs r q p s-gs p s r q+gs r s p q)*Cg2 p r q s else 0 := rfl
lemma e2e : S4 (13+Cnv) (fun p q r s => gs p q r s*G2 p r q s)=Ce2 0 := by
  have a (p r q s) : G2 r p q s= -G2 p r q s := by rw [G2, ann_ann]; /-> ⊢ ((dot (13 + Cnv)) (-(ann r) ((ann p) (Ψ amp)))) ((ann s) ((ann q) (Ψ amp))) = -G2 p r q s -/ simp [G2]
  have b (p r q s) : G2 p r s q= -G2 p r q s := by rw [G2, ann_ann q]; /-> ⊢ ((dot (13 + Cnv)) ((ann r) ((ann p) (Ψ amp)))) (-(ann s) ((ann q) (Ψ amp))) = -G2 p r q s -/ simp [G2]
  have a0 (p q s) : G2 p p q s=0 := by linarith [a p p q s]
  have b0 (p q s) : G2 p q s s=0 := by linarith [b p q s s]
  rw [sw2, S4, tri _ _ (by simp [a0, S2]), e2d]; csum r hr; csum p hp
  --> r : ℕ;  hr : r < 13 + Cnv;  p : ℕ;  hp : p < r
  --> ⊢ ((S2 (13 + Cnv) fun r_1 s => gs p r_1 r s * G2 p r r_1 s) + S2 (13 + Cnv) fun r_1 s => gs r r_1 p s * G2 r p r_1 s) = ∑ s ∈ range (13 + Cnv), ∑ q ∈ range s, if Ccx (Cmv p) (Cmv r) = Ccx (Cmv q) (Cmv s) ∧ Csn p + Csn r = Csn q + Csn s then (gs p q r s - gs r q p s - gs p s r q + gs r s p q) * Cg2 p r q s else 0
  rw [S2a, tri _ _ (by simp [b0])]; csum s hs; csum q hq
  --> s : ℕ;  hs : s < 13 + Cnv;  q : ℕ;  hq : q < s
  --> ⊢ gs p q r s * G2 p r q s + gs r q p s * G2 r p q s + (gs p s r q * G2 p r s q + gs r s p q * G2 r p s q) = …
  split_ifs with h
  --> h : Ccx (Cmv p) (Cmv r) = Ccx (Cmv q) (Cmv s) ∧ Csn p + Csn r = Csn q + Csn s
  --> ⊢ gs p q r s * G2 p r q s + gs r q p s * G2 r p q s + (gs p s r q * G2 p r s q + gs r s p q * G2 r p s q) = (gs p q r s - gs r q p s - gs p s r q + gs r s p q) * Cg2 p r q s
  · rw [a p r, a p r, b p r q s, g2e hr hp hs hq]; /-> ⊢ gs p q r s * Cg2 p r q s + gs r q p s * -Cg2 p r q s + (gs p s r q * -Cg2 p r q s + gs r s p q * - -Cg2 p r q s) = … -/ ring
  --> h : ¬(Ccx (Cmv p) (Cmv r) = Ccx (Cmv q) (Cmv s) ∧ Csn p + Csn r = Csn q + Csn s)
  --> ⊢ gs p q r s * G2 p r q s + gs r q p s * G2 r p q s + (gs p s r q * G2 p r s q + gs r s p q * G2 r p s q) = 0
  have z (p q r s) (h : ¬(Ccx (Cmv p) (Cmv r)=Ccx (Cmv q) (Cmv s) ∧ Csn p+Csn r=Csn q+Csn s)) : gs p q r s=0 := by
    unfold gs; split_ifs; exact if_neg fun e => h ⟨xr_s e.symm, by omega⟩; /-> h✝ : ¬(Csn p = Csn q ∧ Csn r = Csn s)  ⊢ 0 = 0 -/ rfl
  have c (p q) : Ccx p q=Ccx q p := xr_c _ _
  have c1 := c (Cmv p) (Cmv r)
  --> c1 : Ccx (Cmv p) (Cmv r) = Ccx (Cmv r) (Cmv p)
  have c2 := c (Cmv q) (Cmv s)
  --> c2 : Ccx (Cmv q) (Cmv s) = Ccx (Cmv s) (Cmv q)
  simp (disch := omega) [z]
lemma orbs : Orbitals Cno orb := orbitals_of_gramSchmidt (M:=Cnp) (b:=pr) (U:=Cco) (fun _ _ => pr_t _) Cov Cco0 Cgw (fun _ _ _ _ => ov_eq _ _) (fun j _ i _ => by rw [Cgw]; rfl) (fun i p => by rw [Cco]) upk.1
lemma hhe (p q) : form₁ (fun y => -(nuclei.map fun n => n.1/‖y-n.2‖).sum) (orb p) (orb q)=Chh p q := by
  have e (y : Space) : -(nuclei.map fun n => n.1/‖y-n.2‖).sum=∑ k ∈ range 3, -Czn k*(1/‖y-ax (zp k)‖) := by
    rw [show nuclei=[(Czn 0,ax (zp 0)),(Czn 1,ax (zp 1)),(Czn 2,ax (zp 2))] from rfl]; simp [sum_range_succ]; /-> ⊢ -(Czn 2 / ‖y - ax (zp 2)‖) + -(Czn 1 / ‖y - ax (zp 1)‖) + -(Czn 0 / ‖y - ax (zp 0)‖) = -(Czn 2 * ‖y - ax (zp 2)‖⁻¹) + (-(Czn 1 * ‖y - ax (zp 1)‖⁻¹) + -(Czn 0 * ‖y - ax (zp 0)‖⁻¹)) -/ ring
  simp only [e]; unfold orb
  --> ⊢ (form₁ (fun y => ∑ k ∈ range 3, -Czn k * (1 / ‖y - ax (zp k)‖)) (fun x => ∑ i ∈ range Cnp, Cco p i * pr i x) fun x => ∑ i ∈ range Cnp, Cco q i * pr i x) = Chh p q
  rw [form₁_sum_sum (by fun_prop) _ _ _ _ (fun _ _ => pr_t _) (fun _ _ => pr_t _), Chh]; csum i hi; csum j hj; congr 2
  --> i : ℕ;  hi : i < Cnp;  j : ℕ;  hj : j < Cnp
  --> ⊢ form₁ (fun y => ∑ k ∈ range 3, -Czn k * (1 / ‖y - ax (zp k)‖)) (pr i) (pr j) = Chp1 i j
  have h := add_pos (sa0 (Csh i)) (sa0 (Csh j))
  --> h : 0 < Csa (Csh i) + Csa (Csh j)
  rw [form₁_eq (by fun_prop) (pr_t _) (pr_t _), Chp1]; congr 1
  --> ⊢ ∑ k, (∫ (x : Space), pd (unit k) (pr i) x * pd (unit k) (pr j) x) / 2 = ∑ k ∈ range 3, (∏ l ∈ range 3, if l = k then qm_slopes (Csa (Csh i)) (Csx (Csh i) l) (Cpl i l) (Csa (Csh j)) (Csx (Csh j) l) (Cpl j l) else qm_overlap (Csa (Csh i)) (Csx (Csh i) l) (Cpl i l) (Csa (Csh j)) (Csx (Csh j) l) (Cpl j l)) / 2
  · simp only [pr, gto_slopes h, sum_range, prod_range, axk, Fin.val_inj]
  --> ⊢ ∫ (x : Space), (∑ k ∈ range 3, -Czn k * (1 / ‖x - ax (zp k)‖)) * (pr i x * pr j x) = ∑ k ∈ range 3, -Czn k * Cvn i j (zp k)
  simp only [sum_mul, mul_assoc]; isplit; cs; congr 1
  --> x✝ : x✝¹ ∈ range 3  ⊢ ∫ (a : Space), 1 / ‖a - ax (zp x✝¹)‖ * (pr i a * pr j a) = Cvn i j (zp x✝¹)
  rw [pr, pr, gto_coulomb h]; simp only [hermiteCoulomb_eq]; rfl
lemma upper : (molecule 13 7 nuclei).groundEnergy ≤ Cup := by
  have hb : CI.SpinOrbitals (13+Cnv) Csn fun p => orb (Cmv p) := ⟨fun _ _ => orb_t _, fun p hp q hq h => by
    --> p : ℕ;  hp : p < 13 + Cnv;  q : ℕ;  hq : q < 13 + Cnv;  h : Csn p = Csn q
    --> ⊢ ∫ (y : Space), orb (Cmv p) y * orb (Cmv q) y = if p = q then 1 else 0
    rw [orbs.overlap _ (upk.2 p hp).1 _ (upk.2 q hq).1]
    --> ⊢ (if Cmv p = Cmv q then 1 else 0) = if p = q then 1 else 0
    rcases (upk.2 p hp).2 q hq with a|a|a
    --> a : p = q
    · simp [a]
    --> a : Csn p ≠ Csn q
    · exact (a h).elim
    --> a : Cmv p ≠ Cmv q
    · rw [if_neg a, if_neg fun e => a (by rw [e])]⟩
  have m : Ψ amp ∈ sector (13+Cnv) Csn 8 5 := Cid.mem (basis_mem ⟨by simp, by simp, by rw [card_filter]; rfl, by rw [card_filter]; rfl⟩) fun i j a b => or_iff_not_imp_right.2 fun h => if_neg h
  have n : ∫ x, wave 13 8 (13+Cnv) Csn (fun p => orb (Cmv p)) (Ψ amp) x^2=Cnr := by simp only [sq]; /-> ⊢ ∫ (x : Config 13), … * wave 13 8 (13 + Cnv) Csn (fun p => orb (Cmv p)) (Ψ amp) x = Cnr -/ rw [overlap_wave hb rfl m m, w0 ams, nre]
  refine (spin_le _).trans ((regular_molecule _ _ _).groundEnergy_le ((smoothable_pauli 8).admits (trial_wave (v:=Ψ amp) hb) pauli_wave) (by rw [n]; exact nrp) (le_of_eq ?_))
  --> ⊢ (molecule 13 8 nuclei).energy (wave 13 8 (13 + Cnv) Csn (fun p => orb (Cmv p)) (Ψ amp)) = Cup * ∫ (x : Config 13), wave 13 8 (13 + Cnv) Csn (fun p => orb (Cmv p)) (Ψ amp) x ^ 2
  rw [n, ← form_self, element_wave (elements_molecule _ _ _) hb rfl m m, Cup, div_mul_cancel₀ _ nrp.ne', element, w0 ams, ← nre, ← e2e]
  refine congrArg₂ _ (congrArg₂ _ (congrArg (· * Cnr) ?_) ?_) (congrArg (·/2) (S4c fun p hp q hq r hr s hs => ?_))
  --> ⊢ nuclearRepulsion nuclei = Czn 0 * Czn 1 / 2.753 + Czn 0 * Czn 2 / 3.525 + Czn 1 * Czn 2 / 6.278
  · change nuclearRepulsion [(Czn 0,ax 0.031),(Czn 1,ax (-2.722)),(Czn 2,ax 3.556)]=_
    --> ⊢ nuclearRepulsion [(Czn 0, ax 31e-3), (Czn 1, ax (-2.722)), (Czn 2, ax 3.556)] = …
    simp only [nuclearRepulsion, List.map, List.sum_cons, List.sum_nil, axd]; /-> ⊢ Czn 0 * Czn 1 / |31e-3 - -2.722| + (Czn 0 * Czn 2 / |31e-3 - 3.556| + 0) + (Czn 1 * Czn 2 / |-2.722 - 3.556| + 0 + (0 + 0)) = … -/ norm_num
  --> ⊢ ∑ p ∈ range (13 + Cnv), ∑ q ∈ range (13 + Cnv), (if Csn p = Csn q then form₁ (fun y => -(List.map (fun n => n.1 / ‖y - n.2‖) nuclei).sum) (orb (Cmv p)) (orb (Cmv q)) else 0) * ((dot (13 + Cnv)) ((ann p) (Ψ amp))) ((ann q) (Ψ amp)) = ∑ p ∈ range (13 + Cnv), ∑ q ∈ range (13 + Cnv), (if Csn p = Csn q then Chh (Cmv p) (Cmv q) else 0) * Cg1 p q
  · csum p hp; csum q hq; /-> p : ℕ;  hp : p < 13 + Cnv;  q : ℕ;  hq : q < 13 + Cnv  ⊢ (if Csn p = Csn q then form₁ (fun y => -(List.map (fun n => n.1 / ‖y - n.2‖) nuclei).sum) (orb (Cmv p)) (orb (Cmv q)) else 0) * ((dot (13 + Cnv)) ((ann p) (Ψ amp))) ((ann q) (Ψ amp)) = (if Csn p = Csn q then Chh (Cmv p) (Cmv q) else 0) * Cg1 p q -/ rw [hhe, g1e hp hq]
  --> p : ℕ;  hp : p < 13 + Cnv;  q : ℕ;  hq : q < 13 + Cnv;  r : ℕ;  hr : r < 13 + Cnv;  s : ℕ
  --> hs : s < 13 + Cnv
  --> ⊢ (if Csn p = Csn q ∧ Csn r = Csn s then ∫ (y : Space) (z : Space), (orb (Cmv p) * orb (Cmv q)) y * (orb (Cmv r) * orb (Cmv s)) z / ‖y - z‖ else 0) * ((dot (13 + Cnv)) ((ann r) ((ann p) (Ψ amp)))) ((ann s) ((ann q) (Ψ amp))) = gs p q r s * G2 p r q s
  · rw [gs, ← eri_eq (upk.2 r hr).1 (upk.2 s hs).1 (upk.2 p hp).1 (upk.2 q hq).1]; /-> ⊢ … = (if Csn p = Csn q ∧ Csn r = Csn s then II KK (fun x => orb (Cmv p) x * orb (Cmv q) x) fun x => orb (Cmv r) x * orb (Cmv s) x else 0) * G2 p r q s -/ simp only [II, KK, mul_one_div, Pi.mul_apply, G2]

end WC
end
end

-- Module EriD
def EriD.Facts : Prop :=
  (∀ «p» : ℕ, «p» < Numerics.«Dno» → (∀ «i» : ℕ, «i» < Numerics.«Dnp» → (((Numerics.«Dpc» «i») = (Numerics.«Doc» «p»)) ∨ ((Numerics.«Dco» «p» «i») = (0 : ℝ))))) ∧
  (∀ «p» : ℕ, «p» < Numerics.«Dno» → ((∀ «j» : ℕ, «j» < (Numerics.«Dzc» «p») → (((Numerics.«Dzi» «p» «j») < … (the rest restates the numerics in Lean)
section
noncomputable section
open QM Finset Numerics Real

namespace WD
open W
variable [Fact Ker.Facts]
variable [Fact EriD.Facts]
theorem cz0 : type_of% (Fact.out : EriD.Facts).1 := (Fact.out : EriD.Facts).1
theorem zok : type_of% (Fact.out : EriD.Facts).2.1 := (Fact.out : EriD.Facts).2.1
theorem hpar : type_of% (Fact.out : EriD.Facts).2.2.1 := (Fact.out : EriD.Facts).2.2.1
theorem k1 : type_of% (Fact.out : EriD.Facts).2.2.2.1 := (Fact.out : EriD.Facts).2.2.2.1
theorem k2 : type_of% (Fact.out : EriD.Facts).2.2.2.2.1 := (Fact.out : EriD.Facts).2.2.2.2.1
theorem k3 : type_of% (Fact.out : EriD.Facts).2.2.2.2.2.1 := (Fact.out : EriD.Facts).2.2.2.2.2.1
theorem k4 : type_of% (Fact.out : EriD.Facts).2.2.2.2.2.2.1 := (Fact.out : EriD.Facts).2.2.2.2.2.2.1
theorem k5 : type_of% (Fact.out : EriD.Facts).2.2.2.2.2.2.2.1 := (Fact.out : EriD.Facts).2.2.2.2.2.2.2.1
lemma sa0 (s) : 0<Dsa s := lt_max_of_lt_right (by norm_num)
lemma pp0 (s) : 0<Dpp s := add_pos (sa0 _) (sa0 _)
def pr (i) := gto (Dsa (Dsh i)) (ax (Dsz (Dsh i))) fun k => Dpl i k
@[fun_prop] lemma pr_t (i) : Trial (pr i) := by have := sa0 (Dsh i); unfold pr; /-> this : 0 < Dsa (Dsh i)  ⊢ Trial (gto (Dsa (Dsh i)) (ax (Dsz (Dsh i))) fun k => Dpl i ↑k) -/ fun_prop (disch := assumption)
def orb (p : ℕ) (x : Space) := ∑ i ∈ range Dnp, Dco p i*pr i x
@[fun_prop] lemma orb_t (i) : Trial (orb i) := by unfold orb; fun_prop
def hf (s l) (x : Space) := hermiteGauss (Dpp s) l (ax (Dpz s)-x)
@[fun_prop] lemma hf_t (s l) : Trial (hf s l) := by have := pp0 s; unfold hf; fun_prop (disch := assumption)
def hh (c a) := hf (Dhp c a) fun k => Dhl c a k
lemma hh_r (c a) : Rapid (hh c a) := (hf_t _ _).rapid
lemma axk (s) (k : Fin 3) : ax (Dsz s) k=Dsx s k := by fin_cases k <;> rfl
lemma ov_eq (i j) : ∫ x, pr i x*pr j x=Dov i j := by
  rw [pr, pr, gto_overlap (add_pos (sa0 _) (sa0 _)), Dov, prod_range]; /-> ⊢ ∏ k, qm_overlap (Dsa (Dsh i)) ((ax (Dsz (Dsh i))).ofLp k) (Dpl i ↑k) (Dsa (Dsh j)) ((ax (Dsz (Dsh j))).ofLp k) (Dpl j ↑k) = ∏ i_1, qm_overlap (Dsa (Dsh i)) (Dsx (Dsh i) ↑i_1) (Dpl i ↑i_1) (Dsa (Dsh j)) (Dsx (Dsh j) ↑i_1) (Dpl j ↑i_1) -/ simp only [axk]
def s1 (c) (f : ℕ → ℝ) (b) := ∑ t ∈ range (Ddg c b 0+1), if Dex c b 0 t=0 then 0 else Dex c b 0 t*∑ u ∈ range (Ddg c b 1+1), if Dex c b 1 u=0 then 0 else Dex c b 1 u*∑ v ∈ range (Ddg c b 2+1), Dex c b 2 v*f (Dhix (Dsp c b) t u v)
def s2 (c) (f : ℕ → ℝ) (b) := ∑ j ∈ range (Dzc (Db2 c b)), Dco (Db2 c b) (Dzi (Db2 c b) j)*f (Dix1 (Da2 c b) (Dzi (Db2 c b) j))
def s3 (c) (f : ℕ → ℝ) (b) := ∑ j ∈ range (Dzc (Da3 c b)), Dco (Da3 c b) (Dzi (Da3 c b) j)*f (Dix2 (Dzi (Da3 c b) j) (Db3 c b))
lemma sparse {n m} {I V : ℕ → ℕ} {c : ℕ → ℝ} (a : ∀ j < m, I j<n ∧ V (I j)=j) (b : ∀ i<n, (V i < m ∧ I (V i)=i) ∨ c i=0) (f : ℕ → ℝ) : ∑ i ∈ range n, c i*f i=∑ j ∈ range m, c (I j)*f (I j) := …  -- left out, as it's much like another proof
def ch (c f) := s3 c (s2 c (s1 c f))
lemma ch0 (c b) : ch c (fun _ => 0) b=0 := by simp [ch,s1,s2,s3]
lemma lin_orb {L} (hL : Lin L) (p) {g} (hg : Trial g) : L (fun x => g x*orb p x)=∑ i ∈ range Dnp, Dco p i*L fun x => g x*pr i x := by
  rw [← hL _ _ _ (by fun_prop)]; /-> ⊢ (L fun x => g x * orb p x) = L fun x => ∑ i ∈ range Dnp, Dco p i * (g x * pr i x) -/ simp only [orb, mul_sum, mul_left_comm]
lemma chain {L} (hL : Lin L) {c f} (hc : c<4) (h : ∀ a<Dnh c, L (hh c a)=f a) (b) (hb : b<Dn3 c) : L (fun x => orb (Db3 c b) x*orb (Da3 c b) x)=ch c f b := by
  have h1 (b) (hb : b<Dn1 c) : L (fun x => pr (Da1 c b) x*pr (Db1 c b) x)=s1 c f b := by
    obtain ⟨e0,e1,k⟩ := k1 c hc b hb
    --> e0 : Dps (Dsp c b) 0 = Dsh (Da1 c b);  e1 : Dps (Dsp c b) 1 = Dsh (Db1 c b)
    --> k : ∀ t < Ddg c b 0 + 1, ∀ u < Ddg c b 1 + 1, ∀ v < Ddg c b 2 + 1, Dex c b 0 t = 0 ∨ Dex c b 1 u = 0 ∨ Dhix (Dsp c b) t u v < Dnh c ∧ Dhp c (Dhix (Dsp c b) t u v) = Dsp c b ∧ Dhl c (Dhix (Dsp c b) t u v) 0 = t ∧ Dhl c (Dhix (Dsp c b) t u v) 1 = u ∧ Dhl c (Dhix (Dsp c b) t u v) 2 = v
    have pc : productCentre (Dsa (Dsh (Da1 c b))) (ax (Dsz (Dsh (Da1 c b)))) (Dsa (Dsh (Db1 c b))) (ax (Dsz (Dsh (Db1 c b))))=ax (Dpz (Dsp c b)) := by
      ext k; /-> k : Fin 3  ⊢ (productCentre (Dsa (Dsh (Da1 c b))) (ax (Dsz (Dsh (Da1 c b)))) (Dsa (Dsh (Db1 c b))) (ax (Dsz (Dsh (Db1 c b))))).ofLp k = (ax (Dpz (Dsp c b))).ofLp k -/ fin_cases k <;> simp [productCentre, Dpz, Dpp, e0, e1]
    have this (x : Space) : pr (Da1 c b) x*pr (Db1 c b) x=∑ t ∈ range (Ddg c b 0+1), Dex c b 0 t*∑ u ∈ range (Ddg c b 1+1), Dex c b 1 u*∑ v ∈ range (Ddg c b 2+1), Dex c b 2 v*hf (Dsp c b) ![t,u,v] x := by
      rw [pr, pr, gto_mul (add_pos (sa0 _) (sa0 _)), pc]; simp only [hf, Dpp, e0, e1]; rfl
    simp only [this]
    --> ⊢ (L fun x => ∑ t ∈ range (Ddg c b 0 + 1), Dex c b 0 t * ∑ u ∈ range (Ddg c b 1 + 1), Dex c b 1 u * ∑ v ∈ range (Ddg c b 2 + 1), Dex c b 2 v * hf (Dsp c b) ![t, u, v] x) = s1 c f b
    rw [hL _ _ _ (by fun_prop), s1]; csum t ht; split_ifs with z; /-> t : ℕ;  ht : t < Ddg c b 0 + 1;  z : Dex c b 0 t = 0  ⊢ (Dex c b 0 t * L fun x => …) = 0 -/ simp [z]
    --> t : ℕ;  ht : t < Ddg c b 0 + 1;  z : ¬Dex c b 0 t = 0
    --> ⊢ (Dex c b 0 t * L fun x => …) = Dex c b 0 t * ∑ u ∈ range (Ddg c b 1 + 1), if Dex c b 1 u = 0 then 0 else Dex c b 1 u * ∑ v ∈ range (Ddg c b 2 + 1), Dex c b 2 v * f (Dhix (Dsp c b) t u v)
    rw [hL _ _ _ (by fun_prop)]; congr 1; csum u hu; split_ifs with z'; /-> u : ℕ;  hu : u < Ddg c b 1 + 1;  z' : Dex c b 1 u = 0  ⊢ (Dex c b 1 u * L fun x => ∑ v ∈ range (Ddg c b 2 + 1), Dex c b 2 v * hf (Dsp c b) ![t, u, v] x) = 0 -/ simp [z']
    --> u : ℕ;  hu : u < Ddg c b 1 + 1;  z' : ¬Dex c b 1 u = 0  ⊢ (Dex c b 1 u * L fun x => …) = …
    rw [hL _ _ _ (by fun_prop)]; congr 1; csum v hv
    --> v : ℕ;  hv : v < Ddg c b 2 + 1
    --> ⊢ Dex c b 2 v * L (hf (Dsp c b) ![t, u, v]) = Dex c b 2 v * f (Dhix (Dsp c b) t u v)
    obtain ⟨a,b,c,d,e⟩ := ((k t ht u hu v hv).resolve_left z).resolve_left z'
    --> hc : c✝ < 4;  h : ∀ a < Dnh c✝, L (hh c✝ a) = f a;  hb✝ : b✝¹ < Dn3 c✝;  hb : b✝ < Dn1 c✝
    --> e0 : Dps (Dsp c✝ b✝) 0 = Dsh (Da1 c✝ b✝);  e1 : Dps (Dsp c✝ b✝) 1 = Dsh (Db1 c✝ b✝)
    --> k : ∀ t < Ddg c✝ b✝ 0 + 1, ∀ u < Ddg c✝ b✝ 1 + 1, ∀ v < Ddg c✝ b✝ 2 + 1, Dex c✝ b✝ 0 t = 0 ∨ Dex c✝ b✝ 1 u = 0 ∨ Dhix (Dsp c✝ b✝) t u v < Dnh c✝ ∧ Dhp c✝ (Dhix (Dsp c✝ b✝) t u v) = Dsp c✝ b✝ ∧ Dhl c✝ (Dhix (Dsp c✝ b✝) t u v) 0 = t ∧ Dhl c✝ (Dhix (Dsp c✝ b✝) t u v) 1 = u ∧ Dhl c✝ (Dhix (Dsp c✝ b✝) t u v) 2 = v
    --> pc : productCentre (Dsa (Dsh (Da1 c✝ b✝))) (ax (Dsz (Dsh (Da1 c✝ b✝)))) (Dsa (Dsh (Db1 c✝ b✝))) (ax (Dsz (Dsh (Db1 c✝ b✝)))) = ax (Dpz (Dsp c✝ b✝))
    --> this : ∀ (x : Space), pr (Da1 c✝ b✝) x * pr (Db1 c✝ b✝) x = ∑ t ∈ range (Ddg c✝ b✝ 0 + 1), Dex c✝ b✝ 0 t * ∑ u ∈ range (Ddg c✝ b✝ 1 + 1), Dex c✝ b✝ 1 u * ∑ v ∈ range (Ddg c✝ b✝ 2 + 1), Dex c✝ b✝ 2 v * hf (Dsp c✝ b✝) ![t, u, v] x
    --> ht : t < Ddg c✝ b✝ 0 + 1;  z : ¬Dex c✝ b✝ 0 t = 0;  hu : u < Ddg c✝ b✝ 1 + 1;  z' : ¬Dex c✝ b✝ 1 u = 0
    --> hv : v < Ddg c✝ b✝ 2 + 1;  a : Dhix (Dsp c✝ b✝) t u v < Dnh c✝
    --> b : Dhp c✝ (Dhix (Dsp c✝ b✝) t u v) = Dsp c✝ b✝;  c : Dhl c✝ (Dhix (Dsp c✝ b✝) t u v) 0 = t
    --> d : Dhl c✝ (Dhix (Dsp c✝ b✝) t u v) 1 = u;  e : Dhl c✝ (Dhix (Dsp c✝ b✝) t u v) 2 = v
    --> ⊢ Dex c✝ b✝ 2 v * L (hf (Dsp c✝ b✝) ![t, u, v]) = Dex c✝ b✝ 2 v * f (Dhix (Dsp c✝ b✝) t u v)
    rw [← h _ a, hh, b]; congr 3; ext k; /-> k : Fin (Nat.succ 2)  ⊢ ![t, u, v] k = Dhl c✝ (Dhix (Dsp c✝ b✝) t u v) ↑k -/ fin_cases k <;> simp [c,d,e]
  have h2 (b) (hb : b<Dn2 c) : L (fun x => pr (Da2 c b) x*orb (Db2 c b) x)=s2 c (s1 c f) b := by
    obtain ⟨x,y,z⟩ := zok _ (k2 c hc b hb).1
    --> x : ∀ j < Dzc (Db2 c b), Dzi (Db2 c b) j < Dnp ∧ Dzv (Db2 c b) (Dzi (Db2 c b) j) = j
    --> y : ∀ i < Dnp, Dzv (Db2 c b) i < Dzc (Db2 c b) ∧ Dzi (Db2 c b) (Dzv (Db2 c b) i) = i ∨ Dco (Db2 c b) i = 0
    --> z : ∀ j < Dzc (Db2 c b), Dpc (Dzi (Db2 c b) j) = Doc (Db2 c b)
    rw [lin_orb hL _ (pr_t _), s2, sparse x y]; csum j hj
    --> j : ℕ;  hj : j < Dzc (Db2 c b)
    --> ⊢ (Dco (Db2 c b) (Dzi (Db2 c b) j) * L fun x => pr (Da2 c b) x * pr (Dzi (Db2 c b) j) x) = Dco (Db2 c b) (Dzi (Db2 c b) j) * s1 c f (Dix1 (Da2 c b) (Dzi (Db2 c b) j))
    have hi := (x j hj).1; have z := z j hj; generalize Dzi (Db2 c b) j=i at hi z ⊢
    --> i : ℕ;  hi : i < Dnp;  z : Dpc i = Doc (Db2 c b)
    --> ⊢ (Dco (Db2 c b) i * L fun x => pr (Da2 c b) x * pr i x) = Dco (Db2 c b) i * s1 c f (Dix1 (Da2 c b) i)
    · obtain ⟨a,d,e⟩ := ((k2 c hc b hb).2 i hi).resolve_left (not_not.2 z)
      --> a : Dix1 (Da2 c b) i < Dn1 c;  d : Da1 c (Dix1 (Da2 c b) i) = max (Da2 c b) i
      --> e : Db1 c (Dix1 (Da2 c b) i) = min (Da2 c b) i
      rw [← h1 _ a, d, e]; /-> ⊢ … = Dco (Db2 c b) i * L fun x => pr (max (Da2 c b) i) x * pr (min (Da2 c b) i) x -/ rcases le_total (Da2 c b) i with g|g <;> simp [g, mul_comm]
  obtain ⟨x,y,z⟩ := zok _ (k4 c hc b hb).1
  --> x : ∀ j < Dzc (Da3 c b), Dzi (Da3 c b) j < Dnp ∧ Dzv (Da3 c b) (Dzi (Da3 c b) j) = j
  --> y : ∀ i < Dnp, Dzv (Da3 c b) i < Dzc (Da3 c b) ∧ Dzi (Da3 c b) (Dzv (Da3 c b) i) = i ∨ Dco (Da3 c b) i = 0
  --> z : ∀ j < Dzc (Da3 c b), Dpc (Dzi (Da3 c b) j) = Doc (Da3 c b)
  rw [lin_orb hL _ (orb_t _), ch, s3, sparse x y]; csum j hj
  --> j : ℕ;  hj : j < Dzc (Da3 c b)
  --> ⊢ (Dco (Da3 c b) (Dzi (Da3 c b) j) * L fun x => orb (Db3 c b) x * pr (Dzi (Da3 c b) j) x) = Dco (Da3 c b) (Dzi (Da3 c b) j) * s2 c (s1 c f) (Dix2 (Dzi (Da3 c b) j) (Db3 c b))
  have hi := (x j hj).1; have z := z j hj; generalize Dzi (Da3 c b) j=i at hi z ⊢
  --> i : ℕ;  hi : i < Dnp;  z : Dpc i = Doc (Da3 c b)
  --> ⊢ (Dco (Da3 c b) i * L fun x => orb (Db3 c b) x * pr i x) = Dco (Da3 c b) i * s2 c (s1 c f) (Dix2 i (Db3 c b))
  · obtain ⟨a,d,e⟩ := (k3 c hc b hb i hi).resolve_left (not_not.2 z)
    --> a : Dix2 i (Db3 c b) < Dn2 c;  d : Da2 c (Dix2 i (Db3 c b)) = i
    --> e : Db2 c (Dix2 i (Db3 c b)) = Db3 c b
    rw [← h2 _ a, d, e]; /-> ⊢ … = Dco (Da3 c b) i * L fun x => pr i x * orb (Db3 c b) x -/ simp [mul_comm]
lemma cc4 (p q) : Dcx p q<4 := by unfold Dcx xr; /-> ⊢ (Doc p + Doc q) % 2 + 2 * ((Doc p / 2 + Doc q / 2) % 2) < 4 -/ omega
lemma chain' {L} (hL : Lin L) {p q f} (hp : p<Dno) (hq : q<Dno) (h : ∀ a<Dnh (Dcx p q), L (hh (Dcx p q) a)=f a) : L (fun x => orb p x*orb q x)=ch (Dcx p q) f (Dix3 p q) := by
  obtain ⟨a,-,⟨b,c⟩|⟨b,c⟩⟩ := k5 p hp q hq <;> rw [← chain hL (cc4 _ _) h _ a, b, c]
  --> a : Dix3 p q < Dn3 (Dcx p q);  b : Da3 (Dcx p q) (Dix3 p q) = p;  c : Db3 (Dcx p q) (Dix3 p q) = q
  --> ⊢ (L fun x => orb p x * orb q x) = L fun x => orb q x * orb p x
  simp only [mul_comm]
def KK (x : Space) : ℝ := 1/‖x‖
lemma KKw : Weight KK := by unfold KK; simpa using (by fun_prop : Weight fun x : Space => 1/‖x-0‖)
lemma KKf : KF KK Dkf := KF_coul
def uu0 (c a b) := ch c (fun h => ch c (fun k => Drr c h k) a) b
def uu (c a b) := if c=0 then uu0 0 a b else if c=1 then uu0 1 a b else if c=2 then uu0 2 a b else uu0 3 a b
def eri (p q r s) := if Dcx p q=Dcx r s then uu (Dcx p q) (Dix3 p q) (Dix3 r s) else 0
lemma eri_eq {p q r s} (hp : p<Dno) (hq : q<Dno) (hr : r<Dno) (hs : s<Dno) : II KK (fun x => orb r x*orb s x) (fun x => orb p x*orb q x)=eri p q r s := by
  have u (c a b) (h : c<4) : uu c a b=uu0 c a b := by interval_cases c <;> simp [uu]
  have L := linL (f:=fun x => orb p x*orb q x) KKw (by fun_prop)
  --> L : Lin fun x => II KK x fun x => orb p x * orb q x
  have km (s t n) : Dkm s t n=Dkf (Dpp s) (Dpp t) (Dpz s-Dpz t) n := by unfold Dkm Dkt; /-> ⊢ (if n ≤ Dspl s + Dspl t then if n ≤ Dspl s + Dspl t then … else 0 else Dkf (Dpp s) (Dpp t) (Dpz s - Dpz t) n) = Dkf (Dpp s) (Dpp t) (Dpz s - Dpz t) n -/ split_ifs <;> rfl
  unfold eri; split_ifs with h
  --> h : Dcx p q = Dcx r s
  --> ⊢ (II KK (fun x => orb r x * orb s x) fun x => orb p x * orb q x) = uu (Dcx p q) (Dix3 p q) (Dix3 r s)
  · rw [u _ _ _ (cc4 _ _), uu0]; nth_rw 1 [h]
    --> ⊢ … = ch (Dcx r s) (fun h => ch (Dcx p q) (fun k => Drr (Dcx p q) h k) (Dix3 p q)) (Dix3 r s)
    refine chain' L hr hs fun a _ => chain' (linR KKw (hh_r _ _)) hp hq fun b _ => (KKf _ _ _ _ _ _ (pp0 _) (pp0 _)).trans ?_
    --> a : ℕ;  x✝¹ : a < Dnh (Dcx r s);  b : ℕ;  x✝ : b < Dnh (Dcx p q)
    --> ⊢ (-1) ^ (Dhl (Dcx p q) b ↑0 + Dhl (Dcx p q) b ↑1 + Dhl (Dcx p q) b ↑2) * RF ((fun k => Dhl (Dcx r s) a ↑k) + fun k => Dhl (Dcx p q) b ↑k) (Dpz (Dhp (Dcx r s) a) - Dpz (Dhp (Dcx p q) b)) (Dkf (Dpp (Dhp (Dcx r s) a)) (Dpp (Dhp (Dcx p q) b)) (Dpz (Dhp (Dcx r s) a) - Dpz (Dhp (Dcx p q) b))) = Drr (Dcx p q) a b
    simp only [Drr, km, h]; rfl
  --> h : ¬Dcx p q = Dcx r s  ⊢ (II KK (fun x => orb r x * orb s x) fun x => orb p x * orb q x) = 0
  · refine (chain' L hr hs fun a ha => (chain' (linR KKw (hh_r _ _)) hp hq fun b hb => (KKf _ _ _ _ _ _ (pp0 _) (pp0 _)).trans ?_).trans (ch0 _ _)).trans (ch0 _ _)
    --> a : ℕ;  ha : a < Dnh (Dcx r s);  b : ℕ;  hb : b < Dnh (Dcx p q)
    --> ⊢ (-1) ^ (Dhl (Dcx p q) b ↑0 + Dhl (Dcx p q) b ↑1 + Dhl (Dcx p q) b ↑2) * RF ((fun k => Dhl (Dcx r s) a ↑k) + fun k => Dhl (Dcx p q) b ↑k) (Dpz (Dhp (Dcx r s) a) - Dpz (Dhp (Dcx p q) b)) (Dkf (Dpp (Dhp (Dcx r s) a)) (Dpp (Dhp (Dcx p q) b)) (Dpz (Dhp (Dcx r s) a) - Dpz (Dhp (Dcx p q) b))) = 0
    have x := hpar _ (cc4 _ _) a ha
    --> x : Dhl (Dcx r s) a 0 % 2 + 2 * (Dhl (Dcx r s) a 1 % 2) = Dcx r s
    have y := hpar _ (cc4 _ _) b hb
    --> y : Dhl (Dcx p q) b 0 % 2 + 2 * (Dhl (Dcx p q) b 1 % 2) = Dcx p q
    by_cases z : Dhl (Dcx r s) a 0%2=Dhl (Dcx p q) b 0%2
    --> z : Dhl (Dcx r s) a 0 % 2 = Dhl (Dcx p q) b 0 % 2
    · have : cz (Dhl (Dcx r s) a 1+Dhl (Dcx p q) b 1)=0 := coef0 _ _ (by omega)
      simp [RF, this]
    --> z : ¬Dhl (Dcx r s) a 0 % 2 = Dhl (Dcx p q) b 0 % 2
    · have : cz (Dhl (Dcx r s) a 0+Dhl (Dcx p q) b 0)=0 := coef0 _ _ (by omega)
      simp [RF, this]

end WD
end
end

-- Module UpD
def UpD.Facts : Prop :=
  ((∀ «i» : ℕ, «i» < Numerics.«Dno» → ((0 : ℝ) < (Numerics.«Dgw» «i» «i»))) ∧ (∀ «p» : ℕ, «p» < ((13 : ℕ) + Numerics.«Dnv») → (((Numerics.«Dmv» «p») < Numerics.«Dno») ∧ (∀ «q» : ℕ, «q» < ((13 : ℕ) + Numerics.«Dnv») → ((«p» = «q») ∨ (((Numerics.«Dsn» «p») ≠ (Numerics.«Dsn» «q»)) ∨ ((Numerics.«Dmv» «p») ≠ (Numerics.«Dmv» «q»)))))))) ∧
  ((0 : ℝ) < Numerics.«Dnr») ∧
  True
section
noncomputable section
open QM Finset Numerics Real

namespace WD
open W
variable [Fact Ker.Facts]
variable [Fact EriD.Facts]
variable [Fact UpD.Facts]
theorem upk : type_of% (Fact.out : UpD.Facts).1 := (Fact.out : UpD.Facts).1
theorem nrp : type_of% (Fact.out : UpD.Facts).2.1 := (Fact.out : UpD.Facts).2.1
open CI Cid
def amp : Amp Dnv := fun i j a b => Dtt a b i j
lemma tas : (∀ i j a b, Dtt a b j i= -Dtt a b i j) ∧ ∀ i j a b, Dtt b a i j= -Dtt a b i j := by
  constructor <;> intros <;> unfold Dtt <;> split_ifs <;> first | ring1 | (exfalso; omega)
lemma ams : (∀ i j a b, amp j i a b= -amp i j a b) ∧ ∀ i j a b, amp i j b a= -amp i j a b := ⟨fun _ _ _ _ => tas.1 .., fun _ _ _ _ => tas.2 ..⟩
lemma tri (n) (f : ℕ → ℕ → ℝ) (h : ∀ i, f i i=0) : S2 n f=∑ i ∈ range n, ∑ j ∈ range i, (f j i+f i j) := …  -- left out, as it's much like another proof
lemma nre : Dnr=nr amp := by simp only [Dnr, nr, sum_range, amp]
lemma hoe (i k : Fin 13) : Dho i k=ho amp i k := by simp only [Dho, ho, sum_range, amp]
lemma pae (i k : Fin Dnv) : Dpa i k=pa amp i k := by simp only [Dpa, pa, sum_range, amp]
lemma dle (i k : Fin 13) : dl i k=Cid.D i k := by simp [dl, Cid.D, Fin.val_inj]
lemma nl (a) : ¬13+a<13 := by omega
lemma g1e {p q} (hp : p<13+Dnv) (hq : q<13+Dnv) : dot (13+Dnv) (ann p (Ψ amp)) (ann q (Ψ amp))=Dg1 p q := by
  rcases cse hp with ⟨p,rfl⟩|⟨p,rfl⟩ <;> rcases cse hq with ⟨q,rfl⟩|⟨q,rfl⟩ <;> simp only [Dg1, Fin.is_lt, nl, if_true, if_false, Nat.add_sub_cancel_left, nre, hoe, pae, dle]
  --> p : Fin 13;  hp : ↑p < 13 + Dnv;  q : Fin 13;  hq : ↑q < 13 + Dnv
  --> ⊢ ((dot (13 + Dnv)) ((ann ↑p) (Ψ amp))) ((ann ↑q) (Ψ amp)) = D p q * nr amp - ho amp q p
  exacts [w1 ams p q, w3 ams p q, (dot_comm _ _).trans (w3 ams q p), w2 ams p q]
def G2 (p r q s) := dot (13+Dnv) (ann r (ann p (Ψ amp))) (ann s (ann q (Ψ amp)))
lemma g2e {p r q s} (hr : r<13+Dnv) (hp : p<r) (hs : s<13+Dnv) (hq : q<s) : G2 p r q s=Dg2 p r q s := by
  have e (c d e f) : Dwvv c d e f=(∑ i ∈ range 13, ∑ j ∈ range 13, Dtt c d i j*Dtt e f i j)/2 := by
    rw [← S2, tri _ _ fun i => by rw [show Dtt c d i i=0 by linarith [tas.1 i i c d], zero_mul], Dwvv]
    --> ⊢ ∑ i ∈ range 13, ∑ j ∈ range i, Dtt c d i j * Dtt e f i j = (∑ i ∈ range 13, ∑ j ∈ range i, (Dtt c d j i * Dtt e f j i + Dtt c d i j * Dtt e f i j)) / 2
    simp only [sum_div]; csum i hi; /-> i : ℕ;  hi : i < 13  ⊢ … = ∑ i_1 ∈ range i, (Dtt c d i_1 i * Dtt e f i_1 i + Dtt c d i i_1 * Dtt e f i i_1) / 2 -/ simp only [tas.1 i _ c d, tas.1 i _ e f, neg_mul_neg, add_self_div_two]
  rcases cse (hp.trans hr) with ⟨p,rfl⟩|⟨p,rfl⟩ <;> rcases cse hr with ⟨r,rfl⟩|⟨r,rfl⟩ <;> rcases cse (hq.trans hs) with ⟨q,rfl⟩|⟨q,rfl⟩ <;> rcases cse hs with ⟨s,rfl⟩|⟨s,rfl⟩ <;> first | (exfalso; omega) | simp only [G2, Dg2, Dwoo, Dwov, e, Fin.is_lt, nl, if_true, if_false, Nat.add_sub_cancel_left, nre, hoe, pae, dle, sum_range]
  --> p r : Fin 13;  hr : ↑r < 13 + Dnv;  hp : ↑p < ↑r;  q s : Fin 13;  hs : ↑s < 13 + Dnv;  hq : ↑q < ↑s
  --> ⊢ ((dot (13 + Dnv)) ((ann ↑r) ((ann ↑p) (Ψ amp)))) ((ann ↑s) ((ann ↑q) (Ψ amp))) = (∑ i, ∑ i_1, Dtt ↑i ↑i_1 ↑q ↑s * Dtt ↑i ↑i_1 ↑p ↑r) / 2 + (D p q * D r s - D p s * D r q) * nr amp - D r s * ho amp q p - D p q * ho amp s r + D r q * ho amp s p + D p s * ho amp q r
  exacts [v1 ams p r q s, v2 ams p r q s, v3 ams p r q s, (dot_comm _ _).trans (v2 ams q s p r), v4 ams p q r s, v5 ams p r q s, (dot_comm _ _).trans (v3 ams q s p r), (dot_comm _ _).trans (v5 ams q s p r), v6 ams p r q s]
def gs (p q r s) := if Dsn p=Dsn q ∧ Dsn r=Dsn s then eri (Dmv r) (Dmv s) (Dmv p) (Dmv q) else 0
lemma e2d : De2 0=∑ r ∈ range (13+Dnv), ∑ p ∈ range r, ∑ s ∈ range (13+Dnv), ∑ q ∈ range s, if Dcx (Dmv p) (Dmv r)=Dcx (Dmv q) (Dmv s) ∧ Dsn p+Dsn r=Dsn q+Dsn s then (gs p q r s-gs r q p s-gs p s r q+gs r s p q)*Dg2 p r q s else 0 := rfl
lemma e2e : S4 (13+Dnv) (fun p q r s => gs p q r s*G2 p r q s)=De2 0 := by
  have a (p r q s) : G2 r p q s= -G2 p r q s := by rw [G2, ann_ann]; /-> ⊢ ((dot (13 + Dnv)) (-(ann r) ((ann p) (Ψ amp)))) ((ann s) ((ann q) (Ψ amp))) = -G2 p r q s -/ simp [G2]
  have b (p r q s) : G2 p r s q= -G2 p r q s := by rw [G2, ann_ann q]; /-> ⊢ ((dot (13 + Dnv)) ((ann r) ((ann p) (Ψ amp)))) (-(ann s) ((ann q) (Ψ amp))) = -G2 p r q s -/ simp [G2]
  have a0 (p q s) : G2 p p q s=0 := by linarith [a p p q s]
  have b0 (p q s) : G2 p q s s=0 := by linarith [b p q s s]
  rw [sw2, S4, tri _ _ (by simp [a0, S2]), e2d]; csum r hr; csum p hp
  --> r : ℕ;  hr : r < 13 + Dnv;  p : ℕ;  hp : p < r
  --> ⊢ ((S2 (13 + Dnv) fun r_1 s => gs p r_1 r s * G2 p r r_1 s) + S2 (13 + Dnv) fun r_1 s => gs r r_1 p s * G2 r p r_1 s) = ∑ s ∈ range (13 + Dnv), ∑ q ∈ range s, if Dcx (Dmv p) (Dmv r) = Dcx (Dmv q) (Dmv s) ∧ Dsn p + Dsn r = Dsn q + Dsn s then (gs p q r s - gs r q p s - gs p s r q + gs r s p q) * Dg2 p r q s else 0
  rw [S2a, tri _ _ (by simp [b0])]; csum s hs; csum q hq
  --> s : ℕ;  hs : s < 13 + Dnv;  q : ℕ;  hq : q < s
  --> ⊢ gs p q r s * G2 p r q s + gs r q p s * G2 r p q s + (gs p s r q * G2 p r s q + gs r s p q * G2 r p s q) = …
  split_ifs with h
  --> h : Dcx (Dmv p) (Dmv r) = Dcx (Dmv q) (Dmv s) ∧ Dsn p + Dsn r = Dsn q + Dsn s
  --> ⊢ gs p q r s * G2 p r q s + gs r q p s * G2 r p q s + (gs p s r q * G2 p r s q + gs r s p q * G2 r p s q) = (gs p q r s - gs r q p s - gs p s r q + gs r s p q) * Dg2 p r q s
  · rw [a p r, a p r, b p r q s, g2e hr hp hs hq]; /-> ⊢ gs p q r s * Dg2 p r q s + gs r q p s * -Dg2 p r q s + (gs p s r q * -Dg2 p r q s + gs r s p q * - -Dg2 p r q s) = … -/ ring
  --> h : ¬(Dcx (Dmv p) (Dmv r) = Dcx (Dmv q) (Dmv s) ∧ Dsn p + Dsn r = Dsn q + Dsn s)
  --> ⊢ gs p q r s * G2 p r q s + gs r q p s * G2 r p q s + (gs p s r q * G2 p r s q + gs r s p q * G2 r p s q) = 0
  have z (p q r s) (h : ¬(Dcx (Dmv p) (Dmv r)=Dcx (Dmv q) (Dmv s) ∧ Dsn p+Dsn r=Dsn q+Dsn s)) : gs p q r s=0 := by
    unfold gs; split_ifs; exact if_neg fun e => h ⟨xr_s e.symm, by omega⟩; /-> h✝ : ¬(Dsn p = Dsn q ∧ Dsn r = Dsn s)  ⊢ 0 = 0 -/ rfl
  have c (p q) : Dcx p q=Dcx q p := xr_c _ _
  have c1 := c (Dmv p) (Dmv r)
  --> c1 : Dcx (Dmv p) (Dmv r) = Dcx (Dmv r) (Dmv p)
  have c2 := c (Dmv q) (Dmv s)
  --> c2 : Dcx (Dmv q) (Dmv s) = Dcx (Dmv s) (Dmv q)
  simp (disch := omega) [z]
lemma orbs : Orbitals Dno orb := orbitals_of_gramSchmidt (M:=Dnp) (b:=pr) (U:=Dco) (fun _ _ => pr_t _) Dov Dco0 Dgw (fun _ _ _ _ => ov_eq _ _) (fun j _ i _ => by rw [Dgw]; rfl) (fun i p => by rw [Dco]) upk.1
lemma hhe (p q) : form₁ (fun y => -(changed.map fun n => n.1/‖y-n.2‖).sum) (orb p) (orb q)=Dhh p q := by
  have e (y : Space) : -(changed.map fun n => n.1/‖y-n.2‖).sum=∑ k ∈ range 3, -Dzn k*(1/‖y-ax (zp k)‖) := by
    rw [show changed=[(Dzn 0,ax (zp 0)),(Dzn 1,ax (zp 1)),(Dzn 2,ax (zp 2))] from rfl]; simp [sum_range_succ]; /-> ⊢ -(Dzn 2 / ‖y - ax (zp 2)‖) + -(Dzn 1 / ‖y - ax (zp 1)‖) + -(Dzn 0 / ‖y - ax (zp 0)‖) = -(Dzn 2 * ‖y - ax (zp 2)‖⁻¹) + (-(Dzn 1 * ‖y - ax (zp 1)‖⁻¹) + -(Dzn 0 * ‖y - ax (zp 0)‖⁻¹)) -/ ring
  simp only [e]; unfold orb
  --> ⊢ (form₁ (fun y => ∑ k ∈ range 3, -Dzn k * (1 / ‖y - ax (zp k)‖)) (fun x => ∑ i ∈ range Dnp, Dco p i * pr i x) fun x => ∑ i ∈ range Dnp, Dco q i * pr i x) = Dhh p q
  rw [form₁_sum_sum (by fun_prop) _ _ _ _ (fun _ _ => pr_t _) (fun _ _ => pr_t _), Dhh]; csum i hi; csum j hj; congr 2
  --> i : ℕ;  hi : i < Dnp;  j : ℕ;  hj : j < Dnp
  --> ⊢ form₁ (fun y => ∑ k ∈ range 3, -Dzn k * (1 / ‖y - ax (zp k)‖)) (pr i) (pr j) = Dhp1 i j
  have h := add_pos (sa0 (Dsh i)) (sa0 (Dsh j))
  --> h : 0 < Dsa (Dsh i) + Dsa (Dsh j)
  rw [form₁_eq (by fun_prop) (pr_t _) (pr_t _), Dhp1]; congr 1
  --> ⊢ ∑ k, (∫ (x : Space), pd (unit k) (pr i) x * pd (unit k) (pr j) x) / 2 = ∑ k ∈ range 3, (∏ l ∈ range 3, if l = k then qm_slopes (Dsa (Dsh i)) (Dsx (Dsh i) l) (Dpl i l) (Dsa (Dsh j)) (Dsx (Dsh j) l) (Dpl j l) else qm_overlap (Dsa (Dsh i)) (Dsx (Dsh i) l) (Dpl i l) (Dsa (Dsh j)) (Dsx (Dsh j) l) (Dpl j l)) / 2
  · simp only [pr, gto_slopes h, sum_range, prod_range, axk, Fin.val_inj]
  --> ⊢ ∫ (x : Space), (∑ k ∈ range 3, -Dzn k * (1 / ‖x - ax (zp k)‖)) * (pr i x * pr j x) = ∑ k ∈ range 3, -Dzn k * Dvn i j (zp k)
  simp only [sum_mul, mul_assoc]; isplit; cs; congr 1
  --> x✝ : x✝¹ ∈ range 3  ⊢ ∫ (a : Space), 1 / ‖a - ax (zp x✝¹)‖ * (pr i a * pr j a) = Dvn i j (zp x✝¹)
  rw [pr, pr, gto_coulomb h]; simp only [hermiteCoulomb_eq]; rfl
lemma upper : (molecule 13 7 changed).groundEnergy ≤ Dup := by
  have hb : CI.SpinOrbitals (13+Dnv) Dsn fun p => orb (Dmv p) := ⟨fun _ _ => orb_t _, fun p hp q hq h => by
    --> p : ℕ;  hp : p < 13 + Dnv;  q : ℕ;  hq : q < 13 + Dnv;  h : Dsn p = Dsn q
    --> ⊢ ∫ (y : Space), orb (Dmv p) y * orb (Dmv q) y = if p = q then 1 else 0
    rw [orbs.overlap _ (upk.2 p hp).1 _ (upk.2 q hq).1]
    --> ⊢ (if Dmv p = Dmv q then 1 else 0) = if p = q then 1 else 0
    rcases (upk.2 p hp).2 q hq with a|a|a
    --> a : p = q
    · simp [a]
    --> a : Dsn p ≠ Dsn q
    · exact (a h).elim
    --> a : Dmv p ≠ Dmv q
    · rw [if_neg a, if_neg fun e => a (by rw [e])]⟩
  have m : Ψ amp ∈ sector (13+Dnv) Dsn 8 5 := Cid.mem (basis_mem ⟨by simp, by simp, by rw [card_filter]; rfl, by rw [card_filter]; rfl⟩) fun i j a b => or_iff_not_imp_right.2 fun h => if_neg h
  have n : ∫ x, wave 13 8 (13+Dnv) Dsn (fun p => orb (Dmv p)) (Ψ amp) x^2=Dnr := by simp only [sq]; /-> ⊢ ∫ (x : Config 13), … * wave 13 8 (13 + Dnv) Dsn (fun p => orb (Dmv p)) (Ψ amp) x = Dnr -/ rw [overlap_wave hb rfl m m, w0 ams, nre]
  refine (spin_le _).trans ((regular_molecule _ _ _).groundEnergy_le ((smoothable_pauli 8).admits (trial_wave (v:=Ψ amp) hb) pauli_wave) (by rw [n]; exact nrp) (le_of_eq ?_))
  --> ⊢ (molecule 13 8 changed).energy (wave 13 8 (13 + Dnv) Dsn (fun p => orb (Dmv p)) (Ψ amp)) = Dup * ∫ (x : Config 13), wave 13 8 (13 + Dnv) Dsn (fun p => orb (Dmv p)) (Ψ amp) x ^ 2
  rw [n, ← form_self, element_wave (elements_molecule _ _ _) hb rfl m m, Dup, div_mul_cancel₀ _ nrp.ne', element, w0 ams, ← nre, ← e2e]
  refine congrArg₂ _ (congrArg₂ _ (congrArg (· * Dnr) ?_) ?_) (congrArg (·/2) (S4c fun p hp q hq r hr s hs => ?_))
  --> ⊢ nuclearRepulsion changed = Dzn 0 * Dzn 1 / 2.753 + Dzn 0 * Dzn 2 / 3.525 + Dzn 1 * Dzn 2 / 6.278
  · change nuclearRepulsion [(Dzn 0,ax 0.031),(Dzn 1,ax (-2.722)),(Dzn 2,ax 3.556)]=_
    --> ⊢ nuclearRepulsion [(Dzn 0, ax 31e-3), (Dzn 1, ax (-2.722)), (Dzn 2, ax 3.556)] = …
    simp only [nuclearRepulsion, List.map, List.sum_cons, List.sum_nil, axd]; /-> ⊢ Dzn 0 * Dzn 1 / |31e-3 - -2.722| + (Dzn 0 * Dzn 2 / |31e-3 - 3.556| + 0) + (Dzn 1 * Dzn 2 / |-2.722 - 3.556| + 0 + (0 + 0)) = … -/ norm_num
  --> ⊢ ∑ p ∈ range (13 + Dnv), ∑ q ∈ range (13 + Dnv), (if Dsn p = Dsn q then form₁ (fun y => -(List.map (fun n => n.1 / ‖y - n.2‖) changed).sum) (orb (Dmv p)) (orb (Dmv q)) else 0) * ((dot (13 + Dnv)) ((ann p) (Ψ amp))) ((ann q) (Ψ amp)) = ∑ p ∈ range (13 + Dnv), ∑ q ∈ range (13 + Dnv), (if Dsn p = Dsn q then Dhh (Dmv p) (Dmv q) else 0) * Dg1 p q
  · csum p hp; csum q hq; /-> p : ℕ;  hp : p < 13 + Dnv;  q : ℕ;  hq : q < 13 + Dnv  ⊢ (if Dsn p = Dsn q then form₁ (fun y => -(List.map (fun n => n.1 / ‖y - n.2‖) changed).sum) (orb (Dmv p)) (orb (Dmv q)) else 0) * ((dot (13 + Dnv)) ((ann p) (Ψ amp))) ((ann q) (Ψ amp)) = (if Dsn p = Dsn q then Dhh (Dmv p) (Dmv q) else 0) * Dg1 p q -/ rw [hhe, g1e hp hq]
  --> p : ℕ;  hp : p < 13 + Dnv;  q : ℕ;  hq : q < 13 + Dnv;  r : ℕ;  hr : r < 13 + Dnv;  s : ℕ
  --> hs : s < 13 + Dnv
  --> ⊢ (if Dsn p = Dsn q ∧ Dsn r = Dsn s then ∫ (y : Space) (z : Space), (orb (Dmv p) * orb (Dmv q)) y * (orb (Dmv r) * orb (Dmv s)) z / ‖y - z‖ else 0) * ((dot (13 + Dnv)) ((ann r) ((ann p) (Ψ amp)))) ((ann s) ((ann q) (Ψ amp))) = gs p q r s * G2 p r q s
  · rw [gs, ← eri_eq (upk.2 r hr).1 (upk.2 s hs).1 (upk.2 p hp).1 (upk.2 q hq).1]; /-> ⊢ … = (if Dsn p = Dsn q ∧ Dsn r = Dsn s then II KK (fun x => orb (Dmv p) x * orb (Dmv q) x) fun x => orb (Dmv r) x * orb (Dmv s) x else 0) * G2 p r q s -/ simp only [II, KK, mul_one_div, Pi.mul_apply, G2]

end WD
end
end

-- Module Rad
section
noncomputable section
open QM Finset Numerics Real

namespace W
open W
lemma ric_step {R q : ℝ → ℝ} (hR : Test R) (hq : Continuous q) {a b g f m : ℝ} (ha : 0≤a) (hb : a<b)
    (hm : ∀ r, a≤r → r≤b → m≤q r) (h1 : g^2+g+a*((f-g)/(b-a))≤ m) (h2 : f^2+f+b*((f-g)/(b-a))≤ m) :
    b*f*R b^2-a*g*R a^2 ≤ ∫ r in a..b, (r^2*deriv R r^2+q r*R r^2) := by
  have c := hR.smooth.continuous
  --> c : Continuous R
  have c' := hR.smooth.continuous_deriv (by simp)
  --> c' : Continuous (deriv R)
  have e : f=g+(f-g)/(b-a)*(b-a) := by rw [div_mul_cancel₀ _ (by linarith)]; /-> ⊢ f = g + (f - g) -/ ring
  generalize (f-g)/(b-a)=s at *
  --> s : ℝ;  h1 : g ^ 2 + g + a * s ≤ m;  h2 : f ^ 2 + f + b * s ≤ m;  e : f = g + s * (b - a)
  subst e
  --> h2 : (g + s * (b - a)) ^ 2 + (g + s * (b - a)) + b * s ≤ m
  --> ⊢ b * (g + s * (b - a)) * R b ^ 2 - a * g * R a ^ 2 ≤ ∫ (r : ℝ) in a..b, r ^ 2 * deriv R r ^ 2 + q r * R r ^ 2
  have d (r) : HasDerivAt (fun r => r*(g+s*(r-a))*R r^2) ((g+s*(r-a)+r*s)*R r^2+2*r*(g+s*(r-a))*R r*deriv R r) r :=
    (((hasDerivAt_id' r).fun_mul ((((hasDerivAt_id' r).sub_const a).const_mul s).const_add g)).fun_mul ((hR.smooth.differentiable (by simp) r).hasDerivAt.fun_pow 2)).congr_deriv (by simp; /-> r : ℝ  ⊢ r * (g + s * (r - a)) * (2 * R r * deriv R r) = 2 * r * (g + s * (r - a)) * R r * deriv R r -/ ring)
  have := intervalIntegral.integral_eq_sub_of_hasDerivAt (a:=a) (b:=b) (fun r _ => d r) (Continuous.intervalIntegrable (by fun_prop) _ _)
  --> this : ∫ (y : ℝ) in a..b, (g + s * (y - a) + y * s) * R y ^ 2 + 2 * y * (g + s * (y - a)) * R y * deriv R y = b * (g + s * (b - a)) * R b ^ 2 - a * (g + s * (a - a)) * R a ^ 2
  rw [sub_self, mul_zero, add_zero] at this; rw [← this]
  --> this : … = b * (g + s * (b - a)) * R b ^ 2 - a * g * R a ^ 2
  --> ⊢ ∫ (y : ℝ) in a..b, (g + s * (y - a) + y * s) * R y ^ 2 + 2 * y * (g + s * (y - a)) * R y * deriv R y ≤ …
  refine intervalIntegral.integral_mono_on hb.le (Continuous.intervalIntegrable (by fun_prop) _ _) (Continuous.intervalIntegrable (by fun_prop) _ _) fun r ⟨x,y⟩ => ?_
  --> r : ℝ;  x✝ : r ∈ Set.Icc a b;  x : a ≤ r;  y : r ≤ b
  --> ⊢ (g + s * (r - a) + r * s) * R r ^ 2 + 2 * r * (g + s * (r - a)) * R r * deriv R r ≤ …
  have x' := sub_nonneg.2 x
  --> x' : 0 ≤ r - a
  have y' := sub_nonneg.2 y
  --> y' : 0 ≤ b - r
  have z := sub_pos.2 hb
  --> z : 0 < b - a
  have k : (g+s*(r-a))^2+(g+s*(r-a))+r*s ≤ m := le_of_mul_le_mul_left (by
    --> ⊢ (b - a) * ((g + s * (r - a)) ^ 2 + (g + s * (r - a)) + r * s) ≤ (b - a) * m
    linarith [mul_le_mul_of_nonneg_left h1 y', mul_le_mul_of_nonneg_left h2 x', (by positivity : 0≤ s^2*(r-a)*(b-r)*(b-a))]) z
  linarith [mul_le_mul_of_nonneg_right (k.trans (hm r x y)) (sq_nonneg (R r)), sq_nonneg (r*deriv R r-(g+s*(r-a))*R r)]
lemma ric {R v : ℝ → ℝ} (hR : Test R) (hv : Continuous v) (l : ℕ) {n} (hn : 0<n) {g f m : ℕ → ℝ}
    (hm : ∀ i<n, ∀ r, grid n i≤r → r≤grid n (i+1) → m i≤2*r^2*v r)
    (h : ∀ i<n, g i^2+g i+grid n i*((f (i+1)-g i)/(grid n (i+1)-grid n i))≤l*(l+1)+m i ∧ f (i+1)^2+f (i+1)+grid n (i+1)*((f (i+1)-g i)/(grid n (i+1)-grid n i))≤l*(l+1)+m i)
    (nd : ∀ i<n, g i=f i ∨ R (grid n i)=0) (he : 0≤f n) (ht : ∀ r, grid n n≤r → 0≤v r) : 0≤radialEnergy 1 v l R := by
  have c := hR.smooth.continuous
  --> c : Continuous R
  have c' := hR.smooth.continuous_deriv (by simp)
  --> c' : Continuous (deriv R)
  let F := fun r => r^2*deriv R r^2+(l*(l+1)+2*r^2*v r)*R r^2
  have cF : Continuous F := by fun_prop
  have iF : Integrable F := cF.integrable_of_hasCompactSupport (by
    --> ⊢ HasCompactSupport F
    simp only [F, sq]; /-> ⊢ HasCompactSupport fun r => r * r * (deriv R r * deriv R r) + (↑l * (↑l + 1) + 2 * (r * r) * v r) * (R r * R r) -/ exact (hR.compact.deriv.mul_left.mul_left).add hR.compact.mul_left.mul_left)
  have k : ∀ i≤n, grid n i*f i*R (grid n i)^2 ≤ ∫ r in 0..grid n i, F r := by
    intro i; induction i with
    --> ⊢ 0 ≤ n → grid n 0 * f 0 * R (grid n 0) ^ 2 ≤ ∫ (r : ℝ) in 0..grid n 0, F r
    | zero => simp [grid]
    | succ i ih =>
      --> i : ℕ;  ih : i ≤ n → grid n i * f i * R (grid n i) ^ 2 ≤ ∫ (r : ℝ) in 0..grid n i, F r
      --> ⊢ i + 1 ≤ n → grid n (i + 1) * f (i + 1) * R (grid n (i + 1)) ^ 2 ≤ ∫ (r : ℝ) in 0..grid n (i + 1), F r
      intro hi
      --> hi : i + 1 ≤ n
      have a := ric_step (q:=fun r => l*(l+1)+2*r^2*v r) hR (by fun_prop) (grid0 n i) (gridlt hn i) (fun r x y => by linarith [hm i hi r x y]) (h i hi).1 (h i hi).2
      --> a : grid n (i + 1) * f (i + 1) * R (grid n (i + 1)) ^ 2 - grid n i * g i * R (grid n i) ^ 2 ≤ ∫ (r : ℝ) in grid n i..grid n (i + 1), r ^ 2 * deriv R r ^ 2 + (↑l * (↑l + 1) + 2 * r ^ 2 * v r) * R r ^ 2
      rw [← intervalIntegral.integral_add_adjacent_intervals (b:=grid n i) iF.intervalIntegrable iF.intervalIntegrable]
      --> ⊢ … ≤ (∫ (x : ℝ) in 0..grid n i, F x) + ∫ (x : ℝ) in grid n i..grid n (i + 1), F x
      refine le_trans ?_ (add_le_add (ih (by omega)) a)
      --> ⊢ … ≤ grid n i * f i * R (grid n i) ^ 2 + (grid n (i + 1) * f (i + 1) * R (grid n (i + 1)) ^ 2 - grid n i * g i * R (grid n i) ^ 2)
      rcases nd i hi with e|e <;> simp [e]
  have e : radialEnergy 1 v l R=(∫ r in Set.Ioi 0, F r)/2 := by
    rw [radialEnergy, ← integral_div]; congr 1; ext r; simp [F]; /-> r : ℝ  ⊢ (r ^ 2 * deriv R r ^ 2 + ↑l * (↑l + 1) * R r ^ 2) / 2 + r ^ 2 * v r * R r ^ 2 = (r ^ 2 * deriv R r ^ 2 + (↑l * (↑l + 1) + 2 * r ^ 2 * v r) * R r ^ 2) / 2 -/ ring
  rw [e, ← intervalIntegral.integral_interval_add_Ioi (b:=grid n n) iF.integrableOn iF.integrableOn]
  --> ⊢ 0 ≤ ((∫ (x : ℝ) in 0..grid n n, F x) + ∫ (x : ℝ) in Set.Ioi (grid n n), F x ∂volume) / 2
  have := grid0 n n
  --> this : 0 ≤ grid n n
  exact div_nonneg (add_nonneg (le_trans (by positivity) (k n le_rfl)) (setIntegral_nonneg measurableSet_Ioi fun r hr => by have := ht r (le_of_lt hr); simp only [F]; positivity)) (by norm_num)
lemma rad_count {v : ℝ → ℝ} (hv : Continuous v) (c : Space) (hw : Weight fun x => v ‖x-c‖) (L : ℕ) (I : ℕ → Finset ℕ) (x : ℕ → ℝ) (hL : I L=∅)
    (h : ∀ l<L+1, ∀ R, Test R → (∀ i ∈ I l, R (x i)=0) → 0≤radialEnergy 1 v l R) :
    IndexLE Trial (fun f => form₁ (fun x => v ‖x-c‖) f f) (∑ l ∈ range L, (2*l+1)*(I l).card) := by
  refine IndexLE.mono (fewBelow_trial (ρ:=0) hw ?_) (fun f hf => ⟨hf, by simp⟩)
  --> ⊢ FewBelow Test (form₁ fun x => v ‖x - c‖) 0 (∑ l ∈ range L, (2 * l + 1) * #(I l))
  refine IndexLE.of_conditions (isL2Form_form₁ hw).test.toIsSubspace ((range L).sigma fun l : ℕ => Icc (-l:ℤ) l ×ˢ I l) (fun a f => partialWave c a.1 a.2.1 f (x a.2.2)) ?_ ?_ ?_
  --> ⊢ ∀ a ∈ (range L).sigma fun l => Icc (-↑l) ↑l ×ˢ I l, LinearOn Test fun f => partialWave c a.fst a.snd.1 f (x a.snd.2)
  · intro a _ t f g hf hg
    --> a : (_ : ℕ) × ℤ × ℕ;  a✝ : a ∈ (range L).sigma fun l => Icc (-↑l) ↑l ×ˢ I l;  t : ℝ;  f g : Space → ℝ
    --> hf : Test f;  hg : Test g
    --> ⊢ (fun f => …) (t • f + g) = t * (fun f => partialWave c a.fst a.snd.1 f (x a.snd.2)) f + (fun f => partialWave c a.fst a.snd.1 f (x a.snd.2)) g
    have cf := hf.smooth.continuous
    --> cf : Continuous f
    have cg := hg.smooth.continuous
    --> cg : Continuous g
    simp only [partialWave, Pi.add_apply, Pi.smul_apply, smul_eq_mul, mul_add, mul_left_comm _ t]
    --> ⊢ ∫ (ω : Space), t * (solidHarmonic a.fst a.snd.1 ω * f (c + x a.snd.2 • ω)) + solidHarmonic a.fst a.snd.1 ω * g (c + x a.snd.2 • ω) ∂solidAngle = t * ∫ (ω : Space), solidHarmonic a.fst a.snd.1 ω * f (c + x a.snd.2 • ω) ∂solidAngle + ∫ (ω : Space), solidHarmonic a.fst a.snd.1 ω * g (c + x a.snd.2 • ω) ∂solidAngle
    rw [integral_add (integrable_solidAngle (by fun_prop)) (integrable_solidAngle (by fun_prop)), integral_const_mul]
  --> ⊢ #((range L).sigma fun l => Icc (-↑l) ↑l ×ˢ I l) ≤ ∑ l ∈ range L, (2 * l + 1) * #(I l)
  · rw [card_sigma]; refine sum_le_sum fun l _ => ?_
    --> l : ℕ;  x✝ : l ∈ range L  ⊢ #(Icc (-↑l) ↑l ×ˢ I l) ≤ (2 * l + 1) * #(I l)
    rw [card_product, Int.card_Icc]; gcongr; /-> ⊢ (↑l + 1 - -↑l).toNat ≤ 2 * l + 1 -/ omega
  --> ⊢ ∀ (f : Space → ℝ), Test f → (∀ a ∈ (range L).sigma fun l => Icc (-↑l) ↑l ×ˢ I l, partialWave c a.fst a.snd.1 f (x a.snd.2) = 0) → 0 ≤ form₁ (fun x => v ‖x - c‖) f f - 0 * ∫ (x : Space), f x ^ 2
  intro f hf z
  --> f : Space → ℝ;  hf : Test f
  --> z : ∀ a ∈ (range L).sigma fun l => Icc (-↑l) ↑l ×ˢ I l, partialWave c a.fst a.snd.1 f (x a.snd.2) = 0
  have := sum_radialEnergy_le (w:=1) (v:=v) c L hf (by simp) continuous_one.locallyIntegrable (Continuous.locallyIntegrable (by fun_prop)) measurable_one hv.measurable (fun R hR => h L (by omega) R hR (by simp [hL]))
  --> this : ∑ l ∈ range L, ∑ m ∈ Icc (-↑l) ↑l, radialEnergy 1 v l (partialWave c l m f) ≤ ∫ (x : Space), 1 ‖x - c‖ * (gradSq f x / 2) + v ‖x - c‖ * f x ^ 2
  refine le_trans (sum_nonneg fun l hl => sum_nonneg fun m hm => h l (by simp at hl; omega) _ (test_partialWave hf ..) fun i hi => z ⟨l,m,i⟩ (mem_sigma.2 ⟨hl,mem_product.2 ⟨hm,hi⟩⟩)) (this.trans ?_)
  --> ⊢ ∫ (x : Space), 1 ‖x - c‖ * (gradSq f x / 2) + v ‖x - c‖ * f x ^ 2 ≤ …
  simp [form₁, gradSq, sq, sum_div]
lemma dm_odd : ∀ k, k%2=1 → dm k=0
  | 0, h => by omega
  | 1, _ => by rw [dm]; simp
  | k+2, h => by rw [dm]; simp [dm_odd k (by omega)]
lemma mint {p : ℝ} (hp : 0<p) (k : ℕ) : Integrable fun x : ℝ => x^k*exp (-p*x^2) := by
  simpa using integrable_rpow_mul_exp_neg_mul_sq hp (s:=k) (by linarith [k.cast_nonneg (α:=ℝ)])
lemma mrec {p : ℝ} (hp : 0<p) (k : ℕ) : ∫ x : ℝ, x^(k+1)*exp (-p*x^2)=k/(2*p)*∫ x : ℝ, x^(k-1)*exp (-p*x^2) := …  -- left out, as it's proved elsewhere
lemma mom {p : ℝ} (hp : 0<p) : ∀ k : ℕ, ∫ x : ℝ, x^k*exp (-p*x^2)=dm k*√(π/p)/p^(k/2)
  | 0 => by rw [dm]; /-> ⊢ ∫ (x : ℝ), x ^ 0 * rexp (-p * x ^ 2) = (if 0 = 0 then 1 else if 0 = 1 then 0 else ↑(0 - 1) / 2 * dm (0 - 2)) * √(π / p) / p ^ (0 / 2) -/ simpa using integral_gaussian p
  | 1 => by rw [mrec hp 0, dm]; /-> ⊢ ↑0 / (2 * p) * ∫ (x : ℝ), x ^ (0 - 1) * rexp (-p * x ^ 2) = (if 1 = 0 then 1 else if 1 = 1 then 0 else ↑(1 - 1) / 2 * dm (1 - 2)) * √(π / p) / p ^ (1 / 2) -/ simp
  | k+2 => by rw [mrec hp, Nat.add_sub_cancel, mom hp k]; conv_rhs => rw [dm]
              --> ⊢ ↑(k + 1) / (2 * p) * (dm k * √(π / p) / p ^ (k / 2)) = (if k + 2 = 0 then 1 else if k + 2 = 1 then 0 else ↑(k + 2 - 1) / 2 * dm (k + 2 - 2)) * √(π / p) / p ^ ((k + 2) / 2)
              simp; /-> ⊢ (↑k + 1) / (2 * p) * (dm k * √(π / p) / p ^ (k / 2)) = (↑k + 1) / 2 * dm k * √(π / p) / p ^ (k / 2 + 1) -/ ring
lemma momz {p : ℝ} (hp : 0<p) (z P : ℝ) (k : ℕ) : ∫ x : ℝ, (x-z)^k*exp (-p*(x-z-P)^2)=∑ m ∈ range (k+1), bino k m*P^(k-m)*(dm m*√(π/p)/p^(m/2)) := by
  rw [← integral_add_right_eq_self _ (P+z)]
  --> ⊢ ∫ (x : ℝ), (x + (P + z) - z) ^ k * rexp (-p * (x + (P + z) - z - P) ^ 2) ∂volume = …
  simp only [← mom hp, ← integral_const_mul]
  --> ⊢ … = ∑ x ∈ range (k + 1), ∫ (a : ℝ), bino k x * P ^ (k - x) * (a ^ x * rexp (-p * a ^ 2))
  rw [← integral_finsetSum _ fun m _ => (mint hp m).const_mul _]; congr 1; ext x
  --> x : ℝ  ⊢ … = ∑ i ∈ range (k + 1), bino k i * P ^ (k - i) * (x ^ i * rexp (-p * x ^ 2))
  rw [show x+(P+z)-z=x+P by ring, add_sub_cancel_right, add_pow, sum_mul]; cs; rw [bino]; /-> x✝ : x✝¹ ∈ range (k + 1)  ⊢ x ^ x✝¹ * P ^ (k - x✝¹) * ↑(k.choose x✝¹) * rexp (-p * x ^ 2) = ↑(k.choose x✝¹) * P ^ (k - x✝¹) * (x ^ x✝¹ * rexp (-p * x ^ 2)) -/ ring
def rawg (p u w : ℝ) (n k : ℕ) := exp (u*(u/p)-w)*√(π/p)^3*(u/p)^k/p^n
lemma mom3 {p : ℝ} (hp : 0<p) (z u w : ℝ) (a b k : ℕ) : ∫ x : Space, x 0^a*x 1^b*(x 2-z)^k*exp (-p*(x 0^2+x 1^2+(x 2-z)^2)+2*u*(x 2-z)-w)
    = dm a*dm b*∑ m ∈ range (k+1), bino k m*dm m*rawg p u w (a/2+b/2+m/2) (k-m) := by
  have := HermiteGaussian.integral_prod_coord ![fun x => x^a*exp (-p*x^2), fun x => x^b*exp (-p*x^2), fun x => (x-z)^k*exp (-p*(x-z-u/p)^2)]
  --> this : ∫ (x : Space), ∏ k_1, ![fun x => x ^ a * rexp (-p * x ^ 2), fun x => x ^ b * rexp (-p * x ^ 2), fun x => (x - z) ^ k * rexp (-p * (x - z - u / p) ^ 2)] k_1 (x.ofLp k_1) = ∏ k_1, ∫ (x : ℝ), ![fun x => x ^ a * rexp (-p * x ^ 2), fun x => x ^ b * rexp (-p * x ^ 2), fun x => (x - z) ^ k * rexp (-p * (x - z - u / p) ^ 2)] k_1 x
  simp only [Fin.prod_univ_three, Matrix.cons_val, mom hp, momz hp] at this
  --> this : ∫ (x : Space), x.ofLp 0 ^ a * rexp (-p * x.ofLp 0 ^ 2) * (x.ofLp 1 ^ b * rexp (-p * x.ofLp 1 ^ 2)) * ((x.ofLp 2 - z) ^ k * rexp (-p * (x.ofLp 2 - z - u / p) ^ 2)) = dm a * √(π / p) / p ^ (a / 2) * (dm b * √(π / p) / p ^ (b / 2)) * ∑ m ∈ range (k + 1), bino k m * (u / p) ^ (k - m) * (dm m * √(π / p) / p ^ (m / 2))
  have := congrArg (exp (u*(u/p)-w)* ·) this
  --> this : rexp (u * (u / p) - w) * … = rexp (u * (u / p) - w) * (… * …)
  simp only [← integral_const_mul] at this
  --> this : ∫ (a_1 : Space), rexp (u * (u / p) - w) * (a_1.ofLp 0 ^ a * rexp (-p * a_1.ofLp 0 ^ 2) * (a_1.ofLp 1 ^ b * rexp (-p * a_1.ofLp 1 ^ 2)) * ((a_1.ofLp 2 - z) ^ k * rexp (-p * (a_1.ofLp 2 - z - u / p) ^ 2))) = …
  refine Eq.trans ?_ (this.trans ?_)
  --> ⊢ … = ∫ (a_1 : Space), rexp (u * (u / p) - w) * (a_1.ofLp 0 ^ a * rexp (-p * a_1.ofLp 0 ^ 2) * (a_1.ofLp 1 ^ b * rexp (-p * a_1.ofLp 1 ^ 2)) * ((a_1.ofLp 2 - z) ^ k * rexp (-p * (a_1.ofLp 2 - z - u / p) ^ 2)))
  · congr 1; ext x
    --> x : Space
    --> ⊢ … = rexp (u * (u / p) - w) * (x.ofLp 0 ^ a * rexp (-p * x.ofLp 0 ^ 2) * (x.ofLp 1 ^ b * rexp (-p * x.ofLp 1 ^ 2)) * ((x.ofLp 2 - z) ^ k * rexp (-p * (x.ofLp 2 - z - u / p) ^ 2)))
    rw [show -p*(x 0^2+x 1^2+(x 2-z)^2)+2*u*(x 2-z)-w=(u*(u/p)-w)+ -p*x 0^2+ -p*x 1^2+ -p*(x 2-z-u/p)^2 by field_simp; /-> ⊢ p * (-(p * …) + (x.ofLp 2 - z) * 2 * u - w) = u ^ 2 - p * w + -(p ^ 2 * x.ofLp 0 ^ 2) + -(p ^ 2 * x.ofLp 1 ^ 2) + -(p * (x.ofLp 2 - z) - u) ^ 2 -/ ring]
    --> ⊢ … * rexp (u * (u / p) - w + -p * x.ofLp 0 ^ 2 + -p * x.ofLp 1 ^ 2 + -p * (x.ofLp 2 - z - u / p) ^ 2) = …
    simp only [exp_add]; /-> ⊢ … * (rexp (u * (u / p) - w) * rexp (-p * x.ofLp 0 ^ 2) * rexp (-p * x.ofLp 1 ^ 2) * …) = rexp (u * (u / p) - w) * (x.ofLp 0 ^ a * rexp (-p * x.ofLp 0 ^ 2) * (x.ofLp 1 ^ b * rexp (-p * x.ofLp 1 ^ 2)) * ((x.ofLp 2 - z) ^ k * rexp (-p * (x.ofLp 2 - z - u / p) ^ 2))) -/ ring
  --> ⊢ rexp (u * (u / p) - w) * (dm a * √(π / p) / p ^ (a / 2) * (dm b * √(π / p) / p ^ (b / 2)) * ∑ m ∈ range (k + 1), bino k m * (u / p) ^ (k - m) * (dm m * √(π / p) / p ^ (m / 2))) = …
  · simp only [mul_sum, rawg]; cs; /-> x✝ : x✝¹ ∈ range (k + 1)  ⊢ rexp (u * (u / p) - w) * (… * (bino k x✝¹ * (u / p) ^ (k - x✝¹) * (dm x✝¹ * √(π / p) / p ^ (x✝¹ / 2)))) = dm a * dm b * (bino k x✝¹ * dm x✝¹ * (rexp (u * (u / p) - w) * √(π / p) ^ 3 * (u / p) ^ (k - x✝¹) / p ^ (a / 2 + b / 2 + x✝¹ / 2))) -/ ring

end W
end
end

-- Module EriA
def EriA.Facts : Prop :=
  (∀ «p» : ℕ, «p» < Numerics.«Ano» → (∀ «i» : ℕ, «i» < Numerics.«Anp» → (((Numerics.«Apc» «i») = (Numerics.«Aoc» «p»)) ∨ ((Numerics.«Aco» «p» «i») = (0 : ℝ))))) ∧
  (∀ «p» : ℕ, «p» < Numerics.«Ano» → ((∀ «j» : ℕ, «j» < (Numerics.«Azc» «p») → (((Numerics.«Azi» «p» «j») < … (the rest restates the numerics in Lean)
section
noncomputable section
open QM Finset Numerics Real

namespace WA
open W
variable [Fact Ker.Facts]
variable [Fact EriA.Facts]
theorem cz0 : type_of% (Fact.out : EriA.Facts).1 := (Fact.out : EriA.Facts).1
theorem zok : type_of% (Fact.out : EriA.Facts).2.1 := (Fact.out : EriA.Facts).2.1
theorem hpar : type_of% (Fact.out : EriA.Facts).2.2.1 := (Fact.out : EriA.Facts).2.2.1
theorem k1 : type_of% (Fact.out : EriA.Facts).2.2.2.1 := (Fact.out : EriA.Facts).2.2.2.1
theorem k2 : type_of% (Fact.out : EriA.Facts).2.2.2.2.1 := (Fact.out : EriA.Facts).2.2.2.2.1
theorem k3 : type_of% (Fact.out : EriA.Facts).2.2.2.2.2.1 := (Fact.out : EriA.Facts).2.2.2.2.2.1
theorem k4 : type_of% (Fact.out : EriA.Facts).2.2.2.2.2.2.1 := (Fact.out : EriA.Facts).2.2.2.2.2.2.1
theorem k5 : type_of% (Fact.out : EriA.Facts).2.2.2.2.2.2.2.1 := (Fact.out : EriA.Facts).2.2.2.2.2.2.2.1
lemma sa0 (s) : 0<Asa s := lt_max_of_lt_right (by norm_num)
lemma pp0 (s) : 0<App s := add_pos (sa0 _) (sa0 _)
def pr (i) := gto (Asa (Ash i)) (ax (Asz (Ash i))) fun k => Apl i k
@[fun_prop] lemma pr_t (i) : Trial (pr i) := by have := sa0 (Ash i); unfold pr; /-> this : 0 < Asa (Ash i)  ⊢ Trial (gto (Asa (Ash i)) (ax (Asz (Ash i))) fun k => Apl i ↑k) -/ fun_prop (disch := assumption)
def orb (p : ℕ) (x : Space) := ∑ i ∈ range Anp, Aco p i*pr i x
@[fun_prop] lemma orb_t (i) : Trial (orb i) := by unfold orb; fun_prop
def hf (s l) (x : Space) := hermiteGauss (App s) l (ax (Apz s)-x)
@[fun_prop] lemma hf_t (s l) : Trial (hf s l) := by have := pp0 s; unfold hf; fun_prop (disch := assumption)
def hh (c a) := hf (Ahp c a) fun k => Ahl c a k
lemma hh_r (c a) : Rapid (hh c a) := (hf_t _ _).rapid
lemma axk (s) (k : Fin 3) : ax (Asz s) k=Asx s k := by fin_cases k <;> rfl
lemma ov_eq (i j) : ∫ x, pr i x*pr j x=Aov i j := by
  rw [pr, pr, gto_overlap (add_pos (sa0 _) (sa0 _)), Aov, prod_range]; /-> ⊢ ∏ k, qm_overlap (Asa (Ash i)) ((ax (Asz (Ash i))).ofLp k) (Apl i ↑k) (Asa (Ash j)) ((ax (Asz (Ash j))).ofLp k) (Apl j ↑k) = ∏ i_1, qm_overlap (Asa (Ash i)) (Asx (Ash i) ↑i_1) (Apl i ↑i_1) (Asa (Ash j)) (Asx (Ash j) ↑i_1) (Apl j ↑i_1) -/ simp only [axk]
def s1 (c) (f : ℕ → ℝ) (b) := ∑ t ∈ range (Adg c b 0+1), if Aex c b 0 t=0 then 0 else Aex c b 0 t*∑ u ∈ range (Adg c b 1+1), if Aex c b 1 u=0 then 0 else Aex c b 1 u*∑ v ∈ range (Adg c b 2+1), Aex c b 2 v*f (Ahix (Asp c b) t u v)
def s2 (c) (f : ℕ → ℝ) (b) := ∑ j ∈ range (Azc (Ab2 c b)), Aco (Ab2 c b) (Azi (Ab2 c b) j)*f (Aix1 (Aa2 c b) (Azi (Ab2 c b) j))
def s3 (c) (f : ℕ → ℝ) (b) := ∑ j ∈ range (Azc (Aa3 c b)), Aco (Aa3 c b) (Azi (Aa3 c b) j)*f (Aix2 (Azi (Aa3 c b) j) (Ab3 c b))
lemma sparse {n m} {I V : ℕ → ℕ} {c : ℕ → ℝ} (a : ∀ j < m, I j<n ∧ V (I j)=j) (b : ∀ i<n, (V i < m ∧ I (V i)=i) ∨ c i=0) (f : ℕ → ℝ) : ∑ i ∈ range n, c i*f i=∑ j ∈ range m, c (I j)*f (I j) := …  -- left out, as it's much like another proof
def ch (c f) := s3 c (s2 c (s1 c f))
lemma ch0 (c b) : ch c (fun _ => 0) b=0 := by simp [ch,s1,s2,s3]
lemma lin_orb {L} (hL : Lin L) (p) {g} (hg : Trial g) : L (fun x => g x*orb p x)=∑ i ∈ range Anp, Aco p i*L fun x => g x*pr i x := by
  rw [← hL _ _ _ (by fun_prop)]; /-> ⊢ (L fun x => g x * orb p x) = L fun x => ∑ i ∈ range Anp, Aco p i * (g x * pr i x) -/ simp only [orb, mul_sum, mul_left_comm]
lemma chain {L} (hL : Lin L) {c f} (hc : c<4) (h : ∀ a<Anh c, L (hh c a)=f a) (b) (hb : b<An3 c) : L (fun x => orb (Ab3 c b) x*orb (Aa3 c b) x)=ch c f b := by
  have h1 (b) (hb : b<An1 c) : L (fun x => pr (Aa1 c b) x*pr (Ab1 c b) x)=s1 c f b := by
    obtain ⟨e0,e1,k⟩ := k1 c hc b hb
    --> e0 : Aps (Asp c b) 0 = Ash (Aa1 c b);  e1 : Aps (Asp c b) 1 = Ash (Ab1 c b)
    --> k : ∀ t < Adg c b 0 + 1, ∀ u < Adg c b 1 + 1, ∀ v < Adg c b 2 + 1, Aex c b 0 t = 0 ∨ Aex c b 1 u = 0 ∨ Ahix (Asp c b) t u v < Anh c ∧ Ahp c (Ahix (Asp c b) t u v) = Asp c b ∧ Ahl c (Ahix (Asp c b) t u v) 0 = t ∧ Ahl c (Ahix (Asp c b) t u v) 1 = u ∧ Ahl c (Ahix (Asp c b) t u v) 2 = v
    have pc : productCentre (Asa (Ash (Aa1 c b))) (ax (Asz (Ash (Aa1 c b)))) (Asa (Ash (Ab1 c b))) (ax (Asz (Ash (Ab1 c b))))=ax (Apz (Asp c b)) := by
      ext k; /-> k : Fin 3  ⊢ (productCentre (Asa (Ash (Aa1 c b))) (ax (Asz (Ash (Aa1 c b)))) (Asa (Ash (Ab1 c b))) (ax (Asz (Ash (Ab1 c b))))).ofLp k = (ax (Apz (Asp c b))).ofLp k -/ fin_cases k <;> simp [productCentre, Apz, App, e0, e1]
    have this (x : Space) : pr (Aa1 c b) x*pr (Ab1 c b) x=∑ t ∈ range (Adg c b 0+1), Aex c b 0 t*∑ u ∈ range (Adg c b 1+1), Aex c b 1 u*∑ v ∈ range (Adg c b 2+1), Aex c b 2 v*hf (Asp c b) ![t,u,v] x := by
      rw [pr, pr, gto_mul (add_pos (sa0 _) (sa0 _)), pc]; simp only [hf, App, e0, e1]; rfl
    simp only [this]
    --> ⊢ (L fun x => ∑ t ∈ range (Adg c b 0 + 1), Aex c b 0 t * ∑ u ∈ range (Adg c b 1 + 1), Aex c b 1 u * ∑ v ∈ range (Adg c b 2 + 1), Aex c b 2 v * hf (Asp c b) ![t, u, v] x) = s1 c f b
    rw [hL _ _ _ (by fun_prop), s1]; csum t ht; split_ifs with z; /-> t : ℕ;  ht : t < Adg c b 0 + 1;  z : Aex c b 0 t = 0  ⊢ (Aex c b 0 t * L fun x => …) = 0 -/ simp [z]
    --> t : ℕ;  ht : t < Adg c b 0 + 1;  z : ¬Aex c b 0 t = 0
    --> ⊢ (Aex c b 0 t * L fun x => …) = Aex c b 0 t * ∑ u ∈ range (Adg c b 1 + 1), if Aex c b 1 u = 0 then 0 else Aex c b 1 u * ∑ v ∈ range (Adg c b 2 + 1), Aex c b 2 v * f (Ahix (Asp c b) t u v)
    rw [hL _ _ _ (by fun_prop)]; congr 1; csum u hu; split_ifs with z'; /-> u : ℕ;  hu : u < Adg c b 1 + 1;  z' : Aex c b 1 u = 0  ⊢ (Aex c b 1 u * L fun x => ∑ v ∈ range (Adg c b 2 + 1), Aex c b 2 v * hf (Asp c b) ![t, u, v] x) = 0 -/ simp [z']
    --> u : ℕ;  hu : u < Adg c b 1 + 1;  z' : ¬Aex c b 1 u = 0  ⊢ (Aex c b 1 u * L fun x => …) = …
    rw [hL _ _ _ (by fun_prop)]; congr 1; csum v hv
    --> v : ℕ;  hv : v < Adg c b 2 + 1
    --> ⊢ Aex c b 2 v * L (hf (Asp c b) ![t, u, v]) = Aex c b 2 v * f (Ahix (Asp c b) t u v)
    obtain ⟨a,b,c,d,e⟩ := ((k t ht u hu v hv).resolve_left z).resolve_left z'
    --> hc : c✝ < 4;  h : ∀ a < Anh c✝, L (hh c✝ a) = f a;  hb✝ : b✝¹ < An3 c✝;  hb : b✝ < An1 c✝
    --> e0 : Aps (Asp c✝ b✝) 0 = Ash (Aa1 c✝ b✝);  e1 : Aps (Asp c✝ b✝) 1 = Ash (Ab1 c✝ b✝)
    --> k : ∀ t < Adg c✝ b✝ 0 + 1, ∀ u < Adg c✝ b✝ 1 + 1, ∀ v < Adg c✝ b✝ 2 + 1, Aex c✝ b✝ 0 t = 0 ∨ Aex c✝ b✝ 1 u = 0 ∨ Ahix (Asp c✝ b✝) t u v < Anh c✝ ∧ Ahp c✝ (Ahix (Asp c✝ b✝) t u v) = Asp c✝ b✝ ∧ Ahl c✝ (Ahix (Asp c✝ b✝) t u v) 0 = t ∧ Ahl c✝ (Ahix (Asp c✝ b✝) t u v) 1 = u ∧ Ahl c✝ (Ahix (Asp c✝ b✝) t u v) 2 = v
    --> pc : productCentre (Asa (Ash (Aa1 c✝ b✝))) (ax (Asz (Ash (Aa1 c✝ b✝)))) (Asa (Ash (Ab1 c✝ b✝))) (ax (Asz (Ash (Ab1 c✝ b✝)))) = ax (Apz (Asp c✝ b✝))
    --> this : ∀ (x : Space), pr (Aa1 c✝ b✝) x * pr (Ab1 c✝ b✝) x = ∑ t ∈ range (Adg c✝ b✝ 0 + 1), Aex c✝ b✝ 0 t * ∑ u ∈ range (Adg c✝ b✝ 1 + 1), Aex c✝ b✝ 1 u * ∑ v ∈ range (Adg c✝ b✝ 2 + 1), Aex c✝ b✝ 2 v * hf (Asp c✝ b✝) ![t, u, v] x
    --> ht : t < Adg c✝ b✝ 0 + 1;  z : ¬Aex c✝ b✝ 0 t = 0;  hu : u < Adg c✝ b✝ 1 + 1;  z' : ¬Aex c✝ b✝ 1 u = 0
    --> hv : v < Adg c✝ b✝ 2 + 1;  a : Ahix (Asp c✝ b✝) t u v < Anh c✝
    --> b : Ahp c✝ (Ahix (Asp c✝ b✝) t u v) = Asp c✝ b✝;  c : Ahl c✝ (Ahix (Asp c✝ b✝) t u v) 0 = t
    --> d : Ahl c✝ (Ahix (Asp c✝ b✝) t u v) 1 = u;  e : Ahl c✝ (Ahix (Asp c✝ b✝) t u v) 2 = v
    --> ⊢ Aex c✝ b✝ 2 v * L (hf (Asp c✝ b✝) ![t, u, v]) = Aex c✝ b✝ 2 v * f (Ahix (Asp c✝ b✝) t u v)
    rw [← h _ a, hh, b]; congr 3; ext k; /-> k : Fin (Nat.succ 2)  ⊢ ![t, u, v] k = Ahl c✝ (Ahix (Asp c✝ b✝) t u v) ↑k -/ fin_cases k <;> simp [c,d,e]
  have h2 (b) (hb : b<An2 c) : L (fun x => pr (Aa2 c b) x*orb (Ab2 c b) x)=s2 c (s1 c f) b := by
    obtain ⟨x,y,z⟩ := zok _ (k2 c hc b hb).1
    --> x : ∀ j < Azc (Ab2 c b), Azi (Ab2 c b) j < Anp ∧ Azv (Ab2 c b) (Azi (Ab2 c b) j) = j
    --> y : ∀ i < Anp, Azv (Ab2 c b) i < Azc (Ab2 c b) ∧ Azi (Ab2 c b) (Azv (Ab2 c b) i) = i ∨ Aco (Ab2 c b) i = 0
    --> z : ∀ j < Azc (Ab2 c b), Apc (Azi (Ab2 c b) j) = Aoc (Ab2 c b)
    rw [lin_orb hL _ (pr_t _), s2, sparse x y]; csum j hj
    --> j : ℕ;  hj : j < Azc (Ab2 c b)
    --> ⊢ (Aco (Ab2 c b) (Azi (Ab2 c b) j) * L fun x => pr (Aa2 c b) x * pr (Azi (Ab2 c b) j) x) = Aco (Ab2 c b) (Azi (Ab2 c b) j) * s1 c f (Aix1 (Aa2 c b) (Azi (Ab2 c b) j))
    have hi := (x j hj).1; have z := z j hj; generalize Azi (Ab2 c b) j=i at hi z ⊢
    --> i : ℕ;  hi : i < Anp;  z : Apc i = Aoc (Ab2 c b)
    --> ⊢ (Aco (Ab2 c b) i * L fun x => pr (Aa2 c b) x * pr i x) = Aco (Ab2 c b) i * s1 c f (Aix1 (Aa2 c b) i)
    · obtain ⟨a,d,e⟩ := ((k2 c hc b hb).2 i hi).resolve_left (not_not.2 z)
      --> a : Aix1 (Aa2 c b) i < An1 c;  d : Aa1 c (Aix1 (Aa2 c b) i) = max (Aa2 c b) i
      --> e : Ab1 c (Aix1 (Aa2 c b) i) = min (Aa2 c b) i
      rw [← h1 _ a, d, e]; /-> ⊢ … = Aco (Ab2 c b) i * L fun x => pr (max (Aa2 c b) i) x * pr (min (Aa2 c b) i) x -/ rcases le_total (Aa2 c b) i with g|g <;> simp [g, mul_comm]
  obtain ⟨x,y,z⟩ := zok _ (k4 c hc b hb).1
  --> x : ∀ j < Azc (Aa3 c b), Azi (Aa3 c b) j < Anp ∧ Azv (Aa3 c b) (Azi (Aa3 c b) j) = j
  --> y : ∀ i < Anp, Azv (Aa3 c b) i < Azc (Aa3 c b) ∧ Azi (Aa3 c b) (Azv (Aa3 c b) i) = i ∨ Aco (Aa3 c b) i = 0
  --> z : ∀ j < Azc (Aa3 c b), Apc (Azi (Aa3 c b) j) = Aoc (Aa3 c b)
  rw [lin_orb hL _ (orb_t _), ch, s3, sparse x y]; csum j hj
  --> j : ℕ;  hj : j < Azc (Aa3 c b)
  --> ⊢ (Aco (Aa3 c b) (Azi (Aa3 c b) j) * L fun x => orb (Ab3 c b) x * pr (Azi (Aa3 c b) j) x) = Aco (Aa3 c b) (Azi (Aa3 c b) j) * s2 c (s1 c f) (Aix2 (Azi (Aa3 c b) j) (Ab3 c b))
  have hi := (x j hj).1; have z := z j hj; generalize Azi (Aa3 c b) j=i at hi z ⊢
  --> i : ℕ;  hi : i < Anp;  z : Apc i = Aoc (Aa3 c b)
  --> ⊢ (Aco (Aa3 c b) i * L fun x => orb (Ab3 c b) x * pr i x) = Aco (Aa3 c b) i * s2 c (s1 c f) (Aix2 i (Ab3 c b))
  · obtain ⟨a,d,e⟩ := (k3 c hc b hb i hi).resolve_left (not_not.2 z)
    --> a : Aix2 i (Ab3 c b) < An2 c;  d : Aa2 c (Aix2 i (Ab3 c b)) = i
    --> e : Ab2 c (Aix2 i (Ab3 c b)) = Ab3 c b
    rw [← h2 _ a, d, e]; /-> ⊢ … = Aco (Aa3 c b) i * L fun x => pr i x * orb (Ab3 c b) x -/ simp [mul_comm]
lemma cc4 (p q) : Acx p q<4 := by unfold Acx xr; /-> ⊢ (Aoc p + Aoc q) % 2 + 2 * ((Aoc p / 2 + Aoc q / 2) % 2) < 4 -/ omega
lemma chain' {L} (hL : Lin L) {p q f} (hp : p<Ano) (hq : q<Ano) (h : ∀ a<Anh (Acx p q), L (hh (Acx p q) a)=f a) : L (fun x => orb p x*orb q x)=ch (Acx p q) f (Aix3 p q) := by
  obtain ⟨a,-,⟨b,c⟩|⟨b,c⟩⟩ := k5 p hp q hq <;> rw [← chain hL (cc4 _ _) h _ a, b, c]
  --> a : Aix3 p q < An3 (Acx p q);  b : Aa3 (Acx p q) (Aix3 p q) = p;  c : Ab3 (Acx p q) (Aix3 p q) = q
  --> ⊢ (L fun x => orb p x * orb q x) = L fun x => orb q x * orb p x
  simp only [mul_comm]
def KK (x : Space) : ℝ := ker 2 ‖x‖
lemma KKw : Weight KK := by unfold KK; /-> ⊢ Weight fun x => ker 2 ‖x‖ -/ exact (ker_slow (by omega) (by fun_prop)).weight
lemma KKf : KF KK Akf := KF_GS (gt0 2 (by omega))
def uu0 (c a b) := ch c (fun h => ch c (fun k => Arr c h k) a) b
def uu (c a b) := if c=0 then uu0 0 a b else if c=1 then uu0 1 a b else if c=2 then uu0 2 a b else uu0 3 a b
def eri (p q r s) := if Acx p q=Acx r s then uu (Acx p q) (Aix3 p q) (Aix3 r s) else 0
lemma eri_eq {p q r s} (hp : p<Ano) (hq : q<Ano) (hr : r<Ano) (hs : s<Ano) : II KK (fun x => orb r x*orb s x) (fun x => orb p x*orb q x)=eri p q r s := by
  have u (c a b) (h : c<4) : uu c a b=uu0 c a b := by interval_cases c <;> simp [uu]
  have L := linL (f:=fun x => orb p x*orb q x) KKw (by fun_prop)
  --> L : Lin fun x => II KK x fun x => orb p x * orb q x
  have km (s t n) : Akm s t n=Akf (App s) (App t) (Apz s-Apz t) n := by unfold Akm Akt; /-> ⊢ (if n ≤ Aspl s + Aspl t then if n ≤ Aspl s + Aspl t then … else 0 else Akf (App s) (App t) (Apz s - Apz t) n) = Akf (App s) (App t) (Apz s - Apz t) n -/ split_ifs <;> rfl
  unfold eri; split_ifs with h
  --> h : Acx p q = Acx r s
  --> ⊢ (II KK (fun x => orb r x * orb s x) fun x => orb p x * orb q x) = uu (Acx p q) (Aix3 p q) (Aix3 r s)
  · rw [u _ _ _ (cc4 _ _), uu0]; nth_rw 1 [h]
    --> ⊢ … = ch (Acx r s) (fun h => ch (Acx p q) (fun k => Arr (Acx p q) h k) (Aix3 p q)) (Aix3 r s)
    refine chain' L hr hs fun a _ => chain' (linR KKw (hh_r _ _)) hp hq fun b _ => (KKf _ _ _ _ _ _ (pp0 _) (pp0 _)).trans ?_
    --> a : ℕ;  x✝¹ : a < Anh (Acx r s);  b : ℕ;  x✝ : b < Anh (Acx p q)
    --> ⊢ (-1) ^ (Ahl (Acx p q) b ↑0 + Ahl (Acx p q) b ↑1 + Ahl (Acx p q) b ↑2) * RF ((fun k => Ahl (Acx r s) a ↑k) + fun k => Ahl (Acx p q) b ↑k) (Apz (Ahp (Acx r s) a) - Apz (Ahp (Acx p q) b)) (Akf (App (Ahp (Acx r s) a)) (App (Ahp (Acx p q) b)) (Apz (Ahp (Acx r s) a) - Apz (Ahp (Acx p q) b))) = Arr (Acx p q) a b
    simp only [Arr, km, h]; rfl
  --> h : ¬Acx p q = Acx r s  ⊢ (II KK (fun x => orb r x * orb s x) fun x => orb p x * orb q x) = 0
  · refine (chain' L hr hs fun a ha => (chain' (linR KKw (hh_r _ _)) hp hq fun b hb => (KKf _ _ _ _ _ _ (pp0 _) (pp0 _)).trans ?_).trans (ch0 _ _)).trans (ch0 _ _)
    --> a : ℕ;  ha : a < Anh (Acx r s);  b : ℕ;  hb : b < Anh (Acx p q)
    --> ⊢ (-1) ^ (Ahl (Acx p q) b ↑0 + Ahl (Acx p q) b ↑1 + Ahl (Acx p q) b ↑2) * RF ((fun k => Ahl (Acx r s) a ↑k) + fun k => Ahl (Acx p q) b ↑k) (Apz (Ahp (Acx r s) a) - Apz (Ahp (Acx p q) b)) (Akf (App (Ahp (Acx r s) a)) (App (Ahp (Acx p q) b)) (Apz (Ahp (Acx r s) a) - Apz (Ahp (Acx p q) b))) = 0
    have x := hpar _ (cc4 _ _) a ha
    --> x : Ahl (Acx r s) a 0 % 2 + 2 * (Ahl (Acx r s) a 1 % 2) = Acx r s
    have y := hpar _ (cc4 _ _) b hb
    --> y : Ahl (Acx p q) b 0 % 2 + 2 * (Ahl (Acx p q) b 1 % 2) = Acx p q
    by_cases z : Ahl (Acx r s) a 0%2=Ahl (Acx p q) b 0%2
    --> z : Ahl (Acx r s) a 0 % 2 = Ahl (Acx p q) b 0 % 2
    · have : cz (Ahl (Acx r s) a 1+Ahl (Acx p q) b 1)=0 := coef0 _ _ (by omega)
      simp [RF, this]
    --> z : ¬Ahl (Acx r s) a 0 % 2 = Ahl (Acx p q) b 0 % 2
    · have : cz (Ahl (Acx r s) a 0+Ahl (Acx p q) b 0)=0 := coef0 _ _ (by omega)
      simp [RF, this]

end WA
end
end

-- Module PotA
def PotA.Facts : Prop :=
  ((∀ «k» : ℕ, «k» < (3 : ℕ) → (∀ «j» : ℕ, «j» < (Numerics.«Avn» «k») → ((0 : ℝ) ≤ (Numerics.«Avt» «k» «j»)))) ∧ ((∀ «k» : ℕ, «k» < (3 : ℕ) → ((0 : ℝ) < (Numerics.«Ath» «k»))) ∧ ((0 : ℕ) < Numerics.«ANR»))) ∧
  (∀ «k» : ℕ, «k» < (3 : ℕ) → (∀ «l» : ℕ, «l» < (Numerics.«ALR» + (1 : ℕ)) → ((∀ «i» : ℕ, «i» < Numerics.«ANR» → ((Numerics.«Arc» «k» «l» «i») ≤ ((((Nat.cast «l» : ℝ)) * (((Nat.cast «l» : ℝ)) + (1 : ℝ))) + (Numerics.«Avm» «k» «i»)))) ∧ ((0 : ℝ) ≤ (Numerics.«Afv» (Numerics.«Afn» «k» «l» Numerics.«ANR»)))))) ∧
  (∀ «k» : ℕ, «k» < (3 : ℕ) → (((Numerics.«Avtail» «k» (Numerics.«Agr» Numerics.«ANR»)) ≤ (Numerics.«Avc» «k» (0 : ℕ))) ∧ (((Numerics.«Ann» «k» Numerics.«ALR») = (0 : ℕ)) ∧ ((∑ «l» ∈ Finset.range Numerics.«ALR», ((((2 : ℕ) * «l») + (1 : ℕ)) * (Numerics.«Ann» «k» «l»))) = (Numerics.«Acnt» «k»))))) ∧
  True
section
noncomputable section
open QM Finset Numerics Real

namespace WA
open W
variable [Fact Ker.Facts]
variable [Fact EriA.Facts]
variable [Fact PotA.Facts]
theorem v0 : type_of% (Fact.out : PotA.Facts).1 := (Fact.out : PotA.Facts).1
theorem rok : type_of% (Fact.out : PotA.Facts).2.1 := (Fact.out : PotA.Facts).2.1
theorem rcnt : type_of% (Fact.out : PotA.Facts).2.2.1 := (Fact.out : PotA.Facts).2.2.1
lemma vt0 (k) : ∀ j<Avn k, 0≤Avt k j := fun j h => by
  --> ⊢ 0 ≤ Avt k j
  by_cases hk : k<3
  --> hk : k < 3
  · exact v0.1 k hk j h
  --> hk : ¬k < 3
  · simp [Avt, not_lt.1 hk]
def vv (k) (x : Space) := GS (Avn k) (Avc k) (Avt k) ‖x-ax (zp k)‖
@[fun_prop] lemma vv_s (k) : Slow (vv k) := .of_bounded (by unfold vv; fun_prop) _ fun _ => GS_bd0 (vt0 k) _
lemma vv3 (x) : vv 3 x=1 := by simp [vv, GS, Avn, Avc, Avt]
lemma count {k} (hk : k<3) : IndexLE Trial (fun f => form₁ (fun x => vv k x/Ath k) f f) (Acnt k) := by
  obtain ⟨a,b,c⟩ := rcnt k hk
  --> a : Avtail k (Agr ANR) ≤ Avc k 0;  b : Ann k ALR = 0
  --> c : ∑ l ∈ range ALR, (2 * l + 1) * Ann k l = Acnt k
  have th := v0.2.1 k hk
  --> th : 0 < Ath k
  have e (l) : Ann k l=((range ANR).filter fun i => Afn k l i<500*2^30).card := (card_filter _ _).symm
  simp only [e] at b c; rw [← c]
  --> b : #({i ∈ range ANR | Afn k ALR i < 500 * 2 ^ 30}) = 0
  --> c : ∑ x ∈ range ALR, (2 * x + 1) * #({i ∈ range ANR | Afn k x i < 500 * 2 ^ 30}) = Acnt k
  --> ⊢ IndexLE Trial … (∑ x ∈ range ALR, (2 * x + 1) * #({i ∈ range ANR | Afn k x i < 500 * 2 ^ 30}))
  refine rad_count (v:=fun r => GS (Avn k) (Avc k) (Avt k) r/Ath k) (by fun_prop) (ax (zp k)) (by change Weight fun x => vv k x/_; fun_prop) _ _ (grid ANR) (card_eq_zero.1 b) fun l hl R hR z => ?_
  --> l : ℕ;  hl : l < ALR + 1;  R : ℝ → ℝ;  hR : Test R
  --> z : ∀ i ∈ {i ∈ range ANR | Afn k l i < 500 * 2 ^ 30}, R (grid ANR i) = 0
  --> ⊢ 0 ≤ radialEnergy 1 (fun r => GS (Avn k) (Avc k) (Avt k) r / Ath k) l R
  obtain ⟨x,y⟩ := rok k hk l hl
  --> x : ∀ i < ANR, Arc k l i ≤ ↑l * (↑l + 1) + Avm k i;  y : 0 ≤ Afv (Afn k l ANR)
  refine ric hR (by fun_prop) l v0.2.2 (g:=fun i => Agv (Afn k l i)) (f:=fun i => Afv (Afn k l i)) (m:=Avm k) (fun i _ r u v => ?_) (fun i hi => max_le_iff.1 (x i hi)) (fun i hi => ?_) y fun r hr => ?_
  --> i : ℕ;  x✝ : i < ANR;  r : ℝ;  u : grid ANR i ≤ r;  v : r ≤ grid ANR (i + 1)
  --> ⊢ Avm k i ≤ 2 * r ^ 2 * (GS (Avn k) (Avc k) (Avt k) r / Ath k)
  · have t : |GS (Avn k) (Avc k) (Avt k) r-Avval k (Agr i)| ≤ Averr k (Agr i) (Agr (i+1)) := GS_err (vt0 k) (grid0 _ _) u v
    have g := grid0 ANR i
    --> g : 0 ≤ grid ANR i
    have g' := g.trans u
    --> g' : 0 ≤ r
    trans 2*r^2*Avl k i
    --> ⊢ Avm k i ≤ 2 * r ^ 2 * Avl k i
    · rcases le_total 0 (Avl k i) with h|h
      --> h : 0 ≤ Avl k i
      · exact min_le_of_left_le (by unfold Agr; /-> ⊢ 2 * grid ANR i ^ 2 * Avl k i ≤ 2 * r ^ 2 * Avl k i -/ gcongr)
      --> h : Avl k i ≤ 0
      · exact min_le_of_right_le (mul_le_mul_of_nonpos_right (by unfold Agr; gcongr) h)
    --> ⊢ 2 * r ^ 2 * Avl k i ≤ 2 * r ^ 2 * (GS (Avn k) (Avc k) (Avt k) r / Ath k)
    · unfold Avl; gcongr; /-> ⊢ Avval k (Agr i) - Averr k (Agr i) (Agr (i + 1)) ≤ GS (Avn k) (Avc k) (Avt k) r -/ linarith [(abs_le.1 t).1]
  --> i : ℕ;  hi : i < ANR  ⊢ Agv (Afn k l i) = Afv (Afn k l i) ∨ R (grid ANR i) = 0
  · by_cases h : Afn k l i<500*2^30
    --> h : Afn k l i < 500 * 2 ^ 30
    · exact .inr (z i (mem_filter.2 ⟨mem_range.2 hi,h⟩))
    --> h : ¬Afn k l i < 500 * 2 ^ 30
    · left; /-> ⊢ Agv (Afn k l i) = Afv (Afn k l i) -/ rw [Agv, if_neg h]
  --> r : ℝ;  hr : grid ANR ANR ≤ r  ⊢ 0 ≤ GS (Avn k) (Avc k) (Avt k) r / Ath k
  · have t : |_| ≤ Avtail k (Agr ANR) := GS_tail (c:=Avc k) (vt0 k) (by simp [Avn, hk, gmisc.2.1]) (by simp [Avt, gmisc.2.2.2.1]) (grid0 _ _) hr
    --> t : |GS (Avn k) (Avc k) (Avt k) r - Avc k 0| ≤ Avtail k (Agr ANR)
    exact div_nonneg (by linarith [(abs_le.1 t).1]) th.le
def mn (s i j k) := gto (Asa s) (ax (Asz s)) ![i,j,k]
@[fun_prop] lemma mn_t (s i j k) : Trial (mn s i j k) := by have := sa0 s; unfold mn; /-> this : 0 < Asa s  ⊢ Trial (gto (Asa s) (ax (Asz s)) ![i, j, k]) -/ fun_prop (disch := assumption)
def mm (s t i j k) (x) := mn s i j k x*exp (-Asa t*‖x-ax (Asz t)‖^2)
@[fun_prop] lemma mm_t (s t i j k) : Trial (mm s t i j k) := by have := sa0 t; unfold mm; /-> this : 0 < Asa t  ⊢ Trial fun x => mn s i j k x * rexp (-Asa t * ‖x - ax (Asz t)‖ ^ 2) -/ fun_prop (disch := assumption)
lemma zm (a b : ℝ) : (if a=0 then 0 else a*b)=a*b := by split_ifs <;> simp [*]
lemma mo_eq (a b s t i j k) : ∫ x, vv a x*vv b x*mm s t i j k x=dm i*dm j*AmoM a b s t (i/2+j/2) k := by
  have e1 (n k) : AmoM a b s t n k=Amo a b s t n k := by
    unfold AmoM; dsimp only; split_ifs with h; simp only [AmoT, h]; rfl
  have e2 (n k) : ArawM a b s t n k=Araw a b s t n k := by
    unfold ArawM; dsimp only; split_ifs with h; simp only [ArawT, h]; rfl
  let P (g h) := Asa s+Asa t+Avt a g+Avt b h
  let U (g h) := Asa t*(Asz t-Asz s)+Avt a g*(zp a-Asz s)+Avt b h*(zp b-Asz s)
  let V (g h) := Asa t*(Asz t-Asz s)*(Asz t-Asz s)+Avt a g*(zp a-Asz s)*(zp a-Asz s)+Avt b h*(zp b-Asz s)*(zp b-Asz s)
  have P0 (g h) (hg : g<Avn a) (hh : h<Avn b) : 0<P g h := by simp only [P]; /-> ⊢ 0 < Asa s + Asa t + Avt a g + Avt b h -/ linarith [sa0 s, sa0 t, vt0 a g hg, vt0 b h hh]
  have e3 (n k) : Araw a b s t n k=∑ g ∈ range (Avn a), ∑ h ∈ range (Avn b), Avc a g*Avc b h*rawg (P g h) (U g h) (V g h) n k := by
    let F (g h) := Avc b h*exp (U g h*(U g h/P g h)-V g h)/√(P g h)*(U g h/P g h)^k/P g h^(n+1)
    let m := Awx a b s t
    let O (g h) := if Awk m 0=a ∧ Awk m 1=b ∧ Awk m 2=s ∧ Awk m 3=t then (if k=0 then ArwT m g h/P g h^(n+1) else ArwT m g h*U g h^k/P g h^(k+(n+1))) else F g h
    have OF (g h) : O g h=F g h := by
      refine ite_eq_right_iff.2 fun e => ?_
      --> e : Awk m 0 = a ∧ Awk m 1 = b ∧ Awk m 2 = s ∧ Awk m 3 = t
      --> ⊢ (if k = 0 then ArwT m g h / P g h ^ (n + 1) else ArwT m g h * U g h ^ k / P g h ^ (k + (n + 1))) = F g h
      have w : ArwT m g h=Avc b h*exp (U g h*(U g h/P g h)-V g h)/√(P g h) := by simp only [ArwT, e]; /-> ⊢ Arw a b s t g h = Avc b h * rexp (U g h * (U g h / P g h) - V g h) / √(P g h) -/ rfl
      rw [w]; simp only [F]; generalize P g h=p; generalize U g h=u; split_ifs with z
      --> p u : ℝ;  z : k = 0
      --> ⊢ Avc b h * rexp (u * (u / p) - V g h) / √p / p ^ (n + 1) = Avc b h * rexp (u * (u / p) - V g h) / √p * (u / p) ^ k / p ^ (n + 1)
      · simp [z]
      --> p u : ℝ;  z : ¬k = 0
      --> ⊢ Avc b h * rexp (u * (u / p) - V g h) / √p * u ^ k / p ^ (k + (n + 1)) = Avc b h * rexp (u * (u / p) - V g h) / √p * (u / p) ^ k / p ^ (n + 1)
      · ring
    change √π^3*(∑ g ∈ range (Avn a), Avc a g*if a=b then 2*(∑ h ∈ range g, O g h)+O g g else ∑ h ∈ range (Avn b), O g h)=_
    --> ⊢ (√π ^ 3 * ∑ g ∈ range (Avn a), Avc a g * if a = b then 2 * ∑ h ∈ range g, O g h + O g g else ∑ h ∈ range (Avn b), O g h) = …
    simp only [OF]
    --> ⊢ (√π ^ 3 * ∑ x ∈ range (Avn a), Avc a x * if a = b then 2 * ∑ x_1 ∈ range x, F x x_1 + F x x else ∑ x_1 ∈ range (Avn b), F x x_1) = …
    trans √π^3*∑ g ∈ range (Avn a), ∑ h ∈ range (Avn b), Avc a g*F g h
    --> ⊢ … = √π ^ 3 * ∑ g ∈ range (Avn a), ∑ h ∈ range (Avn b), Avc a g * F g h
    · congr 1; by_cases e : a=b; swap; /-> e : ¬a = b  ⊢ (∑ x ∈ range (Avn a), …) = … -/ simp only [if_neg e, mul_sum]
      --> e : a = b  ⊢ (∑ x ∈ range (Avn a), …) = …
      have sy (g h) : Avc a g*F g h=Avc a h*F h g := by
        have x : P g h=P h g := by simp only [P, e]; /-> ⊢ Asa s + Asa t + Avt b g + Avt b h = Asa s + Asa t + Avt b h + Avt b g -/ ring
        have y : U g h=U h g := by simp only [U, e]; /-> ⊢ Asa t * (Asz t - Asz s) + Avt b g * (zp b - Asz s) + Avt b h * (zp b - Asz s) = Asa t * (Asz t - Asz s) + Avt b h * (zp b - Asz s) + Avt b g * (zp b - Asz s) -/ ring
        have z : V g h=V h g := by simp only [V, e]; /-> ⊢ Asa t * (Asz t - Asz s) * (Asz t - Asz s) + Avt b g * (zp b - Asz s) * (zp b - Asz s) + Avt b h * (zp b - Asz s) * (zp b - Asz s) = Asa t * (Asz t - Asz s) * (Asz t - Asz s) + Avt b h * (zp b - Asz s) * (zp b - Asz s) + Avt b g * (zp b - Asz s) * (zp b - Asz s) -/ ring
        simp only [F, x, y, z]; rw [e]; /-> ⊢ Avc b g * (Avc b h * rexp (U h g * (U h g / P h g) - V h g) / √(P h g) * (U h g / P h g) ^ k / P h g ^ (n + 1)) = Avc b h * (Avc b g * rexp (U h g * (U h g / P h g) - V h g) / √(P h g) * (U h g / P h g) ^ k / P h g ^ (n + 1)) -/ ring
      simp only [if_pos e]; rw [show Avn b=Avn a by rw [e]]
      --> ⊢ ∑ x ∈ range (Avn a), Avc a x * (2 * ∑ x_1 ∈ range x, F x x_1 + F x x) = ∑ g ∈ range (Avn a), ∑ h ∈ range (Avn a), Avc a g * F g h
      generalize Avn a=N
      --> N : ℕ  ⊢ ∑ x ∈ range N, … = ∑ g ∈ range N, ∑ h ∈ range N, Avc a g * F g h
      induction N with
      --> ⊢ ∑ x ∈ range 0, … = ∑ g ∈ range 0, ∑ h ∈ range 0, Avc a g * F g h
      | zero => simp
      --> ih : ∑ x ∈ range N, Avc a x * (2 * ∑ x_1 ∈ range x, F x x_1 + F x x) = ∑ g ∈ range N, ∑ h ∈ range N, Avc a g * F g h
      --> ⊢ ∑ x ∈ range (N + 1), … = ∑ g ∈ range (N + 1), ∑ h ∈ range (N + 1), Avc a g * F g h
      | succ N ih => simp only [sum_range_succ, sum_add_distrib, ih]; rw [sum_congr rfl fun g _ => sy g N, ← mul_sum]; /-> ⊢ ∑ g ∈ range N, ∑ h ∈ range N, Avc a g * F g h + Avc a N * (2 * ∑ x ∈ range N, F N x + F N N) = ∑ g ∈ range N, ∑ h ∈ range N, Avc a g * F g h + Avc a N * ∑ i ∈ range N, F N i + (Avc a N * ∑ i ∈ range N, F N i + Avc a N * F N N) -/ ring
    --> ⊢ √π ^ 3 * ∑ g ∈ range (Avn a), ∑ h ∈ range (Avn b), Avc a g * F g h = …
    simp only [mul_sum]; csum g hg; csum h hh
    --> g : ℕ;  hg : g < Avn a;  h : ℕ;  hh : h < Avn b
    --> ⊢ √π ^ 3 * (Avc a g * F g h) = Avc a g * Avc b h * rawg (P g h) (U g h) (V g h) n k
    simp only [F]; rw [rawg, sqrt_div pi_pos.le, div_pow √π, pow_succ √(P g h) 2, sq_sqrt (P0 g h hg hh).le]; generalize P g h=p; generalize U g h=u; /-> p u : ℝ  ⊢ √π ^ 3 * (Avc a g * (Avc b h * rexp (u * (u / p) - V g h) / √p * (u / p) ^ k / p ^ (n + 1))) = Avc a g * Avc b h * (rexp (u * (u / p) - V g h) * (√π ^ 3 / (p * √p)) * (u / p) ^ k / p ^ n) -/ ring
  have := integral_sum_mul_sum (μ:=volume) (u:=fun g (x : Space) => exp (-Avt a g*‖x-ax (zp a)‖^2)) (w:=fun h x => exp (-Avt b h*‖x-ax (zp b)‖^2)*mm s t i j k x) (range (Avn a)) (range (Avn b)) (Avc a) (Avc b) fun g hg h hh => by
    --> g : ℕ;  hg : g ∈ range (Avn a);  h : ℕ;  hh : h ∈ range (Avn b)
    --> ⊢ Integrable (fun x => rexp (-Avt a g * ‖x - ax (zp a)‖ ^ 2) * (rexp (-Avt b h * ‖x - ax (zp b)‖ ^ 2) * mm s t i j k x)) volume
    have := vt0 a g (mem_range.1 hg); have := vt0 b h (mem_range.1 hh); /-> this✝ : 0 ≤ Avt a g;  this : 0 ≤ Avt b h -/ fun_prop (disch := assumption)
  --> this : ∫ (x : Space), (∑ i ∈ range (Avn a), Avc a i * rexp (-Avt a i * ‖x - ax (zp a)‖ ^ 2)) * ∑ j_1 ∈ range (Avn b), Avc b j_1 * (rexp (-Avt b j_1 * ‖x - ax (zp b)‖ ^ 2) * mm s t i j k x) = ∑ i_1 ∈ range (Avn a), ∑ j_1 ∈ range (Avn b), (Avc a i_1 * ∫ (x : Space), rexp (-Avt a i_1 * ‖x - ax (zp a)‖ ^ 2) * (rexp (-Avt b j_1 * ‖x - ax (zp b)‖ ^ 2) * mm s t i j k x)) * Avc b j_1
  refine Eq.trans (by congr 1; ext x; rw [mul_assoc]; congr 1; simp only [vv, GS, sum_mul, mul_assoc]) (this.trans ?_)
  --> ⊢ ∑ i_1 ∈ range (Avn a), ∑ j_1 ∈ range (Avn b), (Avc a i_1 * ∫ (x : Space), rexp (-Avt a i_1 * ‖x - ax (zp a)‖ ^ 2) * (rexp (-Avt b j_1 * ‖x - ax (zp b)‖ ^ 2) * mm s t i j k x)) * Avc b j_1 = …
  simp only [e1, Amo, e2, e3, mul_sum]; symm; rw [sum_comm]; csum g hg; rw [sum_comm]; csum h hh
  --> g : ℕ;  hg : g < Avn a;  h : ℕ;  hh : h < Avn b
  --> ⊢ ∑ x ∈ range (k + 1), dm i * dm j * (bino k x * dm x * (Avc a g * Avc b h * rawg (P g h) (U g h) (V g h) (i / 2 + j / 2 + x / 2) (k - x))) = (Avc a g * ∫ (x : Space), rexp (-Avt a g * ‖x - ax (zp a)‖ ^ 2) * (rexp (-Avt b h * ‖x - ax (zp b)‖ ^ 2) * mm s t i j k x)) * Avc b h
  have := mom3 (P0 g h hg hh) (Asz s) (U g h) (V g h) i j k
  --> this : ∫ (x : Space), x.ofLp 0 ^ i * x.ofLp 1 ^ j * (x.ofLp 2 - Asz s) ^ k * rexp (-P g h * (x.ofLp 0 ^ 2 + x.ofLp 1 ^ 2 + (x.ofLp 2 - Asz s) ^ 2) + 2 * U g h * (x.ofLp 2 - Asz s) - V g h) = dm i * dm j * ∑ m ∈ range (k + 1), bino k m * dm m * rawg (P g h) (U g h) (V g h) (i / 2 + j / 2 + m / 2) (k - m)
  rw [Eq.trans (b:=∫ x : Space, _) (a:=∫ x : Space, exp _*_) ?_ this]
  --> ⊢ … = Avc a g * (dm i * dm j * ∑ m ∈ range (k + 1), bino k m * dm m * rawg (P g h) (U g h) (V g h) (i / 2 + j / 2 + m / 2) (k - m)) * Avc b h
  · simp only [mul_sum, sum_mul]; cs; /-> x✝ : x✝¹ ∈ range (k + 1)  ⊢ dm i * dm j * (bino k x✝¹ * dm x✝¹ * (Avc a g * Avc b h * rawg (P g h) (U g h) (V g h) (i / 2 + j / 2 + x✝¹ / 2) (k - x✝¹))) = Avc a g * (dm i * dm j * (bino k x✝¹ * dm x✝¹ * rawg (P g h) (U g h) (V g h) (i / 2 + j / 2 + x✝¹ / 2) (k - x✝¹))) * Avc b h -/ ring
  --> ⊢ … = ∫ (x : Space), x.ofLp 0 ^ i * x.ofLp 1 ^ j * (x.ofLp 2 - Asz s) ^ k * rexp (-P g h * (x.ofLp 0 ^ 2 + x.ofLp 1 ^ 2 + (x.ofLp 2 - Asz s) ^ 2) + 2 * U g h * (x.ofLp 2 - Asz s) - V g h)
  congr 1; ext x
  --> x : Space
  --> ⊢ rexp (-Avt a g * ‖x - ax (zp a)‖ ^ 2) * (rexp (-Avt b h * ‖x - ax (zp b)‖ ^ 2) * mm s t i j k x) = x.ofLp 0 ^ i * x.ofLp 1 ^ j * (x.ofLp 2 - Asz s) ^ k * rexp (-P g h * (x.ofLp 0 ^ 2 + x.ofLp 1 ^ 2 + (x.ofLp 2 - Asz s) ^ 2) + 2 * U g h * (x.ofLp 2 - Asz s) - V g h)
  rw [show -P g h*(x 0^2+x 1^2+(x 2-Asz s)^2)+2*U g h*(x 2-Asz s)-V g h= -Avt a g*‖x-ax (zp a)‖^2+ -Avt b h*‖x-ax (zp b)‖^2+ -Asa s*‖x-ax (Asz s)‖^2+ -Asa t*‖x-ax (Asz t)‖^2 by simp [nsq,P,U,V]; ring]
  --> ⊢ … = … * rexp (-Avt a g * ‖x - ax (zp a)‖ ^ 2 + -Avt b h * ‖x - ax (zp b)‖ ^ 2 + -Asa s * ‖x - ax (Asz s)‖ ^ 2 + -Asa t * ‖x - ax (Asz t)‖ ^ 2)
  simp [exp_add, mm, mn, gto, Fin.prod_univ_three]; /-> ⊢ rexp (-(Avt a g * ‖x - ax (zp a)‖ ^ 2)) * (rexp (-(Avt b h * ‖x - ax (zp b)‖ ^ 2)) * (… * rexp (-(Asa s * ‖x - ax (Asz s)‖ ^ 2)) * rexp (-(Asa t * ‖x - ax (Asz t)‖ ^ 2)))) = x.ofLp 0 ^ i * x.ofLp 1 ^ j * (x.ofLp 2 - Asz s) ^ k * (rexp (-(Avt a g * ‖x - ax (zp a)‖ ^ 2)) * rexp (-(Avt b h * ‖x - ax (zp b)‖ ^ 2)) * rexp (-(Asa s * ‖x - ax (Asz s)‖ ^ 2)) * rexp (-(Asa t * ‖x - ax (Asz t)‖ ^ 2))) -/ ring
def am (a s i j k x) := vv a x*mn s i j k x
@[fun_prop] lemma am_r (a s i j k) : Rapid (am a s i j k) := by unfold am; /-> ⊢ Rapid fun x => vv a x * mn s i j k x -/ fun_prop
lemma at0_eq (a b s t i j k u v w) : ∫ x, am a s i j k x*am b t u v w x=Aat0 a b s t (i+u) (j+v) k w := by
  simp only [Aat0, mul_sum, mul_left_comm (dm _*dm _), ← mo_eq, ← integral_const_mul]
  --> ⊢ … = ∑ x ∈ range (w + 1), ∫ (a_1 : Space), Abz (Asc s) (Asc t) w x * (vv a a_1 * vv b a_1 * mm s t (i + u) (j + v) (k + x) a_1)
  rw [← integral_finsetSum _ (by fun_prop)]; congr 1; ext x
  --> x : Space
  --> ⊢ am a s i j k x * am b t u v w x = ∑ i_1 ∈ range (w + 1), Abz (Asc s) (Asc t) w i_1 * (vv a x * vv b x * mm s t (i + u) (j + v) (k + i_1) x)
  simp only [am, mm, mn, gto, Fin.prod_univ_three, Matrix.cons_val, ax0, ax1, ax2]
  rw [show x 2-Asz t=(x 2-Asz s)+(Asz s-Asz t) by ring, add_pow]
  simp only [mul_sum, sum_mul]; cs; simp only [Abz, bino, Asz, pow_add]; /-> x✝ : x✝¹ ∈ range (w + 1)  ⊢ (long) -/ ring
lemma at_eq (a b s t i j k u v w) : ∫ x, am a s i j k x*am b t u v w x=Aat a b s t (i+u) (j+v) k w := by
  unfold Aat; split_ifs with h
  --> h : (i + u) % 2 = 1 ∨ (j + v) % 2 = 1  ⊢ ∫ (x : Space), am a s i j k x * am b t u v w x = 0
  · rcases h with h|h <;> simp [at0_eq, Aat0, dm_odd _ h]
  --> h : ¬((i + u) % 2 = 1 ∨ (j + v) % 2 = 1);  h✝ : t ≤ s
  --> ⊢ ∫ (x : Space), am a s i j k x * am b t u v w x = Aat0 (min a b) (max a b) s t (i + u) (j + v) k w
  · rw [← at0_eq]; congr 1; ext x; /-> x : Space  ⊢ am a s i j k x * am b t u v w x = am (min a b) s i j k x * am (max a b) t u v w x -/ rcases le_total a b with h|h <;> simp [h, am] <;> ring
  --> h : ¬((i + u) % 2 = 1 ∨ (j + v) % 2 = 1);  h✝ : ¬t ≤ s
  --> ⊢ ∫ (x : Space), am a s i j k x * am b t u v w x = Aat0 (min a b) (max a b) t s (i + u) (j + v) w k
  · rw [add_comm i, add_comm j, ← at0_eq]; congr 1; ext x; /-> x : Space  ⊢ am a s i j k x * am b t u v w x = am (min a b) t u v w x * am (max a b) s i j k x -/ rcases le_total a b with h|h <;> simp [h, am] <;> ring
def app (o s i j k : ℕ) (f : ℕ → ℕ → ℕ → ℕ → ℝ) : ℝ := if o=4 then f 3 i j k else (∑ b ∈ range 3, if o=3 ∨ o=b then f b i j k else 0)-Atho o/2*((if i<2 then 0 else i*((i:ℝ)-1)*f 3 (i-2) j k)+(if j<2 then 0 else j*((j:ℝ)-1)*f 3 i (j-2) k)+(if k<2 then 0 else k*((k:ℝ)-1)*f 3 i j (k-2))-2*Asa s*(2*(i+j+k)+3:ℕ)*f 3 i j k+4*Asa s^2*(f 3 (i+2) j k+f 3 i (j+2) k+f 3 i j (k+2)))
lemma z2 (i : ℕ) (x : ℝ) : (if i<2 then 0 else i*((i:ℝ)-1)*x)=i*((i:ℝ)-1)*x := by
  split_ifs; interval_cases i <;> simp; /-> h✝ : ¬i < 2  ⊢ ↑i * (↑i - 1) * x = ↑i * (↑i - 1) * x -/ rfl
def df (o p x) := app o (Ash p) (Apl p 0) (Apl p 1) (Apl p 2) fun a i j k => am a (Ash p) i j k x
@[fun_prop] lemma df_r (o p) : Rapid (df o p) := by unfold df app; simp only [z2, ← sum_filter]; fun_prop
lemma df_int (o p) {g} (hg : Rapid g) : ∫ x, df o p x*g x=app o (Ash p) (Apl p 0) (Apl p 1) (Apl p 2) fun a i j k => ∫ x, am a (Ash p) i j k x*g x := by
  simp only [df, app, z2, ← sum_filter]; split_ifs; /-> h✝ : o = 4  ⊢ ∫ (x : Space), am 3 (Ash p) (Apl p 0) (Apl p 1) (Apl p 2) x * g x = ∫ (x : Space), am 3 (Ash p) (Apl p 0) (Apl p 1) (Apl p 2) x * g x -/ rfl
  --> h✝ : ¬o = 4  ⊢ (long)
  simp only [← integral_const_mul]
  simp (disch := fun_prop) only [← integral_finsetSum, ← integral_add, ← integral_sub, ← integral_const_mul]
  congr 1; ext x; rw [← sum_mul]; ring
def dic (d) := df (Adop d) (Adpr d)
@[fun_prop] lemma dic_r (d) : Rapid (dic d) := df_r _ _
lemma dd_eq (d e) : ∫ x, dic d x*dic e x=Add d e := by
  rw [dic, df_int _ _ (dic_r _)]
  --> ⊢ (app (Adop d) (Ash (Adpr d)) (Apl (Adpr d) 0) (Apl (Adpr d) 1) (Apl (Adpr d) 2) fun a i j k => ∫ (x : Space), am a (Ash (Adpr d)) i j k x * dic e x) = Numerics.Add d e
  have this (a s i j k) := df_int (Adop e) (Adpr e) (am_r a s i j k)
  --> this : ∀ (a s i j k : ℕ), ∫ (x : Space), df (Adop e) (Adpr e) x * am a s i j k x = app (Adop e) (Ash (Adpr e)) (Apl (Adpr e) 0) (Apl (Adpr e) 1) (Apl (Adpr e) 2) fun a_1 i_1 j_1 k_1 => ∫ (x : Space), am a_1 (Ash (Adpr e)) i_1 j_1 k_1 x * am a s i j k x
  conv at this => intro a s i j k; simp only [mul_comm _ (am a s i j k _), at_eq]
  --> this : ∀ (a s i j k : ℕ), ∫ (x : Space), am a s i j k x * df (Adop e) (Adpr e) x = app (Adop e) (Ash (Adpr e)) (Apl (Adpr e) 0) (Apl (Adpr e) 1) (Apl (Adpr e) 2) fun a_1 i_1 j_1 k_1 => Aat a a_1 s (Ash (Adpr e)) (i + i_1) (j + j_1) k k_1
  simp only [dic, this]; /-> ⊢ (app (Adop d) (Ash (Adpr d)) (Apl (Adpr d) 0) (Apl (Adpr d) 1) (Apl (Adpr d) 2) fun a i j k => app (Adop e) (Ash (Adpr e)) (Apl (Adpr e) 0) (Apl (Adpr e) 1) (Apl (Adpr e) 2) fun a_1 i_1 j_1 k_1 => Aat a a_1 (Ash (Adpr d)) (Ash (Adpr e)) (i + i_1) (j + j_1) k k_1) = Numerics.Add d e -/ rfl
lemma pr_mn (p) : pr p=mn (Ash p) (Apl p 0) (Apl p 1) (Apl p 2) := by unfold pr mn; congr 1; ext k; /-> k : Fin 3  ⊢ Apl p ↑k = ![Apl p 0, Apl p 1, Apl p 2] k -/ fin_cases k <;> rfl
lemma df4 (p) : df 4 p=pr p := by ext x; /-> x : Space  ⊢ df 4 p x = pr p x -/ simp [df, app, am, vv3, pr_mn]
lemma df3 (p x) : df 3 p x=∑ k ∈ range 3, df k p x := by simp only [df, app, z2]; simp [sum_range_succ, Atho]; ring
def QQ (k f g) := Ath k*form₁ (fun x => vv k x/Ath k) f g
lemma dfQ {k} (hk : k<3) (p) {g} (hg : Trial g) : QQ k (pr p) g=∫ x, df k p x*g x := by
  have th := (v0.2.1 k hk).ne'
  --> th : Ath k ≠ 0
  rw [QQ, green₁ (h:=fun x => df k p x/Ath k) [] (by fun_prop) (pr_t p) hg (by fun_prop), ← integral_const_mul]
  --> ⊢ ∫ (a : Space), Ath k * (df k p a / Ath k * g a) = ∫ (x : Space), df k p x * g x
  · congr 1; ext x; /-> x : Space  ⊢ Ath k * (df k p x / Ath k * g x) = df k p x * g x -/ field_simp
  --> ⊢ ∀ x ∉ [], ContDiffAt ℝ 2 (pr p) x
  · intro x _; /-> x : Space;  a✝ : x ∉ [] -/ exact ContDiff.contDiffAt (by unfold pr; /-> ⊢ ContDiff ℝ 2 (gto (Asa (Ash p)) (ax (Asz (Ash p))) fun k => Apl p ↑k) -/ fun_prop)
  --> ⊢ ∀ x ∉ [], -lap (pr p) x / 2 + vv k x / Ath k * pr p x = df k p x / Ath k
  intro x _
  --> x : Space;  a✝ : x ∉ []
  simp only [df, app, z2, am, vv3, pr_mn, mn, lap_gto]
  simp [Atho, hk, show k≠3 by omega, show k≠4 by omega, Fin.sum_univ_three, gto, Fin.prod_univ_three]
  field_simp; ring

end WA
end
end

-- Module OneA
def OneA.Facts : Prop :=
  ((∀ «k» : ℕ, «k» < (3 : ℕ) → (∀ «i» : ℕ, «i» < (Numerics.«Acnt» «k») → ((((Numerics.«Alo» «k») + «i») < Numerics.«Anf») ∧ ((Numerics.«Abad» (Numerics.«Anf» + ((Numerics.«Alo» «k») + «i»)) ((Numerics.«Alo» «k») + «i») «k») = (0 : ℕ))))) ∧ (∀ «a» : ℕ, «a» < Numerics.«Anf» → … (the rest restates the numerics in Lean)
section
noncomputable section
open QM Finset Numerics Real

namespace WA
open W
variable [Fact Ker.Facts]
variable [Fact EriA.Facts]
variable [Fact PotA.Facts]
variable [Fact OneA.Facts]
theorem okk : type_of% (Fact.out : OneA.Facts).1 := (Fact.out : OneA.Facts).1
theorem okp : type_of% (Fact.out : OneA.Facts).2.1 := (Fact.out : OneA.Facts).2.1
theorem neg : type_of% (Fact.out : OneA.Facts).2.2.1 := (Fact.out : OneA.Facts).2.2.1
lemma dT_eq {d e} (h : e ≤ d) : AdT d e=Add d e := by
  rw [AdT]; split_ifs
  --> h✝ : d ≤ Numerics.And / 2 ∨ Numerics.And ≤ d  ⊢ AdU d e = Numerics.Add d e
  · rw [AdU, if_pos h]
  --> h✝ : ¬(d ≤ Numerics.And / 2 ∨ Numerics.And ≤ d)
  --> ⊢ AdU (Numerics.And - d) (Numerics.And + 1 - e) = Numerics.Add d e
  · rw [AdU, if_neg (by omega), if_neg (by omega)]; /-> ⊢ Numerics.Add (Numerics.And - (Numerics.And - d)) (Numerics.And + 1 - (Numerics.And + 1 - e)) = Numerics.Add d e -/ congr 1 <;> omega
lemma app0 {o s i j k f} (h : ∀ a x y z, x%2=i%2 → y%2=j%2 → f a x y z=0) : app o s i j k f=0 := by
  have a : ¬i<2 → f 3 (i-2) j k=0 := fun _ => h _ _ _ _ (by omega) rfl
  have b : ¬j<2 → f 3 i (j-2) k=0 := fun _ => h _ _ _ _ rfl (by omega)
  by_cases x : i<2 <;> by_cases y : j<2 <;> simp only [app, x, y, if_true, if_false] <;> (try rw [a x]) <;> (try rw [b y]) <;> simp [h]
lemma dd0 {d e} (h : Adq d≠Adq e) : Add d e=0 := by
  change app (Adop d) (Ash (Adpr d)) (Apl (Adpr d) 0) (Apl (Adpr d) 1) (Apl (Adpr d) 2) (fun a x y z => app (Adop e) (Ash (Adpr e)) (Apl (Adpr e) 0) (Apl (Adpr e) 1) (Apl (Adpr e) 2) fun b u v w => Aat a b (Ash (Adpr d)) (Ash (Adpr e)) (x+u) (y+v) z w)=0
  refine app0 fun a x y z p q => app0 fun b u v w r s => if_pos ?_
  --> a x y z : ℕ;  p : x % 2 = Apl (Adpr d) 0 % 2;  q : y % 2 = Apl (Adpr d) 1 % 2;  b u v w : ℕ
  --> r : u % 2 = Apl (Adpr e) 0 % 2;  s : v % 2 = Apl (Adpr e) 1 % 2  ⊢ (x + u) % 2 = 1 ∨ (y + v) % 2 = 1
  unfold Adq at h; /-> h : Apl (Adpr d) 0 % 2 + 2 * (Apl (Adpr d) 1 % 2) ≠ Apl (Adpr e) 0 % 2 + 2 * (Apl (Adpr e) 1 % 2) -/ omega
def cb (n : ℕ) (c : ℕ → ℝ) (f : ℕ → Space → ℝ) (x : Space) := ∑ i ∈ range n, c i*f i x
lemma cb_r {n c f} (h : ∀ i, Rapid (f i)) : Rapid (cb n c f) := by unfold cb; /-> ⊢ Rapid fun x => ∑ i ∈ range n, c i * f i x -/ fun_prop
lemma cb_t {n c f} (h : ∀ i<n, Trial (f i)) : Trial (cb n c f) := Trial.sum _ fun i hi => by have := h i (mem_range.1 hi); /-> this : Trial (f i)  ⊢ Trial fun x => c i * f i x -/ fun_prop
def ip (f g : Space → ℝ) := ∫ x, f x*g x
lemma ipc (f g) : ip f g=ip g f := by simp only [ip, mul_comm]
lemma ipl {n c f g} (h : ∀ i, Rapid (f i)) (hg : Rapid g) : ip (cb n c f) g=∑ i ∈ range n, c i*ip (f i) g := by
  simp only [ip, cb, sum_mul, mul_assoc]; /-> ⊢ ∫ (x : Space), ∑ x_1 ∈ range n, c x_1 * (f x_1 x * g x) = ∑ i ∈ range n, c i * ∫ (x : Space), f i x * g x -/ isplit
lemma ipq {n c f g} (h : ∀ i, Rapid (f i)) (hg : ∀ i, Rapid (g i)) : ip (cb n c f) (cb n c g)=quad n (fun i j => ip (f i) (g j)) c :=
  integral_sum_mul_sum _ _ _ _ (by intros; /-> a✝¹ : i✝ ∈ range n;  a✝ : j✝ ∈ range n  ⊢ Integrable (fun x => f i✝ x * g j✝ x) volume -/ fun_prop)
def fo (a) := cb (Aln (Arow a)) (Acf (Arow a)) fun j => dic (Ast a+j)
@[fun_prop] lemma fo_r (a) : Rapid (fo a) := cb_r fun _ => dic_r _
lemma gg_eq (a b) : ip (fo a) (fo b)=Agg a b := by
  have e : Agg a b=Ag0 a b := by
    rw [Agg]; split_ifs with h; /-> h : Anf ≤ a ∧ a < 3 * Anf  ⊢ Ag0 a b = Ag0 a b -/ rfl
    --> h : ¬(Anf ≤ a ∧ a < 3 * Anf)  ⊢ AgT a b = Ag0 a b
    have f (e) : AfT a e=Af0 a e := by
      refine ite_eq_right_iff.2 fun z => (sum_eq_zero fun j hj => if_pos fun x => ?_).symm
      --> z : Anf ≤ a ∧ a < 3 * Anf ∨ Afq a (Adq e) = 0;  j : ℕ;  hj : j ∈ range (Aln (Arow a))
      --> x : Adq e = Adq (Ast a + j)  ⊢ False
      have := sum_eq_zero_iff.1 (z.resolve_left h) j hj
      --> this : (if Adq e = Adq (Ast a + j) then 1 else 0) = 0
      simp [x] at this
    simp only [AgT, if_neg h, f, Ag0]
  rw [e, ipc]; simp only [Ag0, Af0, zm]
  --> ⊢ ip (fo b) (fo a) = ∑ x ∈ range (Aln (Arow b)), Acf (Arow b) x * ∑ x_1 ∈ range (Aln (Arow a)), if Adq (Ast b + x) ≠ Adq (Ast a + x_1) then 0 else Acf (Arow a) x_1 * AdT (max (Ast b + x) (Ast a + x_1)) (min (Ast b + x) (Ast a + x_1))
  rw [fo, ipl (fun _ => dic_r _) (fo_r _)]; cs; congr 1
  --> x✝ : x✝¹ ∈ range (Aln (Arow b))
  --> ⊢ ip (dic (Ast b + x✝¹)) (fo a) = ∑ x ∈ range (Aln (Arow a)), if Adq (Ast b + x✝¹) ≠ Adq (Ast a + x) then 0 else Acf (Arow a) x * AdT (max (Ast b + x✝¹) (Ast a + x)) (min (Ast b + x✝¹) (Ast a + x))
  rw [ipc, fo, ipl (fun _ => dic_r _) (dic_r _)]; cs; split_ifs with z
  --> x✝² : x✝³ ∈ range (Aln (Arow b));  x✝ : x✝¹ ∈ range (Aln (Arow a))
  --> z : Adq (Ast b + x✝³) ≠ Adq (Ast a + x✝¹)
  --> ⊢ Acf (Arow a) x✝¹ * ip (dic (Ast a + x✝¹)) (dic (Ast b + x✝³)) = 0
  · rw [ip, dd_eq, dd0 z.symm, mul_zero]
  --> x✝² : x✝³ ∈ range (Aln (Arow b));  x✝ : x✝¹ ∈ range (Aln (Arow a))
  --> z : ¬Adq (Ast b + x✝³) ≠ Adq (Ast a + x✝¹)
  --> ⊢ Acf (Arow a) x✝¹ * ip (dic (Ast a + x✝¹)) (dic (Ast b + x✝³)) = Acf (Arow a) x✝¹ * AdT (max (Ast b + x✝³) (Ast a + x✝¹)) (min (Ast b + x✝³) (Ast a + x✝¹))
  congr 1
  --> ⊢ ip (dic (Ast a + x✝¹)) (dic (Ast b + x✝³)) = AdT (max (Ast b + x✝³) (Ast a + x✝¹)) (min (Ast b + x✝³) (Ast a + x✝¹))
  rw [dT_eq min_le_max, ← dd_eq, ip]
  --> ⊢ ∫ (x : Space), dic (Ast a + x✝¹) x * dic (Ast b + x✝³) x = ∫ (x : Space), dic (max (Ast b + x✝³) (Ast a + x✝¹)) x * dic (min (Ast b + x✝³) (Ast a + x✝¹)) x
  generalize Ast a+_=u; generalize Ast b+_=v
  --> u v : ℕ  ⊢ ∫ (x : Space), dic u x * dic v x = ∫ (x : Space), dic (max v u) x * dic (min v u) x
  rcases le_total u v with h|h <;> simp [h, mul_comm]
def fd (a o) := cb (Aln (Arow a)) (Acf (Arow a)) fun j => df o (Adpr (Ast a+j))
lemma good {a b o} (h : Abad a b o=0) : fo a=fd a 4 ∧ fo b=fd a o := by
  unfold Abad at h; split_ifs at h with e
  --> e : Arow b = Arow a
  --> h : (∑ j ∈ range (Aln (Arow a)), if Adop (Ast a + j) = 4 ∧ Adop (Ast b + j) = o ∧ Adpr (Ast b + j) = Adpr (Ast a + j) then 0 else 1) = 0
  simp only [sum_eq_zero_iff, mem_range, ite_eq_left_iff, one_ne_zero, imp_false, not_not] at h
  --> h : ∀ i < Aln (Arow a), Adop (Ast a + i) = 4 ∧ Adop (Ast b + i) = o ∧ Adpr (Ast b + i) = Adpr (Ast a + i)
  constructor <;> ext x <;> simp only [fo, fd, cb, e] <;> csum j hj <;> simp only [dic, h j hj]
lemma fd_t (a) : Trial (fd a 4) := cb_t fun _ _ => by rw [df4]; /-> ⊢ Trial (pr (Adpr (Ast a + x✝¹))) -/ exact pr_t _
lemma Ql {k n c f g} (h : ∀ i<n, Trial (f i)) (hg : Trial g) : QQ k (cb n c f) g=∑ i ∈ range n, c i*QQ k (f i) g := by
  unfold QQ cb; rw [form₁_sum (by fun_prop) _ _ (fun i hi => h i (mem_range.1 hi)) hg, mul_sum]; cs; /-> x✝ : x✝¹ ∈ range n  ⊢ Ath k * (c x✝¹ * form₁ (fun x => vv k x / Ath k) (f x✝¹) g) = c x✝¹ * (Ath k * form₁ (fun x => vv k x / Ath k) (f x✝¹) g) -/ ring
lemma fdQ {k} (hk : k<3) (a) {g} (hg : Trial g) : QQ k (fd a 4) g=ip (fd a k) g := by
  simp only [fd, df4]; rw [Ql (fun _ _ => pr_t _) hg, ipl (fun _ => df_r _ _) hg.rapid]; /-> ⊢ ∑ i ∈ range (Aln (Arow a)), Acf (Arow a) i * QQ k (pr (Adpr (Ast a + i))) g = ∑ i ∈ range (Aln (Arow a)), Acf (Arow a) i * ip (df k (Adpr (Ast a + i))) g -/ simp only [dfQ hk _ hg, ip]
lemma fdH (a) {g} (hg : Trial g) : ∑ k ∈ range 3, QQ k (fd a 4) g=ip (fd a 3) g := by
  rw [sum_congr rfl fun k hk => fdQ (mem_range.1 hk) a hg]
  --> ⊢ ∑ k ∈ range 3, ip (fd a k) g = ip (fd a 3) g
  simp only [fd, ipl (fun _ => df_r _ _) hg.rapid]; rw [sum_comm]; cs
  --> x✝ : x✝¹ ∈ range (Aln (Arow a))
  --> ⊢ ∑ x ∈ range 3, Acf (Arow a) x✝¹ * ip (df x (Adpr (Ast a + x✝¹))) g = Acf (Arow a) x✝¹ * ip (df 3 (Adpr (Ast a + x✝¹))) g
  simp only [← mul_sum, ip, df3, sum_mul]; /-> ⊢ Acf (Arow a) x✝¹ * ∑ i ∈ range 3, ∫ (x : Space), df i (Adpr (Ast a + x✝¹)) x * g x = Acf (Arow a) x✝¹ * ∫ (x : Space), ∑ i ∈ range 3, df i (Adpr (Ast a + x✝¹)) x * g x -/ isplit
lemma QF (k) : IsForm Trial (QQ k) := (isL2Form_form₁ (v:=fun x => vv k x/Ath k) (by fun_prop)).toIsForm.mul _
lemma Qlow {k} (hk : k<3) {f g} (hf : Trial f) (hg : Trial g) : 0≤QQ k f f-2*QQ k g f+QQ k g g+∑ i ∈ range (Acnt k), (ip (fo (Alo k+i)) f-ip (fo (Alo k+i)) g)^2 := by
  have G (i hi) := good (okk.1 k hk i hi).2
  --> G : ∀ i < Acnt k, fo (Anf + (Alo k + i)) = fd (Anf + (Alo k + i)) 4 ∧ fo (Alo k + i) = fd (Anf + (Alo k + i)) k
  have T (i) (hi : i<Acnt k) : Trial (fo (Anf+(Alo k+i))) := by rw [(G i hi).1]; /-> ⊢ Trial (fd (Anf + (Alo k + i)) 4) -/ exact fd_t _
  have E (i) (hi : i<Acnt k) {g} (hg : Trial g) : QQ k (fo (Anf+(Alo k+i))) g=ip (fo (Alo k+i)) g := by rw [(G i hi).1, (G i hi).2, fdQ hk _ hg]
  have Q := QF k
  --> Q : IsForm Trial (QQ k)
  have d := Q.closed (-1) g f hg hf
  --> d : Trial (-1 • g + f)
  have := Q.finite_rank_le (d:=fun _ => 1) ((count hk).mono fun f hf => ⟨hf, mul_nonneg (v0.2.1 k hk).le⟩) T (by simp) (psd_congr (neg k hk) fun i hi j hj => by rw [E i hi (T j hj), gg_eq, dl]) _ d
  --> this : 0 ≤ QQ k (-1 • g + f) (-1 • g + f) + ∑ i ∈ range (Acnt k), QQ k (fo (Anf + (Alo k + i))) (-1 • g + f) ^ 2 / 1
  refine this.trans_eq ?_; congr 1
  --> ⊢ QQ k (-1 • g + f) (-1 • g + f) = QQ k f f - 2 * QQ k g f + QQ k g g
  · rw [Q.linear _ d _ _ _ hg hf, Q.symm _ _ d hg, Q.symm _ _ d hf, Q.linear _ hg _ _ _ hg hf, Q.linear _ hf _ _ _ hg hf, Q.symm _ _ hf hg]; /-> ⊢ -1 * (-1 * QQ k g g + QQ k g f) + (-1 * QQ k g f + QQ k f f) = QQ k f f - 2 * QQ k g f + QQ k g g -/ ring
  --> ⊢ ∑ i ∈ range (Acnt k), QQ k (fo (Anf + (Alo k + i))) (-1 • g + f) ^ 2 / 1 = …
  · csum i hi; rw [Q.linear _ (T i hi) _ _ _ hg hf, E i hi hf, E i hi hg]; /-> i : ℕ;  hi : i < Acnt k  ⊢ (-1 * ip (fo (Alo k + i)) g + ip (fo (Alo k + i)) f) ^ 2 / 1 = … -/ ring
def res (a x) := fo (3*Anf+a) x-cb Anf (Ayy a) fo x
lemma res_r (a) : Rapid (res a) := by unfold res cb; /-> ⊢ Rapid fun x => fo (3 * Anf + a) x - ∑ i ∈ range Anf, Ayy a i * fo i x -/ fun_prop
lemma res_ip (a) {g} (hg : Rapid g) : ip (res a) g=ip (fo (3*Anf+a)) g-∑ c ∈ range Anf, Ayy a c*ip (fo c) g := by
  simp only [ip, res, cb, sub_mul, sum_mul, mul_assoc]; /-> ⊢ ∫ (x : Space), fo (3 * Anf + a) x * g x - ∑ x_1 ∈ range Anf, Ayy a x_1 * (fo x_1 x * g x) = (∫ (x : Space), fo (3 * Anf + a) x * g x) - ∑ c ∈ range Anf, Ayy a c * ∫ (x : Space), fo c x * g x -/ isplit
lemma one_main {f} (hf : Trial f) : quad Anf Amx (fun a => ip (fo a) f) ≤ ∑ k ∈ range 3, QQ k f f+Ade*∫ x, f x^2 := by
  obtain ⟨t,ht⟩ : ∃ t : ℕ → ℝ, ∀ a, ip (fo a) f=t a := ⟨_,fun _ => rfl⟩
  have G (a ha) := good (okk.2 a ha)
  --> G : ∀ a < Anf, fo (2 * Anf + a) = fd (2 * Anf + a) 4 ∧ fo (3 * Anf + a) = fd (2 * Anf + a) 3
  have T (a) (ha : a<Anf) : Trial (fo (2*Anf+a)) := by rw [(G a ha).1]; /-> ⊢ Trial (fd (2 * Anf + a) 4) -/ exact fd_t _
  have tg := cb_t (c:=t) T
  --> tg : Trial (cb Anf t fun i => fo (2 * Anf + i))
  have H {g} (hg : Trial g) : ∑ k ∈ range 3, QQ k (cb Anf t fun a => fo (2*Anf+a)) g=ip (cb Anf t fun a => fo (3*Anf+a)) g := by
    simp only [Ql T hg]; rw [ipl (fun _ => fo_r _) hg.rapid, sum_comm]; csum a ha
    --> a : ℕ;  ha : a < Anf
    --> ⊢ ∑ x ∈ range 3, t a * QQ x (fo (2 * Anf + a)) g = t a * ip (fo (3 * Anf + a)) g
    rw [← mul_sum, (G a ha).1, (G a ha).2, fdH _ hg]
  have A := sum_nonneg fun k (hk : k ∈ range 3) => Qlow (mem_range.1 hk) hf tg
  --> A : 0 ≤ ∑ i ∈ range 3, (QQ i f f - 2 * QQ i (cb Anf t fun i => fo (2 * Anf + i)) f + QQ i (cb Anf t fun i => fo (2 * Anf + i)) (cb Anf t fun i => fo (2 * Anf + i)) + ∑ i_1 ∈ range (Acnt i), (ip (fo (Alo i + i_1)) f - ip (fo (Alo i + i_1)) (cb Anf t fun i => fo (2 * Anf + i))) ^ 2)
  simp only [sum_add_distrib, sum_sub_distrib, ← mul_sum] at A
  --> A : 0 ≤ ∑ x ∈ range 3, QQ x f f - 2 * ∑ i ∈ range 3, … + ∑ x ∈ range 3, QQ x … … + ∑ x ∈ range 3, ∑ i ∈ range (Acnt x), (ip (fo (Alo x + i)) f - ip (fo (Alo x + i)) …) ^ 2
  rw [H hf, H tg, ipq (fun _ => fo_r _) (fun _ => fo_r _), ipl (fun _ => fo_r _) hf.rapid] at A
  --> A : 0 ≤ ∑ x ∈ range 3, QQ x f f - 2 * ∑ i ∈ range Anf, t i * ip (fo (3 * Anf + i)) f + quad Anf (fun i j => ip (fo (3 * Anf + i)) (fo (2 * Anf + j))) t + …
  have de := okp.2.2
  --> de : 0 < Ade
  have B {r} (hr : Rapid r) : 0≤Ade*(∫ x, f x^2)+2*ip r f+1/Ade*ip r r := by
    simp only [ip, ← integral_const_mul]; simp (disch := fun_prop) only [← integral_add]
    --> ⊢ 0 ≤ ∫ (a : Space), Ade * f a ^ 2 + 2 * (r a * f a) + 1 / Ade * (r a * r a)
    refine integral_nonneg fun x => le_of_le_of_eq (b:=(Ade*f x+r x)^2/Ade) (by simp only [Pi.zero_apply]; positivity) (by field_simp; /-> x : Space  ⊢ (Ade * f x + r x) ^ 2 = Ade * f x * (Ade * f x + r x * 2) + r x ^ 2 -/ ring)
  have B := B (cb_r (n:=Anf) (c:=t) res_r)
  --> B : 0 ≤ (Ade * ∫ (x : Space), f x ^ 2) + 2 * ip (cb Anf t res) f + 1 / Ade * ip (cb Anf t res) (cb Anf t res)
  have r2 (a b) : ip (res a) (res b)=Ar2 a b := by
    rw [ipc, res_ip _ (res_r _)]; /-> ⊢ ip (fo (3 * Anf + b)) (res a) - ∑ c ∈ range Anf, Ayy b c * ip (fo c) (res a) = Ar2 a b -/ simp only [ipc _ (res a), res_ip _ (fo_r _), gg_eq, Ar2, Ar1, zm]
  rw [ipq res_r res_r, ipl res_r hf.rapid] at B
  --> B : 0 ≤ (Ade * ∫ (x : Space), f x ^ 2) + 2 * ∑ i ∈ range Anf, t i * ip (res i) f + 1 / Ade * quad Anf (fun i j => ip (res i) (res j)) t
  simp only [r2, res_ip _ hf.rapid, ht, gg_eq, mul_sub, sum_sub_distrib] at A B ⊢
  --> A : 0 ≤ ∑ x ∈ range 3, QQ x f f - 2 * ∑ x ∈ range Anf, t x * t (3 * Anf + x) + quad Anf (fun i j => Agg (3 * Anf + i) (2 * Anf + j)) t + ∑ x ∈ range 3, ∑ x_1 ∈ range (Acnt x), (t (Alo x + x_1) - ip (fo (Alo x + x_1)) …) ^ 2
  --> B : 0 ≤ (Ade * ∫ (x : Space), f x ^ 2) + (2 * ∑ x ∈ range Anf, t x * t (3 * Anf + x) - 2 * ∑ x ∈ range Anf, t x * ∑ x_1 ∈ range Anf, Ayy x x_1 * t x_1) + 1 / Ade * quad Anf (fun i j => Ar2 i j) t
  --> ⊢ (quad Anf Amx fun a => t a) ≤ ∑ k ∈ range 3, QQ k f f + Ade * ∫ (x : Space), f x ^ 2
  have C : quad Anf Amx t=2*(∑ a ∈ range Anf, t a*∑ c ∈ range Anf, Ayy a c*t c)-quad Anf (fun a b => Agg (3*Anf+a) (2*Anf+b)) t-(∑ k ∈ range 3, ∑ i ∈ range (Acnt k), (t (Alo k+i)-ip (fo (Alo k+i)) (cb Anf t fun a => fo (2*Anf+a)))^2)-1/Ade*quad Anf (fun a b => Ar2 a b) t := by
    unfold Amx; simp only [quad_sub, quad_mul, quad_sum]; congr 2
    --> ⊢ 2 * quad Anf Ayy t - quad Anf (fun i j => Agg (3 * Anf + i) (2 * Anf + j)) t = … - quad Anf (fun i j => Agg (3 * Anf + i) (2 * Anf + j)) t
    · simp only [quad, mul_sum, mul_assoc]
    --> ⊢ ∑ x ∈ range 3, ∑ a ∈ range (Acnt x), quad Anf (fun i j => Aee i (Alo x + a) * Aee j (Alo x + a)) t = …
    csum k hk; csum i hi
    --> k : ℕ;  hk : k < 3;  i : ℕ;  hi : i < Acnt k
    --> ⊢ quad Anf (fun i_1 j => Aee i_1 (Alo k + i) * Aee j (Alo k + i)) t = …
    rw [quad_outer, ipc, ipl (fun _ => fo_r _) (fo_r _)]
    --> ⊢ (∑ i_1 ∈ range Anf, Aee i_1 (Alo k + i) * t i_1) * ∑ i_1 ∈ range Anf, Aee i_1 (Alo k + i) * t i_1 = (t (Alo k + i) - ∑ i_1 ∈ range Anf, t i_1 * ip (fo (2 * Anf + i_1)) (fo (Alo k + i))) ^ 2
    simp [Aee, dl, mul_sub, sub_mul, ipc (fo (2*_+_)), gg_eq, (okk.1 k hk i hi).1, sq, mul_comm (t _)]
  linarith
lemma one_body {X : ℕ → ℕ → ℝ} (h : psd Anf fun a b => Amx a b-if a<Ano ∧ b<Ano then X a b else 0) {f} (hf : Trial f) :
    S2 Ano (fun p q => X p q*(ip (orb p) f*ip (orb q) f)) ≤ ∑ k ∈ range 3, QQ k f f+Ade*∫ x, f x^2 := by
  refine le_trans (le_of_eq ?_) ((quad_le h _).trans (one_main hf))
  --> ⊢ … = quad Anf (fun i j => if i < Ano ∧ j < Ano then X i j else 0) fun a => ip (fo a) f
  have e (p) (hp : p<Ano) : fo p=orb p := by
    obtain ⟨a,b⟩ := okp.1 p hp
    --> a : Aln (Arow p) = Anp
    --> b : ∀ j < Anp, Adop (Ast p + j) = 4 ∧ Adpr (Ast p + j) = j ∧ Acf (Arow p) j = Aco p j
    ext x; simp only [fo, cb, orb, a]; csum j hj; /-> x : Space;  j : ℕ;  hj : j < Anp  ⊢ Acf (Arow p) j * dic (Ast p + j) x = Aco p j * pr j x -/ simp only [dic, b j hj, df4]
  have s := range_subset_range.2 okp.2.1
  --> s : range Ano ⊆ range Anf
  rw [quad, ← sum_subset s (fun p _ h => by simp [mem_range.not.1 h]), S2]; csum p hp
  --> p : ℕ;  hp : p < Ano
  --> ⊢ ∑ q ∈ range Ano, … = ∑ j ∈ range Anf, (ip (fo p) f * if p < Ano ∧ j < Ano then X p j else 0) * ip (fo j) f
  rw [← sum_subset s (fun p _ h => by simp [mem_range.not.1 h])]; csum q hq
  --> q : ℕ;  hq : q < Ano
  --> ⊢ X p q * (ip (orb p) f * ip (orb q) f) = (ip (fo p) f * if p < Ano ∧ q < Ano then X p q else 0) * ip (fo q) f
  rw [if_pos ⟨hp,hq⟩, e p hp, e q hq]; /-> ⊢ X p q * (ip (orb p) f * ip (orb q) f) = ip (orb p) f * X p q * ip (orb q) f -/ ring

end WA
end
end

-- Module Rdm
section
noncomputable section
open QM Finset Numerics Real

namespace W
open W
abbrev K4 := ℕ → ℕ → ℕ → ℕ → ℝ
def Pos (n) (K : K4) := ∀ x : ℕ → ℕ → ℝ, 0≤S4 n fun p q r s => x p q*x r s*K p q r s
lemma pos_gram (n) (v : ℕ → ℕ → Fock) : Pos n fun p q r s => inner ℝ (v p q) (v r s) := fun x => by
  --> ⊢ 0 ≤ S4 n fun p q r s => x p q * x r s * (fun p q r s => inner ℝ (v p q) (v r s)) p q r s
  refine (real_inner_self_nonneg (x:=∑ p ∈ range n, ∑ q ∈ range n, x p q • v p q)).trans_eq ?_
  --> ⊢ inner ℝ (∑ p ∈ range n, ∑ q ∈ range n, x p q • v p q) (∑ p ∈ range n, ∑ q ∈ range n, x p q • v p q) = …
  simp only [sum_inner]; simp only [inner_sum, real_inner_smul_left, real_inner_smul_right]
  --> ⊢ ∑ x_1 ∈ range n, ∑ x_2 ∈ range n, ∑ x_3 ∈ range n, ∑ x_4 ∈ range n, x x_3 x_4 * (x x_1 x_2 * inner ℝ (v x_1 x_2) (v x_3 x_4)) = S4 n fun p q r s => x p q * x r s * inner ℝ (v p q) (v r s)
  exact S4e fun _ _ _ _ => by ring
lemma Pos.add {n K L} (a : Pos n K) (b : Pos n L) : Pos n fun p q r s => K p q r s+L p q r s := fun x => by
  --> ⊢ 0 ≤ S4 n fun p q r s => x p q * x r s * (fun p q r s => K p q r s + L p q r s) p q r s
  simpa only [S4a, mul_add] using add_nonneg (a x) (b x)
lemma Pos.cg {n K L} (a : Pos n K) (b : ∀ p q r s, K p q r s=L p q r s) : Pos n L := by simpa only [Pos, b] using a
def Dual (n) (Y : K4) := ∀ K, Pos n K → 0≤S4 n fun p q r s => Y p q r s*K p q r s
variable (m : SpinOrbitals (· % 2) (spinCount 13 7))
def ga (p q) := ∑ a ∈ range 2, m.γ (2*p+a) (2*q+a)
def Ga (p q r s) := ∑ a ∈ range 2, ∑ b ∈ range 2, m.Γ (2*p+a) (2*q+b) (2*r+a) (2*s+b)
lemma d00 (p q a) : SpinOrbitals.δ (2*p+a) (2*q+a)=dl p q := by simp [SpinOrbitals.δ, dl]
lemma d01 (p q) : SpinOrbitals.δ (2*p+0) (2*q+1)=0 := if_neg (by omega)
lemma d10 (p q) : SpinOrbitals.δ (2*p+1) (2*q+0)=0 := if_neg (by omega)
lemma s2r (f : ℕ → ℝ) : ∑ a ∈ range 2, f a=f 0+f 1 := by simp [sum_range_succ]
lemma Ga_sw (p q r s) : Ga m q p s r=Ga m p q r s := by
  unfold Ga; rw [sum_comm]; cs; cs; /-> x✝² : x✝³ ∈ range 2;  x✝ : x✝¹ ∈ range 2  ⊢ m.Γ (2 * q + x✝¹) (2 * p + x✝³) (2 * s + x✝¹) (2 * r + x✝³) = m.Γ (2 * p + x✝³) (2 * q + x✝¹) (2 * r + x✝³) (2 * s + x✝¹) -/ rw [m.Γ_swap_left, m.Γ_swap_right, neg_neg]
lemma Ga_c (p q r s) : Ga m p q r s=Ga m r s p q := by unfold Ga; cs; cs; exact m.Γ_comm ..
lemma ga_c (p q) : ga m p q=ga m q p := by unfold ga; cs; exact m.γ_comm ..
def ex (p q a b) := m.c (2*q+b) (m.a (2*p+a) m.Ψ)
lemma posG0 (n) : Pos n fun p q r s => dl q s*ga m p r+Ga m p s q r :=
  (pos_gram n fun p q => ex m p q 0 0+ex m p q 1 1).cg fun p q r s => by
    --> ⊢ inner ℝ (ex m p q 0 0 + ex m p q 1 1) (ex m r s 0 0 + ex m r s 1 1) = dl q s * ga m p r + Ga m p s q r
    simp only [ex, inner_add_left, inner_add_right, m.G, d00, d01, d10, ga, Ga, s2r, m.Γ_swap_right _ _ (2*q+_) (2*r+_)]; ring
lemma posG1 (n) : Pos n fun p q r s => 3*dl q s*ga m p r-2*Ga m p s r q-Ga m p s q r := by
  have a := (pos_gram n fun p q => ex m p q 0 1).add (pos_gram n fun p q => ex m p q 1 0)
  --> a : Pos n fun p q r s => inner ℝ (ex m p q 0 1) (ex m r s 0 1) + inner ℝ (ex m p q 1 0) (ex m r s 1 0)
  refine (((pos_gram n fun p q => ex m p q 0 0-ex m p q 1 1).add a).add a).cg fun p q r s => ?_
  --> p q r s : ℕ
  --> ⊢ inner ℝ (ex m p q 0 0 - ex m p q 1 1) (ex m r s 0 0 - ex m r s 1 1) + (inner ℝ (ex m p q 0 1) (ex m r s 0 1) + inner ℝ (ex m p q 1 0) (ex m r s 1 0)) + (inner ℝ (ex m p q 0 1) (ex m r s 0 1) + inner ℝ (ex m p q 1 0) (ex m r s 1 0)) = …
  simp only [ex, inner_sub_left, inner_sub_right, m.G, d00, d01, d10, ga, Ga, s2r, m.Γ_swap_right _ _ (2*q+_) (2*r+_)]; ring
lemma posQ (n) : Pos n fun p q r s => Ga m p q r s+4*dl p r*dl q s-2*dl p s*dl q r-2*dl p r*ga m q s-2*dl q s*ga m p r+dl p s*ga m q r+dl q r*ga m p s := by
  have a (a b) := pos_gram n fun p q => m.c (2*p+a) (m.c (2*q+b) m.Ψ)
  --> a : ∀ (a b : ℕ), Pos n fun p q r s => inner ℝ ((m.c (2 * p + a)) ((m.c (2 * q + b)) m.Ψ)) ((m.c (2 * r + a)) ((m.c (2 * s + b)) m.Ψ))
  refine ((((a 0 0).add (a 0 1)).add (a 1 0)).add (a 1 1)).cg fun p q r s => ?_
  --> p q r s : ℕ
  --> ⊢ inner ℝ ((m.c (2 * p + 0)) ((m.c (2 * q + 0)) m.Ψ)) ((m.c (2 * r + 0)) ((m.c (2 * s + 0)) m.Ψ)) + inner ℝ ((m.c (2 * p + 0)) ((m.c (2 * q + 1)) m.Ψ)) ((m.c (2 * r + 0)) ((m.c (2 * s + 1)) m.Ψ)) + inner ℝ ((m.c (2 * p + 1)) ((m.c (2 * q + 0)) m.Ψ)) ((m.c (2 * r + 1)) ((m.c (2 * s + 0)) m.Ψ)) + inner ℝ ((m.c (2 * p + 1)) ((m.c (2 * q + 1)) m.Ψ)) ((m.c (2 * r + 1)) ((m.c (2 * s + 1)) m.Ψ)) = …
  rw [Ga_c, ga_c m q, ga_c m q, ga_c m p, ga_c m p]
  --> ⊢ … = Ga m r s p q + 4 * dl p r * dl q s - 2 * dl p s * dl q r - 2 * dl p r * ga m s q - 2 * dl q s * ga m r p + dl p s * ga m r q + dl q r * ga m s p
  simp only [m.Q, d00, d01, d10, ga, Ga, s2r]; ring
lemma posH (n) : psd n fun p q => 2*dl p q-ga m p q := by
  have a (a) := Fock.psd_inner n fun p => m.c (2*p+a) m.Ψ
  refine psd_congr (psd_add (a 0) (a 1)) fun p _ q _ => ?_
  rw [ga_c]; simp only [m.inner_c, m.normal, d00, ga, s2r, SpinOrbitals.γ]; ring
lemma outs (n b) (hb : b<2) (v : ℕ → Fock) : psd n fun i j => inner ℝ (v i) (m.total b (v j))-∑ r ∈ range n, inner ℝ (m.a (2*r+b) (v i)) (m.a (2*r+b) (v j)) := by
  refine psd_congr (m.psd_outside (s:=b) (I:=(range n).image (2* ·+b)) (by simp; omega) n v) fun _ _ _ _ => ?_
  --> x✝² : x✝³ < n;  x✝ : x✝¹ < n
  --> ⊢ inner ℝ (v x✝³) ((m.total b) (v x✝¹)) - ∑ r ∈ image (fun x => 2 * x + b) (range n), inner ℝ ((m.a r) (v x✝³)) ((m.a r) (v x✝¹)) = inner ℝ (v x✝³) ((m.total b) (v x✝¹)) - ∑ r ∈ range n, inner ℝ ((m.a (2 * r + b)) (v x✝³)) ((m.a (2 * r + b)) (v x✝¹))
  rw [sum_image (by intro x _ y _; /-> x : ℕ;  a✝¹ : x ∈ ↑(range n);  y : ℕ;  a✝ : y ∈ ↑(range n)  ⊢ (fun x => 2 * x + b) x = (fun x => 2 * x + b) y → x = y -/ simp)]
lemma posC1 (n) : psd n fun p q => 12*ga m p q-∑ r ∈ range n, Ga m p r q r := by
  have a (a b h) := outs m n b h fun p => m.a (2*p+a) m.Ψ
  refine psd_congr (psd_add (psd_add (a 0 0 (by omega)) (a 0 1 (by omega))) (psd_add (a 1 0 (by omega)) (a 1 1 (by omega)))) fun p _ q _ => ?_
  simp [m.total_a, m.total_Ψ, ga, Ga, s2r, SpinOrbitals.γ, SpinOrbitals.Γ, SpinOrbitals.δ, spinCount, inner_sub_right, real_inner_smul_right, sum_add_distrib]; ring
lemma acac (r p q) : inner ℝ (m.a r (m.c p m.Ψ)) (m.a r (m.c q m.Ψ))=SpinOrbitals.δ r p*(SpinOrbitals.δ r q-m.γ q r)-SpinOrbitals.δ r q*m.γ r p+SpinOrbitals.δ p q*m.γ r r-m.Γ q r p r := by
  simp only [m.ac, inner_sub_left, inner_sub_right, real_inner_smul_left, real_inner_smul_right, m.G, m.normal]
  --> ⊢ SpinOrbitals.δ r q * (SpinOrbitals.δ r p * 1) - SpinOrbitals.δ r q * inner ℝ ((m.c p) ((m.a r) m.Ψ)) m.Ψ - (SpinOrbitals.δ r p * inner ℝ m.Ψ ((m.c q) ((m.a r) m.Ψ)) - (SpinOrbitals.δ p q * m.γ r r - m.Γ r q r p)) = …
  rw [m.adjoint, real_inner_comm (m.c _ _), m.adjoint, m.Γ_swap_left, m.Γ_swap_right, m.γ_comm q]; simp only [SpinOrbitals.γ]; /-> ⊢ … - SpinOrbitals.δ r q * inner ℝ ((m.a r) m.Ψ) ((m.a p) m.Ψ) - (SpinOrbitals.δ r p * inner ℝ ((m.a r) m.Ψ) ((m.a q) m.Ψ) - (SpinOrbitals.δ p q * inner ℝ ((m.a r) m.Ψ) ((m.a r) m.Ψ) - - -m.Γ q r p r)) = SpinOrbitals.δ r p * (SpinOrbitals.δ r q - inner ℝ ((m.a r) m.Ψ) ((m.a q) m.Ψ)) - SpinOrbitals.δ r q * inner ℝ ((m.a r) m.Ψ) ((m.a p) m.Ψ) + SpinOrbitals.δ p q * inner ℝ ((m.a r) m.Ψ) ((m.a r) m.Ψ) - m.Γ q r p r -/ ring
lemma posC2 (n) : psd n fun p q => 2*dl p q*(13-∑ r ∈ range n, ga m r r)-(12*ga m p q-∑ r ∈ range n, Ga m p r q r) := by
  have a (a b h) := outs m n b h fun p => m.c (2*p+a) m.Ψ
  --> a : ∀ (a b : ℕ), b < 2 → psd n fun i j => inner ℝ ((m.c (2 * i + a)) m.Ψ) ((m.total b) ((m.c (2 * j + a)) m.Ψ)) - ∑ r ∈ range n, inner ℝ ((m.a (2 * r + b)) ((m.c (2 * i + a)) m.Ψ)) ((m.a (2 * r + b)) ((m.c (2 * j + a)) m.Ψ))
  refine psd_congr (psd_add (psd_add (a 0 0 (by omega)) (a 0 1 (by omega))) (psd_add (a 1 0 (by omega)) (a 1 1 (by omega)))) fun p hp q hq => ?_
  --> p : ℕ;  hp : p < n;  q : ℕ;  hq : q < n  ⊢ (long)
  have e (a b) : inner ℝ (m.a a m.Ψ) (m.a b m.Ψ)=m.γ a b := rfl
  rw [ga_c m p]; simp only [Ga_c m p]
  simp only [acac, m.total_c, m.total_Ψ, map_smul, inner_add_right, real_inner_smul_right, m.inner_c, m.normal, e, d00, d01, d10, ga, Ga, s2r, sum_add_distrib, sum_sub_distrib, ← mul_sum]
  simp only [dl, ite_mul, zero_mul, sum_ite_eq', mem_range, hp, hq, if_true]
  simp [SpinOrbitals.δ, spinCount]; split_ifs <;> ring
lemma dq (n) (f : ℕ → ℝ) {q} (h : q<n) : ∑ s ∈ range n, dl q s*f s=f q := by simp [dl, h]
lemma col (n) (Y : K4) : (S4 n fun p q r s => dl q s*Y p q r s)=S2 n fun p r => ∑ q ∈ range n, Y p q r q := by
  unfold S4 S2; cs; rw [sum_comm]; cs; csum q hq; /-> x✝² : x✝³ ∈ range n;  x✝ : x✝¹ ∈ range n;  q : ℕ;  hq : q < n  ⊢ ∑ q_1 ∈ range n, (fun p q r s => dl q s * Y p q r s) x✝³ q x✝¹ q_1 = Y x✝³ q x✝¹ q -/ exact dq _ _ hq
lemma S2m {n f} (c : ℝ) : c*S2 n f=S2 n fun p q => c*f p q := by simp only [S2, mul_sum]
lemma S4m {n f} (c : ℝ) : c*S4 n f=S4 n fun p q r s => c*f p q r s := by simp only [S4, S2m]
lemma sdp {n} {A B Q : K4} {C D H : ℕ → ℕ → ℝ} (hA : Dual n A) (hB : Dual n B) (hQ : Dual n Q) (hC : psd n C) (hD : psd n D) (hH : psd n H) :
    0≤S4 n (fun p q r s => (Q p q r s+A p r s q-B p r s q-2*B p s r q+if q=s then D p r-C p r else 0)*Ga m p q r s)
    +S2 n (fun p r => (∑ q ∈ range n, (A p q r q+3*B p q r q-2*Q q p q r-2*Q p q r q+Q q p r q+Q p q q r)+12*(C p r-D p r)-H p r-2*dl p r*∑ q ∈ range n, D q q)*ga m p r)
    +(S2 n (fun p q => 4*Q p q p q-2*Q p q q p)+∑ p ∈ range n, (26*D p p+2*H p p)) := by
  have dc (p q) : dl p q=dl q p := by simp [dl, eq_comm]
  have a := hA _ (posG0 m n)
  --> a : 0 ≤ S4 n fun p q r s => A p q r s * (dl q s * ga m p r + Ga m p s q r)
  have b := hB _ (posG1 m n)
  --> b : 0 ≤ S4 n fun p q r s => B p q r s * (3 * dl q s * ga m p r - 2 * Ga m p s r q - Ga m p s q r)
  have q := hQ _ (posQ m n)
  --> q : 0 ≤ S4 n fun p q r s => Q p q r s * (Ga m p q r s + 4 * dl p r * dl q s - 2 * dl p s * dl q r - 2 * dl p r * ga m q s - 2 * dl q s * ga m p r + dl p s * ga m q r + dl q r * ga m p s)
  have c := psd_trace hC (posC1 m n) fun p _ q _ => by simp only [ga_c m p, Ga_c m p]
  --> c : 0 ≤ ∑ i ∈ range n, ∑ j ∈ range n, C i j * (12 * ga m i j - ∑ r ∈ range n, Ga m i r j r)
  have d := psd_trace hD (posC2 m n) fun p _ q _ => by simp only [ga_c m p, Ga_c m p, dc p]
  --> d : 0 ≤ ∑ i ∈ range n, ∑ j ∈ range n, D i j * (2 * dl i j * (13 - ∑ r ∈ range n, ga m r r) - (12 * ga m i j - ∑ r ∈ range n, Ga m i r j r))
  have h := psd_trace hH (posH m n) fun p _ q _ => by simp only [ga_c m p, dc p]
  --> h : 0 ≤ ∑ i ∈ range n, ∑ j ∈ range n, H i j * (2 * dl i j - ga m i j)
  have e1 (f : K4) : S4 n f=S4 n fun p q r s => f p r s q := by rw [sw3, sw2]
  have e2 (f : K4) : S4 n f=S4 n fun p q r s => f p s r q := by rw [sw3, sw2, sw3]
  have e1 := e1 fun p q r s => (A p q r s-B p q r s)*Ga m p s q r
  --> e1 : (S4 n fun p q r s => (A p q r s - B p q r s) * Ga m p s q r) = S4 n fun p q r s => (A p r s q - B p r s q) * Ga m p q r s
  have e2 := e2 fun p q r s => B p q r s*Ga m p s r q
  --> e2 : (S4 n fun p q r s => B p q r s * Ga m p s r q) = S4 n fun p q r s => B p s r q * Ga m p q r s
  have e3 := sw1 (n:=n) fun p q r s => dl p s*Q p q r s*ga m q r
  --> e3 : (S4 n fun p q r s => dl p s * Q p q r s * ga m q r) = S4 n fun p q r s => dl q s * Q q p r s * ga m p r
  have e4 := sw3 (n:=n) fun p q r s => dl q r*Q p q r s*(ga m p s-2*dl p s)
  --> e4 : (S4 n fun p q r s => dl q r * Q p q r s * (ga m p s - 2 * dl p s)) = S4 n fun p q r s => dl q s * Q p q s r * (ga m p r - 2 * dl p r)
  have e5 := (sw1 (n:=n) fun p q r s => dl p r*Q p q r s*ga m q s).trans (sw3 _)
  --> e5 : (S4 n fun p q r s => dl p r * Q p q r s * ga m q s) = S4 n fun p q r s => dl q s * Q q p s r * ga m p r
  have e6 := col n fun p q r s => (A p q r s+3*B p q r s-2*Q q p s r-2*Q p q r s+Q q p r s+Q p q s r)*ga m p r+dl p r*(4*Q p q r s-2*Q p q s r)+(C p r-D p r)*Ga m p q r s
  --> e6 : (S4 n fun p q r s => dl q s * ((A p q r s + 3 * B p q r s - 2 * Q q p s r - 2 * Q p q r s + Q q p r s + Q p q s r) * ga m p r + dl p r * (4 * Q p q r s - 2 * Q p q s r) + (C p r - D p r) * Ga m p q r s)) = S2 n fun p r => ∑ q ∈ range n, ((A p q r q + 3 * B p q r q - 2 * Q q p q r - 2 * Q p q r q + Q q p r q + Q p q q r) * ga m p r + dl p r * (4 * Q p q r q - 2 * Q p q q r) + (C p r - D p r) * Ga m p q r q)
  have f1 : S4 n (fun p q r s => (Q p q r s+A p r s q-B p r s q-2*B p s r q+if q=s then D p r-C p r else 0)*Ga m p q r s)+S4 n (fun p q r s => dl q s*((A p q r s+3*B p q r s-2*Q q p s r-2*Q p q r s+Q q p r s+Q p q s r)*ga m p r+dl p r*(4*Q p q r s-2*Q p q s r)+(C p r-D p r)*Ga m p q r s))≥0 := by
    refine (add_nonneg (add_nonneg a b) q).trans_eq ?_
    --> ⊢ (((S4 n fun p q r s => A p q r s * (dl q s * ga m p r + Ga m p s q r)) + S4 n fun p q r s => B p q r s * (3 * dl q s * ga m p r - 2 * Ga m p s r q - Ga m p s q r)) + S4 n fun p q r s => Q p q r s * (Ga m p q r s + 4 * dl p r * dl q s - 2 * dl p s * dl q r - 2 * dl p r * ga m q s - 2 * dl q s * ga m p r + dl p s * ga m q r + dl q r * ga m p s)) = … + …
    linear_combination (norm := skip) e1-2*e2+e3+e4-2*e5
    simp only [S4, S2, mul_sum, ← sum_add_distrib, ← sum_sub_distrib]
    refine sum_eq_zero fun p _ => sum_eq_zero fun q _ => sum_eq_zero fun r _ => sum_eq_zero fun s _ => ?_
    --> p : ℕ;  x✝³ : p ∈ range n;  q : ℕ;  x✝² : q ∈ range n;  r : ℕ;  x✝¹ : r ∈ range n;  s : ℕ
    --> x✝ : s ∈ range n
    --> ⊢ … + … + … + ((A p r s q - B p r s q) * Ga m p q r s + 2 * (B p q r s * Ga m p s r q) + dl q s * Q q p r s * ga m p r + dl q s * Q p q s r * (ga m p r - 2 * dl p r) + 2 * (dl p r * Q p q r s * ga m q s)) - (… + … + ((A p q r s - B p q r s) * Ga m p s q r + 2 * (B p s r q * Ga m p q r s) + dl p s * Q p q r s * ga m q r + dl q r * Q p q r s * (ga m p s - 2 * dl p s) + 2 * (dl q s * Q q p s r * ga m p r))) = 0
    rw [show (if q=s then D p r-C p r else 0)=dl q s*(D p r-C p r) by simp [dl]]; /-> ⊢ … - ((… + dl q s * (D p r - C p r)) * Ga m p q r s + … + …) = 0 -/ ring
  rw [e6] at f1
  --> f1 : (… + S2 n fun p r => ∑ q ∈ range n, ((A p q r q + 3 * B p q r q - 2 * Q q p q r - 2 * Q p q r q + Q q p r q + Q p q q r) * ga m p r + dl p r * (4 * Q p q r q - 2 * Q p q q r) + (C p r - D p r) * Ga m p q r q)) ≥ 0
  have g1 : (S2 n fun p r => dl p r*(∑ q ∈ range n, (4*Q p q r q-2*Q p q q r)+26*D p r+2*H p r))=S2 n (fun p q => 4*Q p q p q-2*Q p q q p)+∑ p ∈ range n, (26*D p p+2*H p p) := by
    rw [S2, S2, ← sum_add_distrib]; csum p hp; rw [dq _ _ hp]; /-> p : ℕ;  hp : p < n  ⊢ ∑ q ∈ range n, (4 * Q p q p q - 2 * Q p q q p) + 26 * D p p + 2 * H p p = ∑ q ∈ range n, (4 * Q p q p q - 2 * Q p q q p) + (26 * D p p + 2 * H p p) -/ ring
  have g2 : (S2 n fun p r => dl p r*(D p r*∑ q ∈ range n, ga m q q))=S2 n fun p r => dl p r*((∑ q ∈ range n, D q q)*ga m p r) := by
    unfold S2; /-> ⊢ ∑ p ∈ range n, ∑ q ∈ range n, (fun p r => …) p q = ∑ p ∈ range n, ∑ q ∈ range n, (fun p r => …) p q -/ rw [sum_congr rfl fun p hp => dq n _ (mem_range.1 hp), sum_congr rfl fun p hp => dq n _ (mem_range.1 hp), ← sum_mul, ← mul_sum]
  refine (add_nonneg f1 (add_nonneg (add_nonneg c d) h)).trans_eq ?_
  rw [← g1, add_assoc, add_assoc (S4 _ _)]; congr 1
  linear_combination (norm := skip) -2*g2
  simp only [two_mul (S2 _ _), neg_mul, S2m]
  simp only [S2, ← sum_neg_distrib, ← sum_add_distrib, ← sum_sub_distrib]
  refine sum_eq_zero fun p _ => sum_eq_zero fun r _ => ?_
  --> p : ℕ;  x✝¹ : p ∈ range n;  r : ℕ;  x✝ : r ∈ range n  ⊢ (long)
  simp only [sum_add_distrib, ← sum_mul, ← mul_sum]; ring
lemma int2 {K f g : Space → ℝ} (hK : Weight K) (hf : Rapid f) (hg : Rapid g) : ∫ y : Config 2, K (y 0-y 1)*(f (y 0)*g (y 1))=II K f g := by
  refine ((volume_preserving_finTwoArrow Space).integral_comp' (fun z => K (z.1-z.2)*(f z.1*g z.2))).trans ((integral_prod _ (HermiteGaussian.integrable_pair hK hf hg)).trans ?_)
  --> ⊢ ∫ (x : Space) (y : Space), K ((x, y).1 - (x, y).2) * (f (x, y).1 * g (x, y).2) = II K f g
  simp only [II, mul_comm (K _)]

end W
end
end

-- Module TwoA
def TwoA.Facts : Prop :=
  (∀ «y» : ℕ, «y» < (3 : ℕ) → (Numerics.psd Numerics.«Ano» fun «p» «q» : ℕ => (Numerics.«Aym» «y» «p» «q»))) ∧
  (Numerics.psd ((2 : ℕ) * Numerics.«Ano») fun «p» «q» : ℕ => ((Numerics.«dl» «p» «q») - ((Numerics.«dl» («p» % (2 : ℕ)) («q» % (2 : ℕ))) * (Numerics.«Aoo» («p» / … (the rest restates the numerics in Lean)
section
noncomputable section
open QM Finset Numerics Real

namespace WA
open W
variable [Fact Ker.Facts]
variable [Fact EriA.Facts]
variable [Fact TwoA.Facts]
theorem ymp : type_of% (Fact.out : TwoA.Facts).1 := (Fact.out : TwoA.Facts).1
theorem gram : type_of% (Fact.out : TwoA.Facts).2.1 := (Fact.out : TwoA.Facts).2.1
theorem lok : type_of% (Fact.out : TwoA.Facts).2.2.1 := (Fact.out : TwoA.Facts).2.2.1
theorem baz : type_of% (Fact.out : TwoA.Facts).2.2.2.1 := (Fact.out : TwoA.Facts).2.2.2.1
theorem dps0 : type_of% (Fact.out : TwoA.Facts).2.2.2.2.1 := (Fact.out : TwoA.Facts).2.2.2.2.1
lemma eri_n : Aeri=eri := rfl
lemma ndot (n) (f g : ℕ → ℕ) : (((∑ k ∈ range n, f k*g k)+n*(ABB*ABB):ℕ):ℝ)-(ABB*((∑ k ∈ range n, f k)+∑ k ∈ range n, g k):ℕ)=∑ k ∈ range n, ((f k:ℝ)-ABB)*((g k:ℝ)-ABB) := by
  induction n with
  --> ⊢ ↑(∑ k ∈ range 0, f k * g k + 0 * (ABB * ABB)) - ↑(ABB * (∑ k ∈ range 0, f k + ∑ k ∈ range 0, g k)) = ∑ k ∈ range 0, (↑(f k) - ↑ABB) * (↑(g k) - ↑ABB)
  | zero => simp
  --> ih : ↑(∑ k ∈ range n, f k * g k + n * (ABB * ABB)) - ↑(ABB * (∑ k ∈ range n, f k + ∑ k ∈ range n, g k)) = ∑ k ∈ range n, (↑(f k) - ↑ABB) * (↑(g k) - ↑ABB)
  --> ⊢ ↑(∑ k ∈ range (n + 1), f k * g k + (n + 1) * (ABB * ABB)) - ↑(ABB * (∑ k ∈ range (n + 1), f k + ∑ k ∈ range (n + 1), g k)) = ∑ k ∈ range (n + 1), (↑(f k) - ↑ABB) * (↑(g k) - ↑ABB)
  | succ n ih => simp only [sum_range_succ, ← ih]; push_cast; /-> ⊢ ∑ x ∈ range n, ↑(f x) * ↑(g x) + ↑(f n) * ↑(g n) + (↑n + 1) * (↑ABB * ↑ABB) - ↑ABB * (∑ x ∈ range n, ↑(f x) + ↑(f n) + (∑ x ∈ range n, ↑(g x) + ↑(g n))) = ∑ x ∈ range n, ↑(f x) * ↑(g x) + ↑n * (↑ABB * ↑ABB) - ↑ABB * (∑ x ∈ range n, ↑(f x) + ∑ x ∈ range n, ↑(g x)) + (↑(f n) - ↑ABB) * (↑(g n) - ↑ABB) -/ ring
lemma Yd (y p q r s) : AY y p q r s=if Acx p q=Acx r s then Afw y p q*Afw y r s*∑ k ∈ range (Ark y (Acx p q)), ((AfN y (p*Ano+q) k:ℝ)-ABB)*((AfN y (r*Ano+s) k:ℝ)-ABB) else 0 := by
  by_cases z : Afw y p q=0 ∨ Afw y r s=0
  --> z : Afw y p q = 0 ∨ Afw y r s = 0
  · simp only [AY, if_pos z, mul_eq_zero.2 z, zero_mul, ite_self]
  --> z : ¬(Afw y p q = 0 ∨ Afw y r s = 0)
  by_cases h : Acx p q=Acx r s <;> simp only [AY, if_neg z, AfS, h, if_true, if_false, ndot]
lemma Ys (y p q r s) : AY y p q r s=AY y r s p q := by
  by_cases h : Acx p q=Acx r s
  --> h : Acx p q = Acx r s
  · simp only [Yd, h, if_true, mul_comm]
  --> h : ¬Acx p q = Acx r s
  · simp only [Yd, if_neg h, if_neg (Ne.symm h)]
lemma Xss (p q r s) : AXs r s p q=AXs p q r s := by
  have m (y p q) : Aym y p q=Aym y q p := by simp only [Aym, min_comm p, max_comm p, eq_comm (a:=Aoc p)]
  simp only [AXs, AX]
  rw [Ys 2 r, Ys 2 s, Ys 0 r, Ys 0 s, Ys 1 r p, Ys 1 r q, Ys 1 s q, Ys 1 s p, m 1 r, m 0 r, m 1 s, m 0 s]
  simp only [eq_comm (a:=s) (b:=q), eq_comm (a:=r) (b:=p)]; ring
lemma XXe (p q r s g) : AXX p q r s g=AXs p q r s+g*AXs p q s r := rfl
lemma dps (e) (he : e<2) (c) (hc : c<4) : psd (An3 c) fun a b => ADD e c a b := by
  have s (a b) : ADD e c a b=ADD e c b a := by
    by_cases h : a=b; /-> h : a = b -/ rw [h]
    --> h : ¬a = b
    have l : ALL e c a b=ALL e c b a := by simp only [ALL, ALS, ndot]; /-> ⊢ Afw (3 + e) (Aa3 c a) (Ab3 c a) * Afw (3 + e) (Aa3 c b) (Ab3 c b) * ∑ k ∈ range (Ark (3 + e) c), (↑(ALy e c a k) - ↑ABB) * (↑(ALy e c b k) - ↑ABB) = Afw (3 + e) (Aa3 c b) (Ab3 c b) * Afw (3 + e) (Aa3 c a) (Ab3 c a) * ∑ k ∈ range (Ark (3 + e) c), (↑(ALy e c b k) - ↑ABB) * (↑(ALy e c a k) - ↑ABB) -/ simp only [mul_comm]
    have w (p q r s) : AXs p q r s=AXs q p s r := add_comm _ _
    simp only [ADD, h, Ne.symm h, false_and, if_false, XXe, l]
    --> ⊢ ALL e c b a + 0 - Awd c a * Awd c b / 2 * (AXs (Aa3 c a) (Ab3 c a) (Aa3 c b) (Ab3 c b) + sg e * AXs (Aa3 c a) (Ab3 c a) (Ab3 c b) (Aa3 c b)) = ALL e c b a + 0 - Awd c b * Awd c a / 2 * (AXs (Aa3 c b) (Ab3 c b) (Aa3 c a) (Ab3 c a) + sg e * AXs (Aa3 c b) (Ab3 c b) (Ab3 c a) (Aa3 c a))
    rw [Xss (Aa3 c b), Xss (Ab3 c b), w (Ab3 c b)]; /-> ⊢ ALL e c b a + 0 - Awd c a * Awd c b / 2 * … = ALL e c b a + 0 - Awd c b * Awd c a / 2 * (AXs (Aa3 c b) (Ab3 c b) (Aa3 c a) (Ab3 c a) + sg e * AXs (Aa3 c b) (Ab3 c b) (Ab3 c a) (Aa3 c a)) -/ ring
  refine psd_congr (psd_mul (t:=1/2) (by norm_num) (psd_add (dps0 e he c hc) (psd_transpose (dps0 e he c hc)))) fun a _ b _ => ?_
  --> a : ℕ;  x✝¹ : a < An3 c;  b : ℕ;  x✝ : b < An3 c
  --> ⊢ 1 / 2 * ((if a < b then 0 else if a = b then ADD e c a b else 2 * ADD e c a b) + if b < a then 0 else if b = a then ADD e c b a else 2 * ADD e c b a) = ADD e c a b
  simp only [s b a]; /-> ⊢ 1 / 2 * (… + if b < a then 0 else if b = a then ADD e c a b else 2 * ADD e c a b) = ADD e c a b -/ split_ifs <;> first | ring1 | (exfalso; omega)
lemma Ydual (y) : Dual Ano (AY y) := fun K hK => by
  --> ⊢ 0 ≤ S4 Ano fun p q r s => AY y p q r s * K p q r s
  refine (sum_nonneg fun c (_ : c ∈ range 4) => sum_nonneg fun k (_ : k ∈ range (Ark y c)) => hK fun p q => if Acx p q=c then Afw y p q*((AfN y (p*Ano+q) k:ℝ)-ABB) else 0).trans_eq ?_
  --> ⊢ (∑ i ∈ range 4, ∑ i_1 ∈ range (Ark y i), S4 Ano fun p q r s => ((if Acx p q = i then Afw y p q * (↑(AfN y (p * Ano + q) i_1) - ↑ABB) else 0) * if Acx r s = i then Afw y r s * (↑(AfN y (r * Ano + s) i_1) - ↑ABB) else 0) * K p q r s) = …
  simp only [S4sum]; refine S4e fun p q r s => ?_
  --> p q r s : ℕ  ⊢ ∑ i ∈ range 4, ∑ i_1 ∈ range (Ark y i), … = AY y p q r s * K p q r s
  rw [sum_eq_single_of_mem (Acx p q) (mem_range.2 (cc4 _ _)) (fun c _ h => by simp [h.symm])]
  --> ⊢ ∑ i ∈ range (Ark y (Acx p q)), ((if Acx p q = Acx p q then Afw y p q * (↑(AfN y (p * Ano + q) i) - ↑ABB) else 0) * if Acx r s = Acx p q then Afw y r s * (↑(AfN y (r * Ano + s) i) - ↑ABB) else 0) * K p q r s = AY y p q r s * K p q r s
  by_cases h : Acx p q=Acx r s
  --> h : Acx p q = Acx r s
  · simp only [Yd, h, if_true, mul_sum, sum_mul]; cs; /-> x✝ : x✝¹ ∈ range (Ark y (Acx r s))  ⊢ Afw y p q * (↑(AfN y (p * Ano + q) x✝¹) - ↑ABB) * (Afw y r s * (↑(AfN y (r * Ano + s) x✝¹) - ↑ABB)) * K p q r s = Afw y p q * Afw y r s * ((↑(AfN y (p * Ano + q) x✝¹) - ↑ABB) * (↑(AfN y (r * Ano + s) x✝¹) - ↑ABB)) * K p q r s -/ ring
  --> h : ¬Acx p q = Acx r s
  · simp [Yd, h, Ne.symm h]
lemma X0 {p q r s} (h : Acx p q≠Acx r s) : AX p q r s=0 := by
  have a : Acx p r≠Acx s q := fun e => h (xr_s (e.trans (xr_c _ _)))
  have b : Acx p s≠Acx r q := fun e => h ((xr_s (e.trans (xr_c _ _))).trans (xr_c _ _))
  simp only [AX, Yd, if_neg h, if_neg a, if_neg b, Aym]
  --> ⊢ (0 + 0 - 0 - 2 * 0 + if q = s then (if Aoc p = Aoc r then Aym0 1 (min p r) (max p r) else 0) - if Aoc p = Aoc r then Aym0 0 (min p r) (max p r) else 0 else 0) = 0
  split_ifs with x y <;> try ring
  --> x : q = s;  y : Aoc p = Aoc r  ⊢ Aym0 1 (min p r) (max p r) - Aym0 0 (min p r) (max p r) = 0
  exact (h (by simp [Acx, x, y])).elim
lemma ccs (p q) : Acx p q=Acx q p := xr_c _ _
def UU (f : ℕ → ℕ → ℝ) (e c a) := f (Aa3 c a) (Ab3 c a)+sg e*f (Ab3 c a) (Aa3 c a)
def SB (f : ℕ → ℕ → ℕ → ℝ) := ∑ e ∈ range 2, ∑ c ∈ range 4, ∑ a ∈ range (An3 c), f e c a
def Rep (u : ℕ → ℕ → ℝ) (y : ℕ → ℕ → ℕ → ℝ) := ∀ f : ℕ → ℕ → ℝ, S2 Ano (fun p q => u p q*f p q)=SB fun e c a => y e c a*UU f e c a
lemma rep_ex (y) : Rep (fun p q => SB fun e c a => y e c a*UU (fun r s => dl r p*dl s q) e c a) y := fun f => by
  --> ⊢ (S2 Ano fun p q => (fun p q => SB fun e c a => y e c a * UU (fun r s => dl r p * dl s q) e c a) p q * f p q) = SB fun e c a => y e c a * UU f e c a
  simp only [SB, sum_mul, ← S2sum]; cs; csum c hc; csum a ha
  --> x✝¹ : ℕ;  x✝ : x✝¹ ∈ range 2;  c : ℕ;  hc : c < 4;  a : ℕ;  ha : a < An3 c
  --> ⊢ (S2 Ano fun p q => y x✝¹ c a * UU (fun r s => dl r p * dl s q) x✝¹ c a * f p q) = y x✝¹ c a * UU f x✝¹ c a
  simp [S2, UU, dl, mul_add, add_mul, sum_add_distrib, k4 c hc a ha]; /-> ⊢ y x✝¹ c a * sg x✝¹ * f (Ab3 c a) (Aa3 c a) = y x✝¹ c a * (sg x✝¹ * f (Ab3 c a) (Aa3 c a)) -/ ring
lemma rep_u (u) : Rep u fun e c a => Awd c a/2*UU u e c a := fun f => by
  --> ⊢ (S2 Ano fun p q => u p q * f p q) = SB fun e c a => (fun e c a => Awd c a / 2 * UU u e c a) e c a * UU f e c a
  rw [← rep_ex _ f] ; refine S2c fun p hp q hq => ?_; congr 1
  --> p : ℕ;  hp : p < Ano;  q : ℕ;  hq : q < Ano
  --> ⊢ u p q = (fun p q => SB fun e c a => Awd c a / 2 * UU u e c a * UU (fun r s => dl r p * dl s q) e c a) p q
  obtain ⟨x,y,z⟩ := k5 p hp q hq
  --> x : Aix3 p q < An3 (Acx p q);  y : Aix3 p q = Aix3 q p
  --> z : Aa3 (Acx p q) (Aix3 p q) = p ∧ Ab3 (Acx p q) (Aix3 p q) = q ∨ Aa3 (Acx p q) (Aix3 p q) = q ∧ Ab3 (Acx p q) (Aix3 p q) = p
  have o (e c a) (hc : c<4) (ha : a<An3 c) (h : ¬(c=Acx p q ∧ a=Aix3 p q)) : UU (fun r s => dl r p*dl s q) e c a=0 := by
    obtain ⟨-,-,i,j⟩ := k4 c hc a ha
    --> i : Acx (Aa3 c a) (Ab3 c a) = c;  j : Aix3 (Aa3 c a) (Ab3 c a) = a
    have := ccs p q
    --> this : Acx p q = Acx q p
    have A : ¬(Aa3 c a=p ∧ Ab3 c a=q) := by rintro ⟨rfl,rfl⟩; omega
    have B : ¬(Ab3 c a=p ∧ Aa3 c a=q) := by rintro ⟨rfl,rfl⟩; omega
    simp only [UU, dl, ite_zero_mul_ite_zero, if_neg A, if_neg B]; /-> ⊢ 0 + sg e * 0 = 0 -/ ring
  simp only [SB]; rw [sum_congr (s₁:=range 2) rfl fun e _ => (sum_eq_single_of_mem (f:=fun c => ∑ a ∈ range (An3 c), Awd c a/2*UU u e c a*UU (fun r s => dl r p*dl s q) e c a) (Acx p q) (mem_range.2 (cc4 _ _)) fun c hc h => sum_eq_zero fun a ha => by rw [o e c a (mem_range.1 hc) (mem_range.1 ha) (by tauto), mul_zero]).trans (sum_eq_single_of_mem _ (mem_range.2 x) fun a ha h => by rw [o e _ a (cc4 _ _) (mem_range.1 ha) (by tauto), mul_zero]), s2r]
  --> ⊢ u p q = Awd (Acx p q) (Aix3 p q) / 2 * UU u 0 (Acx p q) (Aix3 p q) * UU (fun r s => dl r p * dl s q) 0 (Acx p q) (Aix3 p q) + Awd (Acx p q) (Aix3 p q) / 2 * UU u 1 (Acx p q) (Aix3 p q) * UU (fun r s => dl r p * dl s q) 1 (Acx p q) (Aix3 p q)
  rcases z with ⟨a,b⟩|⟨a,b⟩ <;> simp only [UU, Awd, a, b] <;> by_cases h : p=q <;> simp [sg, dl, h, eq_comm (a:=q)] <;> ring
lemma Rep.qd {u y} (h : Rep u y) (Z : K4) (s : ∀ p<Ano, ∀ q<Ano, ∀ r<Ano, ∀ s<Ano, Z q p s r=Z p q r s) (z : ∀ p q r s, Acx p q≠Acx r s → Z p q r s=0) :
    S4 Ano (fun p q r s => Z p q r s*(u p q*u r s))=∑ e ∈ range 2, ∑ c ∈ range 4, 2*quad (An3 c) (fun a b => UU (Z (Aa3 c a) (Ab3 c a)) e c b) (y e c) := by
  trans S2 Ano fun p q => u p q*S2 Ano fun r s => u r s*Z p q r s
  --> ⊢ … = S2 Ano fun p q => u p q * S2 Ano fun r s => u r s * Z p q r s
  · simp only [S2m]; /-> ⊢ … = S2 Ano fun p q => S2 Ano fun p_1 q_1 => u p q * (u p_1 q_1 * Z p q p_1 q_1) -/ exact S4e fun _ _ _ _ => by ring
  --> ⊢ (S2 Ano fun p q => u p q * S2 Ano fun r s => u r s * Z p q r s) = …
  simp only [h _]; rw [SB]; csum e he; csum c hc; rw [quad, mul_sum]; csum a ha
  --> e : ℕ;  he : e < 2;  c : ℕ;  hc : c < 4;  a : ℕ;  ha : a < An3 c
  --> ⊢ y e c a * UU (fun p q => SB fun e c a => y e c a * UU (Z p q) e c a) e c a = 2 * ∑ j ∈ range (An3 c), y e c a * UU (Z (Aa3 c a) (Ab3 c a)) e c j * y e c j
  obtain ⟨p,q,k,-⟩ := k4 c hc a ha
  --> p : Aa3 c a < Ano;  q : Ab3 c a < Ano;  k : Acx (Aa3 c a) (Ab3 c a) = c
  rw [UU]; simp only [SB, s2r, mul_sum, ← sum_add_distrib]
  --> ⊢ ∑ x ∈ range 4, ∑ i ∈ range (An3 x), y e c a * (y 0 x i * UU (Z (Aa3 c a) (Ab3 c a)) 0 x i + y 1 x i * UU (Z (Aa3 c a) (Ab3 c a)) 1 x i + sg e * (y 0 x i * UU (Z (Ab3 c a) (Aa3 c a)) 0 x i + y 1 x i * UU (Z (Ab3 c a) (Aa3 c a)) 1 x i)) = ∑ i ∈ range (An3 c), 2 * (y e c a * UU (Z (Aa3 c a) (Ab3 c a)) e c i * y e c i)
  rw [sum_eq_single_of_mem c (mem_range.2 hc)]
  --> ⊢ ∑ i ∈ range (An3 c), y e c a * (y 0 c i * UU (Z (Aa3 c a) (Ab3 c a)) 0 c i + y 1 c i * UU (Z (Aa3 c a) (Ab3 c a)) 1 c i + sg e * (y 0 c i * UU (Z (Ab3 c a) (Aa3 c a)) 0 c i + y 1 c i * UU (Z (Ab3 c a) (Aa3 c a)) 1 c i)) = …
  · csum b hb; obtain ⟨r,t,-⟩ := k4 c hc b hb
    --> b : ℕ;  hb : b < An3 c;  r : Aa3 c b < Ano;  t : Ab3 c b < Ano
    --> ⊢ y e c a * (y 0 c b * UU (Z (Aa3 c a) (Ab3 c a)) 0 c b + y 1 c b * UU (Z (Aa3 c a) (Ab3 c a)) 1 c b + sg e * (y 0 c b * UU (Z (Ab3 c a) (Aa3 c a)) 0 c b + y 1 c b * UU (Z (Ab3 c a) (Aa3 c a)) 1 c b)) = 2 * (y e c a * UU (Z (Aa3 c a) (Ab3 c a)) e c b * y e c b)
    simp only [UU, s _ p _ q _ r _ t, s _ p _ q _ t _ r]; interval_cases e <;> simp [sg] <;> ring
  --> ⊢ ∀ b ∈ range 4, b ≠ c → ∑ i ∈ range (An3 b), y e c a * (y 0 b i * UU (Z (Aa3 c a) (Ab3 c a)) 0 b i + y 1 b i * UU (Z (Aa3 c a) (Ab3 c a)) 1 b i + sg e * (y 0 b i * UU (Z (Ab3 c a) (Aa3 c a)) 0 b i + y 1 b i * UU (Z (Ab3 c a) (Aa3 c a)) 1 b i)) = 0
  intro d hd n; refine sum_eq_zero fun b hb => ?_
  --> d : ℕ;  hd : d ∈ range 4;  n : d ≠ c;  b : ℕ;  hb : b ∈ range (An3 d)
  --> ⊢ y e c a * (y 0 d b * UU (Z (Aa3 c a) (Ab3 c a)) 0 d b + y 1 d b * UU (Z (Aa3 c a) (Ab3 c a)) 1 d b + sg e * (y 0 d b * UU (Z (Ab3 c a) (Aa3 c a)) 0 d b + y 1 d b * UU (Z (Ab3 c a) (Aa3 c a)) 1 d b)) = 0
  obtain ⟨-,-,l,-⟩ := k4 d (mem_range.1 hd) b (mem_range.1 hb)
  --> l : Acx (Aa3 d b) (Ab3 d b) = d
  have k' := (ccs _ _).trans k
  --> k' : Acx (Ab3 c a) (Aa3 c a) = c
  have l' := (ccs _ _).trans l
  --> l' : Acx (Ab3 d b) (Aa3 d b) = d
  simp (disch := omega) [UU, z]
def WW (y : Config 2) := 1/‖y 0-y 1‖-ker 1 ‖y 0-y 1‖+epsW
@[fun_prop] lemma kks {N} (i j : Fin N) : Slow fun y : Config N => ker 1 ‖y i-y j‖ := ker_slow (by omega) (by fun_prop)
@[fun_prop] lemma KKs : Slow fun y : Config 2 => KK (y 0-y 1) := ker_slow (by omega) (by fun_prop)
@[fun_prop] lemma WWw : Weight WW := by unfold WW; /-> ⊢ Weight fun y => 1 / ‖y 0 - y 1‖ - ker 1 ‖y 0 - y 1‖ + epsW -/ fun_prop
def o2 (p q) (y : Config 2) := orb p (y 0)*orb q (y 1)
@[fun_prop] lemma o2r (p q) : Rapid (o2 p q) := by unfold o2; /-> ⊢ Rapid fun y => orb p (y 0) * orb q (y 1) -/ fun_prop
lemma o2e {p q r s} (hp : p<Ano) (hq : q<Ano) (hr : r<Ano) (hs : s<Ano) : ∫ y, KK (y 0-y 1)*(o2 p q y*o2 r s y)=eri q s p r := by
  rw [← eri_eq hq hs hp hr, ← int2 KKw (by fun_prop) (by fun_prop)]; congr 1; ext y; unfold o2; /-> y : Config 2  ⊢ KK (y 0 - y 1) * (orb p (y 0) * orb q (y 1) * (orb r (y 0) * orb s (y 1))) = KK (y 0 - y 1) * (orb p (y 0) * orb r (y 0) * (orb q (y 1) * orb s (y 1))) -/ ring
lemma eris {p q r s} (hp : p<Ano) (hq : q<Ano) (hr : r<Ano) (hs : s<Ano) : eri p r q s=eri q s p r := by
  rw [← o2e hq hp hs hr, ← o2e hp hq hr hs, ← integral_relabel (Equiv.swap (0:Fin 2) 1)]
  --> ⊢ ∫ (x : Config 2), KK ((x ∘ ⇑(Equiv.swap 0 1)) 0 - (x ∘ ⇑(Equiv.swap 0 1)) 1) * (o2 q p (x ∘ ⇑(Equiv.swap 0 1)) * o2 s r (x ∘ ⇑(Equiv.swap 0 1))) = ∫ (y : Config 2), KK (y 0 - y 1) * (o2 p q y * o2 r s y)
  congr 1; ext y; /-> y : Config 2  ⊢ KK ((y ∘ ⇑(Equiv.swap 0 1)) 0 - (y ∘ ⇑(Equiv.swap 0 1)) 1) * (o2 q p (y ∘ ⇑(Equiv.swap 0 1)) * o2 s r (y ∘ ⇑(Equiv.swap 0 1))) = … -/ simp [o2, KK, norm_sub_rev (y 1), mul_comm]
lemma bazl {u} (hu : Test u) (c : ℕ → ℕ → ℝ) : 2*S2 Ano (fun p q => c p q*∫ y, o2 p q y*u y)-S4 Ano (fun p q r s => eri p r q s*(c p q*c r s)) ≤ ∫ y, WW y*u y^2 := by
  rw [S4c (g:=fun p q r s => c p q*c r s*∫ y, KK (y 0-y 1)*(o2 p q y*o2 r s y)) fun p hp q hq r hr s hs => by rw [o2e hp hq hr hs, eris hp hq hr hs]; /-> p : ℕ;  hp : p < Ano;  q : ℕ;  hq : q < Ano;  r : ℕ;  hr : r < Ano;  s : ℕ;  hs : s < Ano  ⊢ eri q s p r * (c p q * c r s) = c p q * c r s * eri q s p r -/ ring]
  --> ⊢ (… - S4 Ano fun p q r s => c p q * c r s * ∫ (y : Config 2), KK (y 0 - y 1) * (o2 p q y * o2 r s y)) ≤ ∫ (y : Config 2), WW y * u y ^ 2
  simp (disch := fun_prop) only [S4, S2, ← integral_const_mul, ← integral_finsetSum, ← integral_sub]
  --> ⊢ ∫ (a : Config 2), 2 * ∑ i ∈ range Ano, ∑ i_1 ∈ range Ano, c i i_1 * (o2 i i_1 a * u a) - ∑ i ∈ range Ano, ∑ i_1 ∈ range Ano, ∑ i_2 ∈ range Ano, ∑ i_3 ∈ range Ano, c i i_1 * c i_2 i_3 * (KK (a 0 - a 1) * (o2 i i_1 a * o2 i_2 i_3 a)) ≤ ∫ (y : Config 2), WW y * u y ^ 2
  refine integral_mono_ae (by fun_prop) (by fun_prop) (ae_distinct.mono fun y h => ?_)
  --> y : Config 2;  h : ∀ (i j : Fin 2), i ≠ j → y i ≠ y j  ⊢ (fun a => …) y ≤ (fun y => WW y * u y ^ 2) y
  obtain ⟨a,b⟩ : 0<KK (y 0-y 1) ∧ 1/KK (y 0-y 1)≤WW y := kerW (norm_pos_iff.2 (sub_ne_zero.2 (h 0 1 (by decide))))
  have this (x : ℝ) : 2*(x*u y)-KK (y 0-y 1)*x*x≤WW y*u y^2 := by
    refine le_trans ?_ (mul_le_mul_of_nonneg_right b (sq_nonneg _))
    --> ⊢ 2 * (x * u y) - KK (y 0 - y 1) * x * x ≤ 1 / KK (y 0 - y 1) * u y ^ 2
    rw [one_div_mul_eq_div, le_div_iff₀ a]; /-> ⊢ (2 * (x * u y) - KK (y 0 - y 1) * x * x) * KK (y 0 - y 1) ≤ u y ^ 2 -/ linarith [sq_nonneg (u y-KK (y 0-y 1)*x)]
  refine le_trans (le_of_eq ?_) (this (S2 Ano fun p q => c p q*o2 p q y))
  --> ⊢ … = 2 * ((S2 Ano fun p q => c p q * o2 p q y) * u y) - (KK (y 0 - y 1) * S2 Ano fun p q => c p q * o2 p q y) * S2 Ano fun p q => c p q * o2 p q y
  dsimp only; congr 1
  --> ⊢ 2 * ∑ i ∈ range Ano, ∑ i_1 ∈ range Ano, c i i_1 * (o2 i i_1 y * u y) = …
  · simp only [S2, sum_mul, mul_assoc]
  --> ⊢ ∑ i ∈ range Ano, ∑ i_1 ∈ range Ano, ∑ i_2 ∈ range Ano, ∑ i_3 ∈ range Ano, c i i_1 * c i_2 i_3 * (KK (y 0 - y 1) * (o2 i i_1 y * o2 i_2 i_3 y)) = …
  · simp only [S2, mul_sum _ _ (KK _), sum_mul]; simp only [mul_sum]; cs; cs; cs; cs; /-> x✝⁷ : ℕ;  x✝⁶ : x✝⁷ ∈ range Ano;  x✝⁵ : ℕ;  x✝⁴ : x✝⁵ ∈ range Ano;  x✝³ : ℕ;  x✝² : x✝³ ∈ range Ano;  x✝¹ : ℕ;  x✝ : x✝¹ ∈ range Ano  ⊢ c x✝⁷ x✝⁵ * c x✝³ x✝¹ * (KK (y 0 - y 1) * (o2 x✝⁷ x✝⁵ y * o2 x✝³ x✝¹ y)) = KK (y 0 - y 1) * (c x✝⁷ x✝⁵ * o2 x✝⁷ x✝⁵ y) * (c x✝³ x✝¹ * o2 x✝³ x✝¹ y) -/ ring
lemma pair {u} (hu : Test u) : S4 Ano (fun p q r s => AXs p q r s*((∫ y, o2 p q y*u y)*∫ y, o2 r s y*u y)) ≤ ∫ y, WW y*u y^2 := by
  obtain ⟨v,hv⟩ : ∃ v : ℕ → ℕ → ℝ, ∀ p q, ∫ y, o2 p q y*u y=v p q := ⟨_,fun _ _ => rfl⟩
  let z (e c k) := ∑ a ∈ range (An3 c), AL0 e c k a*UU v e c a
  obtain ⟨w,R⟩ : ∃ w, Rep w fun e c a => ∑ k ∈ range (Ark (3+e) c), z e c k*AL0 e c k a := ⟨_,rep_ex _⟩
  refine le_trans ?_ (bazl hu w); simp only [hv]
  --> ⊢ (S4 Ano fun p q r s => AXs p q r s * (v p q * v r s)) ≤ (2 * S2 Ano fun p q => w p q * v p q) - S4 Ano fun p q r s => eri p r q s * (w p q * w r s)
  rw [R v, R.qd (fun p q r s => eri p r q s) (fun p hp q hq r hr s hs => (eris hp hq hr hs).symm) (fun p q r s h => if_neg fun e => h (xr_s e)), (rep_u v).qd AXs (by intros; exact add_comm _ _) (fun p q r s h => by rw [AXs, X0 h, X0 (by rwa [ccs q, ccs s]), add_zero])]
  --> ⊢ (∑ e ∈ range 2, ∑ c ∈ range 4, 2 * quad (An3 c) (fun a b => UU (AXs (Aa3 c a) (Ab3 c a)) e c b) fun a => Awd c a / 2 * UU v e c a) ≤ (2 * SB fun e c a => (fun e c a => ∑ k ∈ range (Ark (3 + e) c), z e c k * AL0 e c k a) e c a * UU v e c a) - ∑ e ∈ range 2, ∑ c ∈ range 4, 2 * quad (An3 c) (fun a b => UU (fun r s => eri (Aa3 c a) r (Ab3 c a) s) e c b) fun a => ∑ k ∈ range (Ark (3 + e) c), z e c k * AL0 e c k a
  rw [SB, mul_sum, ← sum_sub_distrib]; refine sum_le_sum fun e he => ?_
  --> e : ℕ;  he : e ∈ range 2  ⊢ (∑ c ∈ range 4, …) ≤ 2 * ∑ c ∈ range 4, ∑ a ∈ range (An3 c), … - …
  rw [mul_sum, ← sum_sub_distrib]; refine sum_le_sum fun c hc => ?_
  --> c : ℕ;  hc : c ∈ range 4  ⊢ (2 * …) ≤ 2 * … - …
  rw [mem_range] at he hc
  --> he : e < 2;  hc : c < 4
  have A := quad_le (baz e he c hc) (z e c)
  --> A : quad (Ark (3 + e) c) (fun i j => 2 * ∑ j_1 ∈ range (Alc (Aft (3 + e) c i)), AL1 e c i j_1 * AOL e c (Ali (Aft (3 + e) c i) j_1) j) (z e c) ≤ quad (Ark (3 + e) c) dl (z e c)
  have B := dps e he c hc
  --> B : psd (An3 c) fun a b => ADD e c a b
  simp only [ADD, XXe] at B
  --> B : psd (An3 c) fun a b => (ALL e c a b + if a = b ∧ e = 1 ∧ Aa3 c a = Ab3 c a then 1 else 0) - Awd c a * Awd c b / 2 * (AXs (Aa3 c a) (Ab3 c a) (Aa3 c b) (Ab3 c b) + sg e * AXs (Aa3 c a) (Ab3 c a) (Ab3 c b) (Aa3 c b))
  have B := quad_le B (UU v e c)
  --> B : quad (An3 c) (fun i j => Awd c i * Awd c j / 2 * (AXs (Aa3 c i) (Ab3 c i) (Aa3 c j) (Ab3 c j) + sg e * AXs (Aa3 c i) (Ab3 c i) (Ab3 c j) (Aa3 c j))) (UU v e c) ≤ quad (An3 c) (fun i j => ALL e c i j + if i = j ∧ e = 1 ∧ Aa3 c i = Ab3 c i then 1 else 0) (UU v e c)
  have lz (k a x) : (if ALz e c k a=ABB then 0 else AL0 e c k a*x)=AL0 e c k a*x := by split_ifs with h <;> simp [AL0, h]
  have e1 : ∑ a ∈ range (An3 c), (∑ k ∈ range (Ark (3+e) c), z e c k*AL0 e c k a)*UU v e c a=∑ k ∈ range (Ark (3+e) c), z e c k^2 := by
    simp only [sum_mul]; rw [sum_comm]; /-> ⊢ ∑ y ∈ range (Ark (3 + e) c), ∑ x ∈ range (An3 c), z e c y * AL0 e c y x * UU v e c x = … -/ simp only [mul_assoc, ← mul_sum, sq, z]
  have A : 2*quad (An3 c) (fun a b => Aom e c a b) (fun a => ∑ k ∈ range (Ark (3+e) c), z e c k*AL0 e c k a) ≤ ∑ k ∈ range (Ark (3+e) c), z e c k^2 := by
    refine le_trans (le_of_eq ?_) (A.trans_eq ?_)
    --> ⊢ … = quad (Ark (3 + e) c) (fun i j => 2 * ∑ j_1 ∈ range (Alc (Aft (3 + e) c i)), AL1 e c i j_1 * AOL e c (Ali (Aft (3 + e) c i) j_1) j) (z e c)
    · rw [quad_mul, quad_conj, quad]; congr 1; csum k hk; csum l hl; congr 2
      --> k : ℕ;  hk : k < Ark (3 + e) c;  l : ℕ;  hl : l < Ark (3 + e) c
      --> ⊢ ∑ i ∈ range (An3 c), ∑ j ∈ range (An3 c), AL0 e c k i * Aom e c i j * AL0 e c l j = ∑ j ∈ range (Alc (Aft (3 + e) c k)), AL1 e c k j * AOL e c (Ali (Aft (3 + e) c k) j) l
      have S (k hk) := sparse (c:=AL0 e c k) (lok e he c hc k hk).1 (lok e he c hc k hk).2
      --> S : ∀ k < Ark (3 + e) c, ∀ (f : ℕ → ℝ), ∑ i ∈ range (An3 c), AL0 e c k i * f i = ∑ j ∈ range (Alc (Aft (3 + e) c k)), AL0 e c k (Ali (Aft (3 + e) c k) j) * f (Ali (Aft (3 + e) c k) j)
      refine Eq.trans ?_ (S k hk fun a => AOL e c a l); csum a ha
      --> a : ℕ;  ha : a < An3 c
      --> ⊢ ∑ j ∈ range (An3 c), AL0 e c k a * Aom e c a j * AL0 e c l j = AL0 e c k a * AOL e c a l
      simp only [AOL, ha, hl, and_self, if_true, AL1]
      --> ⊢ … = AL0 e c k a * if c = 0 then ∑ j ∈ range (Alc (Aft (3 + e) c l)), AL0 e c l (Ali (Aft (3 + e) c l) j) * Aom0 e a (Ali (Aft (3 + e) c l) j) else ∑ j ∈ range (Alc (Aft (3 + e) c l)), AL0 e c l (Ali (Aft (3 + e) c l) j) * Aom1 e (c - 1) a (Ali (Aft (3 + e) c l) j)
      rw [← S l hl (Aom0 e a), ← S l hl (Aom1 e (c-1) a)]; split_ifs with h <;> rw [mul_sum] <;> csum b hb
      --> h : c = 0;  b : ℕ;  hb : b < An3 c
      --> ⊢ AL0 e c k a * Aom e c a b * AL0 e c l b = AL0 e c k a * (AL0 e c l b * Aom0 e a b)
      · rw [Aom0, h]; /-> ⊢ AL0 e 0 k a * Aom e 0 a b * AL0 e 0 l b = AL0 e 0 k a * (AL0 e 0 l b * Aom e 0 a b) -/ ring
      --> h : ¬c = 0;  b : ℕ;  hb : b < An3 c
      --> ⊢ AL0 e c k a * Aom e c a b * AL0 e c l b = AL0 e c k a * (AL0 e c l b * Aom1 e (c - 1) a b)
      · rw [Aom1, Nat.sub_add_cancel (by omega), if_pos ⟨ha,hb⟩]; /-> ⊢ AL0 e c k a * Aom e c a b * AL0 e c l b = AL0 e c k a * (AL0 e c l b * Aom e c a b) -/ ring
    --> ⊢ quad (Ark (3 + e) c) dl (z e c) = ∑ k ∈ range (Ark (3 + e) c), z e c k ^ 2
    · rw [quad]; csum k hk; /-> k : ℕ;  hk : k < Ark (3 + e) c  ⊢ ∑ j ∈ range (Ark (3 + e) c), z e c k * dl k j * z e c j = z e c k ^ 2 -/ simp [dl, hk, sq]
  have B : 2*quad (An3 c) (fun a b => UU (AXs (Aa3 c a) (Ab3 c a)) e c b) (fun a => Awd c a/2*UU v e c a) ≤ ∑ k ∈ range (Ark (3+e) c), z e c k^2 := by
    refine le_trans (le_of_eq ?_) (B.trans_eq ?_)
    --> ⊢ … = quad (An3 c) (fun i j => Awd c i * Awd c j / 2 * (AXs (Aa3 c i) (Ab3 c i) (Aa3 c j) (Ab3 c j) + sg e * AXs (Aa3 c i) (Ab3 c i) (Ab3 c j) (Aa3 c j))) (UU v e c)
    · simp only [quad, mul_sum]; cs; cs; simp only [UU]; /-> x✝² : x✝³ ∈ range (An3 c);  x✝ : x✝¹ ∈ range (An3 c)  ⊢ (long) -/ ring
    --> ⊢ quad (An3 c) (fun i j => ALL e c i j + if i = j ∧ e = 1 ∧ Aa3 c i = Ab3 c i then 1 else 0) (UU v e c) = …
    simp only [z, sq, sum_mul_sum, quad]; symm; rw [sum_comm]; csum a ha; rw [sum_comm]; cs
    --> a : ℕ;  ha : a < An3 c;  x✝ : x✝¹ ∈ range (An3 c)
    --> ⊢ ∑ x ∈ range (Ark (3 + e) c), AL0 e c x a * UU v e c a * (AL0 e c x x✝¹ * UU v e c x✝¹) = UU v e c a * (ALL e c a x✝¹ + if a = x✝¹ ∧ e = 1 ∧ Aa3 c a = Ab3 c a then 1 else 0) * UU v e c x✝¹
    split_ifs with h
    --> h : a = x✝¹ ∧ e = 1 ∧ Aa3 c a = Ab3 c a  ⊢ … = UU v e c a * (ALL e c a x✝¹ + 1) * UU v e c x✝¹
    · have : UU v e c a=0 := by simp [UU, sg, h.2]
      simp [this]
    --> h : ¬(a = x✝¹ ∧ e = 1 ∧ Aa3 c a = Ab3 c a)  ⊢ … = UU v e c a * (ALL e c a x✝¹ + 0) * UU v e c x✝¹
    simp only [ALL, ALS, ndot, add_zero, mul_sum, sum_mul]; cs; simp only [AL0, ALy]; ring
  simp only [Aom, eri_n] at A
  --> A : (2 * quad (An3 c) (fun a b => eri (Aa3 c a) (Aa3 c b) (Ab3 c a) (Ab3 c b) + sg e * eri (Aa3 c a) (Ab3 c b) (Ab3 c a) (Aa3 c b)) …) ≤ …
  rw [e1]; simp only [UU] at A B ⊢; linarith
lemma oo_eq (p q) : ∫ x, orb p x*orb q x=Aoo p q := by
  unfold orb; rw [integral_sum_mul_sum _ _ _ _ (by intros; fun_prop)]; /-> ⊢ ∑ i ∈ range Anp, ∑ j ∈ range Anp, (Aco p i * ∫ (x : Space), pr i x * pr j x) * Aco q j = Aoo p q -/ simp only [ov_eq, Aoo, Aso, Aco, mul_sum, mul_assoc]
lemma two_body {ψ : Config 13 → ℝ} (hψ : Test ψ) (hP : Pauli 7 ψ) (n : ∫ x, ψ x^2=1) :
    0≤(∑ i, ∑ j ∈ Iio i, ∫ x, WW ![x i,x j]*ψ x^2)+(∑ s ∈ range 2, S2 Ano fun p q => Ax1 p q*spinRdm₁ 7 ψ s (orb p) (orb q))+Ax0 := by
  obtain ⟨m,g,G⟩ := exists_spinOrbitals (n:=2*Ano) (· % 2) (f:=fun p => orb (p/2)) (by omega) hP hψ.rapid n (fun _ _ => (orb_t _).rapid) (by simp only [oo_eq]; /-> ⊢ psd (2 * Ano) fun p q => SpinOrbitals.δ p q - SpinOrbitals.δ (p % 2) (q % 2) * Aoo (p / 2) (q / 2) -/ exact gram)
  --> m : SpinOrbitals (fun x => x % 2) (spinCount 13 7)
  --> g : ∀ p < 2 * Ano, ∀ q < 2 * Ano, p % 2 = q % 2 → m.γ p q = spinRdm₁ 7 ψ (p % 2) (orb (p / 2)) (orb (q / 2))
  --> G : ∀ p < 2 * Ano, ∀ q < 2 * Ano, ∀ r < 2 * Ano, ∀ s < 2 * Ano, p % 2 = r % 2 → q % 2 = s % 2 → m.Γ p q r s = spinRdm₂ 7 ψ (p % 2) (q % 2) (orb (p / 2)) (orb (q / 2)) (orb (r / 2)) (orb (s / 2))
  have A : 0≤S4 Ano (fun p q r s => AX p q r s*Ga m p q r s)+S2 Ano (fun p q => Ax1 p q*ga m p q)+Ax0 := sdp m (Ydual 0) (Ydual 1) (Ydual 2) (ymp 0 (by omega)) (ymp 1 (by omega)) (ymp 2 (by omega))
  have dv (p a) (h : a<2) : (2*p+a)/2=p ∧ (2*p+a)%2=a := by omega
  refine A.trans (add_le_add (add_le_add ?_ (le_of_eq ?_)) le_rfl); swap
  --> ⊢ (S2 Ano fun p q => Ax1 p q * ga m p q) = …
  · rw [S2sum]; refine S2c fun p hp q hq => ?_
    --> p : ℕ;  hp : p < Ano;  q : ℕ;  hq : q < Ano
    --> ⊢ Ax1 p q * ga m p q = ∑ i ∈ range 2, Ax1 p q * spinRdm₁ 7 ψ i (orb p) (orb q)
    rw [ga, mul_sum]; csum a ha; rw [g _ (by omega) _ (by omega) (by simp)]; /-> a : ℕ;  ha : a < 2  ⊢ Ax1 p q * spinRdm₁ 7 ψ ((2 * p + a) % 2) (orb ((2 * p + a) / 2)) (orb ((2 * q + a) / 2)) = Ax1 p q * spinRdm₁ 7 ψ a (orb p) (orb q) -/ simp only [dv _ a ha]
  --> ⊢ (S4 Ano fun p q r s => AX p q r s * Ga m p q r s) ≤ ∑ i, ∑ j < i, ∫ (x : Config 13), WW ![x i, x j] * ψ x ^ 2
  have B := sum_le_sum fun s (_ : s ∈ range 2) => sum_le_sum fun t (_ : t ∈ range 2) => lift_pairs (I:=range Ano ×ˢ range Ano) (M:=fun a b => AXs a.1 a.2 b.1 b.2) (f:=fun a => orb a.1) (g:=fun a => orb a.2) s t hP hψ WWw (fun _ _ => ⟨(orb_t _).rapid,(orb_t _).rapid⟩) fun u hu _ => by simp only [sum_product]; /-> s : ℕ;  x✝² : s ∈ range 2;  t : ℕ;  x✝¹ : t ∈ range 2;  u : (Fin 2 → Space) → ℝ;  hu : Test u;  x✝ : s = t → Pauli 2 u  ⊢ ∑ x ∈ range Ano, ∑ x_1 ∈ range Ano, ∑ x_2 ∈ range Ano, ∑ x_3 ∈ range Ano, AXs x x_1 x_2 x_3 * ((∫ (y : Fin 2 → Space), orb x (y 0) * orb x_1 (y 1) * u y) * ∫ (y : Fin 2 → Space), orb x_2 (y 0) * orb x_3 (y 1) * u y) ≤ ∫ (y : Config 2), WW y * u y ^ 2 -/ exact pair hu
  --> B : ∑ i ∈ range 2, ∑ i_1 ∈ range 2, ∑ a ∈ range Ano ×ˢ range Ano, ∑ b ∈ range Ano ×ˢ range Ano, AXs a.1 a.2 b.1 b.2 * spinRdm₂ 7 ψ i i_1 (orb a.1) (orb a.2) (orb b.1) (orb b.2) ≤ ∑ i ∈ range 2, ∑ i_1 ∈ range 2, ∑ i with spin 7 i = i, ∑ j with spin 7 j = i_1 ∧ j ≠ i, ∫ (x : Config 13), WW ![x i, x j] * ψ x ^ 2
  rw [← sum_pairs_by_spin] at B
  --> B : … ≤ ∑ i, ∑ j < i, ((∫ (x : Config 13), WW ![x i, x j] * ψ x ^ 2) + ∫ (x : Config 13), WW ![x j, x i] * ψ x ^ 2)
  refine le_of_mul_le_mul_left (le_trans (le_of_eq ?_) (B.trans_eq ?_)) two_pos
  --> ⊢ (2 * S4 Ano …) = ∑ i ∈ range 2, ∑ i_1 ∈ range 2, ∑ a ∈ range Ano ×ˢ range Ano, ∑ b ∈ range Ano ×ˢ range Ano, AXs a.1 a.2 b.1 b.2 * spinRdm₂ 7 ψ i i_1 (orb a.1) (orb a.2) (orb b.1) (orb b.2)
  · rw [two_mul]; nth_rw 2 [sw1]; nth_rw 2 [sw3]; rw [S4a]
    --> ⊢ (S4 Ano fun p q r s => AX p q r s * Ga m p q r s + AX q p s r * Ga m q p s r) = …
    trans ∑ a ∈ range 2, ∑ b ∈ range 2, S4 Ano fun p q r s => AXs p q r s*spinRdm₂ 7 ψ a b (orb p) (orb q) (orb r) (orb s)
    swap; /-> ⊢ (∑ a ∈ range 2, ∑ b ∈ range 2, S4 Ano fun p q r s => AXs p q r s * spinRdm₂ 7 ψ a b (orb p) (orb q) (orb r) (orb s)) = … -/ simp only [sum_product, S4, S2]
    --> ⊢ … = ∑ a ∈ range 2, ∑ b ∈ range 2, S4 Ano fun p q r s => AXs p q r s * spinRdm₂ 7 ψ a b (orb p) (orb q) (orb r) (orb s)
    simp only [S4sum]; refine S4c fun p hp q hq r hr s hs => ?_
    --> p : ℕ;  hp : p < Ano;  q : ℕ;  hq : q < Ano;  r : ℕ;  hr : r < Ano;  s : ℕ;  hs : s < Ano
    --> ⊢ … = ∑ i ∈ range 2, ∑ i_1 ∈ range 2, AXs p q r s * spinRdm₂ 7 ψ i i_1 (orb p) (orb q) (orb r) (orb s)
    rw [Ga_sw m p, ← add_mul, Ga]; simp only [mul_sum]; csum a ha; csum b hb
    --> a : ℕ;  ha : a < 2;  b : ℕ;  hb : b < 2
    --> ⊢ (AX p q r s + AX q p s r) * m.Γ (2 * p + a) (2 * q + b) (2 * r + a) (2 * s + b) = AXs p q r s * spinRdm₂ 7 ψ a b (orb p) (orb q) (orb r) (orb s)
    rw [G _ (by omega) _ (by omega) _ (by omega) _ (by omega) (by simp) (by simp)]; /-> ⊢ (AX p q r s + AX q p s r) * spinRdm₂ 7 ψ ((2 * p + a) % 2) ((2 * q + b) % 2) (orb ((2 * p + a) / 2)) (orb ((2 * q + b) / 2)) (orb ((2 * r + a) / 2)) (orb ((2 * s + b) / 2)) = … -/ simp only [dv _ a ha, dv _ b hb, AXs]
  --> ⊢ ∑ i, ∑ j < i, ((∫ (x : Config 13), WW ![x i, x j] * ψ x ^ 2) + ∫ (x : Config 13), WW ![x j, x i] * ψ x ^ 2) = 2 * …
  · simp only [mul_sum]; cs; cs; rw [two_mul]; congr 2; ext x; /-> x✝³ : Fin 13;  x✝² : x✝³ ∈ univ;  x✝¹ : Fin 13;  x✝ : x✝¹ ∈ Iio x✝³;  x : Config 13  ⊢ WW ![x x✝¹, x x✝³] * ψ x ^ 2 = WW ![x x✝³, x x✝¹] * ψ x ^ 2 -/ simp [WW, norm_sub_rev]

end WA
end
end

-- Module LowA
def LowA.Facts : Prop :=
  (∀ «k» : ℕ, «k» < (3 : ℕ) → ((∀ «j» : ℕ, «j» < (Numerics.«Awn» «k») → ((0 : ℝ) ≤ (Numerics.«Awt» «k» «j»))) ∧ ((∀ «i» : ℕ, «i» < Numerics.«ANS2» → ((Numerics.«Awerr» «k» (Numerics.«grid» Numerics.«ANS» «i») (Numerics.«grid» Numerics.«ANS» («i» + (1 : ℕ)))) ≤ … (the rest restates the numerics in Lean)
section
noncomputable section
open QM Finset Numerics Real

namespace WA
open W
variable [Fact Ker.Facts]
variable [Fact EriA.Facts]
variable [Fact PotA.Facts]
variable [Fact OneA.Facts]
variable [Fact TwoA.Facts]
variable [Fact LowA.Facts]
theorem fitok : type_of% (Fact.out : LowA.Facts).1 := (Fact.out : LowA.Facts).1
theorem fin : type_of% (Fact.out : LowA.Facts).2.1 := (Fact.out : LowA.Facts).2.1
theorem qpos : type_of% (Fact.out : LowA.Facts).2.2.1 := (Fact.out : LowA.Facts).2.2.1
def scr (x : Space) := ∑ k ∈ range 3, ∑ a ∈ range Anq, Aqq k a*Akk (Aqw k a) ‖x-ax (zp k)‖
lemma vv_le {k} (hk : k<3) (x) : vv k x ≤ Aka k-Azn k*ker 0 ‖x-ax (zp k)‖+∑ a ∈ range Anq, Aqq k a*Akk (Aqw k a) ‖x-ax (zp k)‖ := by
  have g := gmisc.2.1
  --> g : 0 < gn 0
  obtain ⟨t,b,c⟩ := fitok k hk
  --> t : ∀ j < Awn k, 0 ≤ Awt k j
  --> b : ∀ i < ANS2, Awerr k (grid ANS i) (grid ANS (i + 1)) ≤ Aka k + Awval k (grid ANS i)
  --> c : Awtail k (grid ANS ANS2) ≤ Aka k + Awc k 0
  have hr := norm_nonneg (x-ax (zp k))
  --> hr : 0 ≤ ‖x - ax (zp k)‖
  unfold vv; generalize ‖x-ax (zp k)‖=r at *
  --> r : ℝ;  hr : 0 ≤ r
  --> ⊢ GS (Avn k) (Avc k) (Avt k) r ≤ Aka k - Azn k * ker 0 r + ∑ a ∈ range Anq, Aqq k a * Akk (Aqw k a) r
  have p : 0 ≤ Aka k+GS (Awn k) (Awc k) (Awt k) r := by
    rcases cover ANS ANS2 hr with h|⟨i,hi,h,h'⟩
    --> h : grid ANS ANS2 ≤ r
    · have t : |_| ≤ Awtail k (grid ANS ANS2) := GS_tail (c:=Awc k) t (by unfold Awn; omega) (by simp [Awt, g, gmisc.2.2.2.1]) (grid0 _ _) h
      --> t : |GS (Awn k) (Awc k) (Awt k) r - Awc k 0| ≤ Awtail k (grid ANS ANS2)
      linarith [(abs_le.1 t).1]
    --> i : ℕ;  hi : i < ANS2;  h : grid ANS i ≤ r;  h' : r ≤ grid ANS (i + 1)
    · have t : |GS (Awn k) (Awc k) (Awt k) r-Awval k (grid ANS i)| ≤ Awerr k (grid ANS i) (grid ANS (i+1)) := GS_err t (grid0 _ _) h h'
      linarith [(abs_le.1 t).1, b i hi]
  have e : GS (Awn k) (Awc k) (Awt k) r= -Azn k*ker 0 r-GS (Avn k) (Avc k) (Avt k) r+∑ a ∈ range Anq, Aqq k a*Akk (Aqw k a) r := by
    rw [GS, Awn, sum_range_add]; congr 1
    --> ⊢ ∑ x ∈ range (gn 0), Awc k x * rexp (-Awt k x * r ^ 2) = -Azn k * ker 0 r - GS (Avn k) (Avc k) (Avt k) r
    · simp only [ker, GS, Avn, if_pos hk, mul_sum, ← sum_sub_distrib]; csum j hj
      --> j : ℕ;  hj : j < gn 0
      --> ⊢ Awc k j * rexp (-Awt k j * r ^ 2) = -Azn k * (gc 0 j * rexp (-gt 0 j * r ^ 2)) - Avc k j * rexp (-Avt k j * r ^ 2)
      simp [Awc, Awt, Avc, Avt, hk, hj, not_le.2 hk]; /-> ⊢ -(Afit k j * rexp (-(gt 0 j * r ^ 2))) = -(Azn k * (gc 0 j * rexp (-(gt 0 j * r ^ 2)))) - (Afit k j - Azn k * gc 0 j) * rexp (-(gt 0 j * r ^ 2)) -/ ring
    --> ⊢ ∑ x ∈ range (Anq * gn 1), Awc k (gn 0 + x) * rexp (-Awt k (gn 0 + x) * r ^ 2) = …
    · simp only [Akk, mul_sum]; rw [← sum_range_div_mod]; csum j hj
      --> j : ℕ;  hj : j < Anq * gn 1
      --> ⊢ Awc k (gn 0 + j) * rexp (-Awt k (gn 0 + j) * r ^ 2) = Aqq k (j / gn 1) * (Akw (j % gn 1) (Aqw k (j / gn 1)) * rexp (-(1 / (1 / gt 1 (j % gn 1) + Aqw k (j / gn 1))) * r ^ 2))
      simp [Awc, Awt]; /-> ⊢ Aqq k (j / gn 1) * Akw (j % gn 1) (Aqw k (j / gn 1)) * rexp (-(((gt 1 (j % gn 1))⁻¹ + Aqw k (j / gn 1))⁻¹ * r ^ 2)) = Aqq k (j / gn 1) * (Akw (j % gn 1) (Aqw k (j / gn 1)) * rexp (-(((gt 1 (j % gn 1))⁻¹ + Aqw k (j / gn 1))⁻¹ * r ^ 2))) -/ ring
  linarith
lemma kk0 (r) : Akk 0 r=ker 1 r := by
  unfold Akk ker GS; csum j hj
  --> j : ℕ;  hj : j < gn 1
  --> ⊢ Akw j 0 * rexp (-(1 / (1 / gt 1 j + 0)) * r ^ 2) = gc 1 j * rexp (-gt 1 j * r ^ 2)
  have := (gpos.1 j hj).1
  --> this : 0 < gt 1 j
  rw [Akw, add_zero, mul_div_cancel_right₀ _ (by positivity), one_div_one_div]
lemma ons (x : Config 13) : ∑ i, scr (x i)-13*Akk 0 0/2-Ae0/2 ≤ ∑ i, ∑ j ∈ Iio i, ker 1 ‖x i-x j‖ := by
  have P : PosKernel fun a b : Space × ℝ => Akk (|a.2|+|b.2|) ‖a.1-b.1‖ := by
    refine PosKernel.sum fun j hj => ?_
    --> j : ℕ;  hj : j ∈ range (gn 1)
    --> ⊢ PosKernel fun a b => Akw j (|a.2| + |b.2|) * rexp (-(1 / (1 / gt 1 j + (|a.2| + |b.2|))) * ‖a.1 - b.1‖ ^ 2)
    obtain ⟨t,c⟩ := gpos.1 j (mem_range.1 hj)
    --> t : 0 < gt 1 j;  c : 0 ≤ gc 1 j
    convert (posKernel_cloud_overlap (X:=Space × ℝ) Prod.fst (s:=fun a => 1/gt 1 j/2+|a.2|) (fun _ => by positivity)).const_mul (a:=gc 1 j*√(1/gt 1 j)^3) (by positivity) using 3 with a b
    --> a b : Space × ℝ
    --> ⊢ … = gc 1 j * √(1 / gt 1 j) ^ 3 * (rexp (-‖a.1 - b.1‖ ^ 2 / (1 / gt 1 j / 2 + |a.2| + (1 / gt 1 j / 2 + |b.2|))) / √(1 / gt 1 j / 2 + |a.2| + (1 / gt 1 j / 2 + |b.2|)) ^ 3)
    rw [show 1/gt 1 j/2+|a.2|+(1/gt 1 j/2+|b.2|)=1/gt 1 j+(|a.2|+|b.2|) by ring, Akw]
    --> ⊢ gc 1 j * √(1 / gt 1 j) ^ 3 / √(1 / gt 1 j + (|a.2| + |b.2|)) ^ 3 * … = gc 1 j * √(1 / gt 1 j) ^ 3 * (rexp (-‖a.1 - b.1‖ ^ 2 / (1 / gt 1 j + (|a.2| + |b.2|))) / √(1 / gt 1 j + (|a.2| + |b.2|)) ^ 3)
    generalize 1/gt 1 j+(|a.2|+|b.2|)=w; /-> w : ℝ  ⊢ gc 1 j * √(1 / gt 1 j) ^ 3 / √w ^ 3 * rexp (-(1 / w) * ‖a.1 - b.1‖ ^ 2) = gc 1 j * √(1 / gt 1 j) ^ 3 * (rexp (-‖a.1 - b.1‖ ^ 2 / w) / √w ^ 3) -/ ring_nf
  have := P.onsager (fun i => (x i,0)) (range 3 ×ˢ range Anq) (fun a => Aqq a.1 a.2) (fun a => (ax (zp a.1), Aqw a.1 a.2))
  simp only [abs_zero, zero_add, sub_self, norm_zero, sum_product, sum_sub_distrib] at this
  --> this : ∑ x_1, ∑ x_2 ∈ range 3, ∑ x_3 ∈ range Anq, Aqq x_2 x_3 * Akk |Aqw x_2 x_3| ‖x x_1 - ax (zp x_2)‖ - ∑ x, Akk 0 0 / 2 - (∑ x ∈ range 3, ∑ x_1 ∈ range Anq, ∑ x_2 ∈ range 3, ∑ x_3 ∈ range Anq, Aqq x x_1 * Akk (|Aqw x x_1| + |Aqw x_2 x_3|) ‖ax (zp x) - ax (zp x_2)‖ * Aqq x_2 x_3) / 2 ≤ ∑ x_1, ∑ x_2 < x_1, Akk 0 ‖x x_1 - x x_2‖
  refine le_trans (le_of_eq ?_) (this.trans_eq (by simp only [kk0]))
  --> ⊢ … = ∑ x_1, ∑ x_2 ∈ range 3, ∑ x_3 ∈ range Anq, Aqq x_2 x_3 * Akk |Aqw x_2 x_3| ‖x x_1 - ax (zp x_2)‖ - ∑ x, Akk 0 0 / 2 - (∑ x ∈ range 3, ∑ x_1 ∈ range Anq, ∑ x_2 ∈ range 3, ∑ x_3 ∈ range Anq, Aqq x x_1 * Akk (|Aqw x x_1| + |Aqw x_2 x_3|) ‖ax (zp x) - ax (zp x_2)‖ * Aqq x_2 x_3) / 2
  refine congrArg₂ _ (congrArg₂ _ ?_ (by simp; ring)) (congrArg (·/2) ?_)
  --> ⊢ ∑ i, scr (x i) = …
  · cs; unfold scr; csum k hk; csum a ha; /-> x✝¹ : Fin 13;  x✝ : x✝¹ ∈ univ;  k : ℕ;  hk : k < 3;  a : ℕ;  ha : a < Anq  ⊢ Aqq k a * Akk (Aqw k a) ‖x x✝¹ - ax (zp k)‖ = Aqq k a * Akk |Aqw k a| ‖x x✝¹ - ax (zp k)‖ -/ rw [abs_of_pos (qpos.1 k hk a ha)]
  --> ⊢ Ae0 = ∑ x ∈ range 3, …
  · unfold Ae0; csum k hk; csum a ha; csum l hl; csum b hb
    --> k : ℕ;  hk : k < 3;  a : ℕ;  ha : a < Anq;  l : ℕ;  hl : l < 3;  b : ℕ;  hb : b < Anq
    --> ⊢ Aqq k a * Akk (Aqw k a + Aqw l b) (zp k - zp l) * Aqq l b = Aqq k a * Akk (|Aqw k a| + |Aqw l b|) ‖ax (zp k) - ax (zp l)‖ * Aqq l b
    simp only [abs_of_pos (qpos.1 k hk a ha), abs_of_pos (qpos.1 l hl b hb), axd, Akk, sq_abs]
lemma s3r (f : ℕ → ℝ) : ∑ a ∈ range 3, f a=f 0+f 1+f 2 := by simp [sum_range_succ]
def vh (x : Space) := ∑ k ∈ range 3, (vv k x-Azn k*epsH*(1/‖x-ax (zp k)‖^2))
@[fun_prop] lemma vhw : Weight vh := by unfold vh; /-> ⊢ Weight fun x => ∑ k ∈ range 3, (vv k x - Azn k * epsH * (1 / ‖x - ax (zp k)‖ ^ 2)) -/ fun_prop
@[fun_prop] lemma vhp (i : Fin 13) : Weight fun x : Config 13 => vh (x i) := by unfold vh; /-> ⊢ Weight fun x => ∑ k ∈ range 3, (vv k (x i) - Azn k * epsH * (1 / ‖x i - ax (zp k)‖ ^ 2)) -/ fun_prop
lemma one1 {u} (hu : Test u) : S2 Ano (fun p q => Ax1 p q*(ip (orb p) u*ip (orb q) u)) ≤ form₁ vh u u+Ade*∫ x, u x^2 := by
  refine (one_body fin hu.trial).trans (add_le_add ?_ le_rfl)
  --> ⊢ ∑ k ∈ range 3, QQ k u u ≤ form₁ vh u u
  have q (k) (hk : k ∈ range 3) : QQ k u u=Ath k*((∫ x, gradSq u x)/2)+∫ x, vv k x*u x^2 := by
    have := (v0.2.1 k (mem_range.1 hk)).ne'
    --> this : Ath k ≠ 0
    rw [QQ, form₁_self (by fun_prop) hu.trial]; simp only [div_mul_eq_mul_div, integral_div]; /-> ⊢ Ath k * ((∫ (x : Space), gradSq u x) / 2 + (∫ (a : Space), vv k a * u a ^ 2) / Ath k) = … -/ field_simp
  rw [sum_congr rfl q, form₁_self vhw hu.trial]
  --> ⊢ ∑ x ∈ range 3, (Ath x * ((∫ (x : Space), gradSq u x) / 2) + ∫ (x_1 : Space), vv x x_1 * u x_1 ^ 2) ≤ (∫ (x : Space), gradSq u x) / 2 + ∫ (x : Space), vh x * u x ^ 2
  simp only [vh, sum_mul, sub_mul, mul_assoc]; isplit
  --> ⊢ … ≤ (∫ (x : Space), gradSq u x) / 2 + ∑ x ∈ range 3, ((∫ (a : Space), vv x a * u a ^ 2) - Azn x * (epsH * ∫ (a : Space), 1 / ‖a - ax (zp x)‖ ^ 2 * u a ^ 2))
  have h (k) := mul_le_mul_of_nonneg_left (hardy hu (ax (zp k))) epsH0
  --> h : ∀ (k : ℕ), epsH * ∫ (x : Space), 1 / ‖x - ax (zp k)‖ ^ 2 * u x ^ 2 ≤ epsH * (4 * ∫ (x : Space), gradSq u x)
  have T : 0≤∫ x, gradSq u x := integral_nonneg fun x => by unfold gradSq; /-> x : Space  ⊢ 0 x ≤ ∑ k, pd (unit k) u x ^ 2 -/ positivity
  simp only [s3r, show Azn 0=7 from rfl, show Azn 1=4 from rfl, show Azn 2=3 from rfl]
  linarith [h 0, h 1, h 2, mul_le_mul_of_nonneg_right qpos.2 T]
lemma nrep : nuclearRepulsion nuclei=Azn 0*Azn 1/2.753+Azn 0*Azn 2/3.525+Azn 1*Azn 2/6.278 := by
  change nuclearRepulsion [(Azn 0,ax 0.031),(Azn 1,ax (-2.722)),(Azn 2,ax 3.556)]=_
  --> ⊢ nuclearRepulsion [(Azn 0, ax 31e-3), (Azn 1, ax (-2.722)), (Azn 2, ax 3.556)] = …
  simp only [nuclearRepulsion, List.map, List.sum_cons, List.sum_nil, axd]; /-> ⊢ Azn 0 * Azn 1 / |31e-3 - -2.722| + (Azn 0 * Azn 2 / |31e-3 - 3.556| + 0) + (Azn 1 * Azn 2 / |-2.722 - 3.556| + 0 + (0 + 0)) = … -/ norm_num
lemma lower : Alow ≤ (molecule 13 7 nuclei).groundEnergy := by
  have R := regular_molecule 13 7 nuclei
  --> R : Regular (molecule 13 7 nuclei)
  refine R.le_groundEnergy_iff_states.2 fun ψ ⟨a,b,hP,n⟩ => ?_
  --> ψ : (Fin 13 → Space) → ℝ;  x✝ : (molecule 13 7 nuclei).IsState ψ;  a : ContDiff ℝ (↑⊤) ψ
  --> b : HasCompactSupport ψ;  hP : (molecule 13 7 nuclei).Allowed ψ
  --> n : ∫ (x : Fin 13 → Space), ψ x ^ 2 = 1  ⊢ Alow ≤ (molecule 13 7 nuclei).energy ψ
  have hψ : Test ψ := ⟨a,b⟩
  have A := two_body hψ hP n
  --> A : 0 ≤ ((∑ i, ∑ j < i, ∫ (x : Config 13), WW ![x i, x j] * ψ x ^ 2) + ∑ s ∈ range 2, S2 Ano fun p q => Ax1 p q * spinRdm₁ 7 ψ s (orb p) (orb q)) + Ax0
  have B (s) := lift_spin (up:=7) (e:= -Ade) (t:=range Ano) (M:=fun p q => -Ax1 p q) (f:=orb) s (by omega) hψ vhw (fun _ _ => (orb_t _).rapid) fun u hu => by
    --> s : ℕ;  u : Space → ℝ;  hu : Test u
    --> ⊢ -Ade * ∫ (y : Space), u y ^ 2 ≤ form₁ vh u u + ∑ a ∈ range Ano, ∑ b ∈ range Ano, -Ax1 a b * ((∫ (y : Space), orb a y * u y) * ∫ (y : Space), orb b y * u y)
    have := one1 hu
    --> this : (S2 Ano fun p q => Ax1 p q * (ip (orb p) u * ip (orb q) u)) ≤ form₁ vh u u + Ade * ∫ (x : Space), u x ^ 2
    simp only [S2, ip, neg_mul, sum_neg_distrib] at this ⊢; /-> this : ∑ p ∈ range Ano, ∑ q ∈ range Ano, Ax1 p q * ((∫ (x : Space), orb p x * u x) * ∫ (x : Space), orb q x * u x) ≤ …  ⊢ -(Ade * ∫ (y : Space), u y ^ 2) ≤ form₁ vh u u + -∑ x ∈ range Ano, ∑ x_1 ∈ range Ano, Ax1 x x_1 * ((∫ (y : Space), orb x y * u y) * ∫ (y : Space), orb x_1 y * u y) -/ linarith
  --> B : ∀ (s : ℕ), (↑(spinCount 13 7 s) * -Ade * ∫ (x : Config 13), ψ x ^ 2) - ∑ a ∈ range Ano, ∑ b ∈ range Ano, -Ax1 a b * spinRdm₁ 7 ψ s (orb a) (orb b) ≤ ∑ i with spin 7 i = s, ((∫ (x : Config 13), gradSqOf i ψ x) / 2 + ∫ (x : Config 13), vh (x i) * ψ x ^ 2)
  have B := add_spins (B 0) (B 1)
  --> B : (↑(spinCount 13 7 0) * -Ade * ∫ (x : Config 13), ψ x ^ 2) - ∑ a ∈ range Ano, ∑ b ∈ range Ano, -Ax1 a b * spinRdm₁ 7 ψ 0 (orb a) (orb b) + ((↑(spinCount 13 7 1) * -Ade * ∫ (x : Config 13), ψ x ^ 2) - ∑ a ∈ range Ano, ∑ b ∈ range Ano, -Ax1 a b * spinRdm₁ 7 ψ 1 (orb a) (orb b)) ≤ ∑ i, …
  have w (i j : Fin 13) : Weight fun x : Config 13 => WW ![x i,x j] := by simp only [WW, Matrix.cons_val]; /-> ⊢ Weight fun x => 1 / ‖x i - x j‖ - ker 1 ‖x i - x j‖ + epsW -/ fun_prop
  have W := R.weight
  --> W : Weight (molecule 13 7 nuclei).potential
  have C : ∫ x, (∑ i, vh (x i)+∑ i, ∑ j ∈ Iio i, WW ![x i,x j]+(Alow+Ax0+13*Ade))*ψ x^2 ≤ ∫ x, (molecule 13 7 nuclei).potential x*ψ x^2 := by
    refine integral_mono_ae (by fun_prop) (by fun_prop) ?_
    --> ⊢ (fun x => …) ≤ᵐ[volume] fun x => …
    have : ∀ᵐ x : Config 13, ∀ i k, x i≠ax (zp k) := ae_all_iff.2 fun i => ae_all_iff.2 fun k => ae_particle (volume.ae_ne _) i
    refine this.mono fun x hx => mul_le_mul_of_nonneg_right ?_ (sq_nonneg _)
    --> x : Config 13;  hx : ∀ (i : Fin 13) (k : ℕ), x i ≠ ax (zp k)
    --> ⊢ ∑ i, vh (x i) + ∑ i, ∑ j < i, WW ![x i, x j] + (Alow + Ax0 + 13 * Ade) ≤ (molecule 13 7 nuclei).potential x
    have v (i) (_ : i ∈ univ) : vh (x i) ≤ scr (x i)+(Aka 0+Aka 1+Aka 2)-(nuclei.map fun n => n.1/‖x i-n.2‖).sum := by
      have h (k) := kerH (norm_pos_iff.2 (sub_ne_zero.2 (hx i k)))
      --> h : ∀ (k : ℕ), 1 / ‖x i - ax (zp k)‖ ≤ ker 0 ‖x i - ax (zp k)‖ + epsH / ‖x i - ax (zp k)‖ ^ 2
      rw [show nuclei=[(Azn 0,ax (zp 0)),(Azn 1,ax (zp 1)),(Azn 2,ax (zp 2))] from rfl]
      --> ⊢ vh (x i) ≤ scr (x i) + (Aka 0 + Aka 1 + Aka 2) - (List.map (fun n => n.1 / ‖x i - n.2‖) [(Azn 0, ax (zp 0)), (Azn 1, ax (zp 1)), (Azn 2, ax (zp 2))]).sum
      have v0 := vv_le (k:=0) (by omega) (x i); have v1 := vv_le (k:=1) (by omega) (x i); have v2 := vv_le (k:=2) (by omega) (x i)
      --> v0 : vv 0 (x i) ≤ Aka 0 - Azn 0 * ker 0 ‖x i - ax (zp 0)‖ + ∑ a ∈ range Anq, Aqq 0 a * Akk (Aqw 0 a) ‖x i - ax (zp 0)‖
      --> v1 : vv 1 (x i) ≤ Aka 1 - Azn 1 * ker 0 ‖x i - ax (zp 1)‖ + ∑ a ∈ range Anq, Aqq 1 a * Akk (Aqw 1 a) ‖x i - ax (zp 1)‖
      --> v2 : vv 2 (x i) ≤ Aka 2 - Azn 2 * ker 0 ‖x i - ax (zp 2)‖ + ∑ a ∈ range Anq, Aqq 2 a * Akk (Aqw 2 a) ‖x i - ax (zp 2)‖
      simp only [vh, scr, s3r, List.map, List.sum_cons, List.sum_nil, show Azn 0=7 from rfl, show Azn 1=4 from rfl, show Azn 2=3 from rfl] at v0 v1 v2 ⊢
      --> v0 : vv 0 (x i) ≤ Aka 0 - 7 * ker 0 ‖x i - ax (zp 0)‖ + ∑ a ∈ range Anq, Aqq 0 a * Akk (Aqw 0 a) ‖x i - ax (zp 0)‖
      --> v1 : vv 1 (x i) ≤ Aka 1 - 4 * ker 0 ‖x i - ax (zp 1)‖ + ∑ a ∈ range Anq, Aqq 1 a * Akk (Aqw 1 a) ‖x i - ax (zp 1)‖
      --> v2 : vv 2 (x i) ≤ Aka 2 - 3 * ker 0 ‖x i - ax (zp 2)‖ + ∑ a ∈ range Anq, Aqq 2 a * Akk (Aqw 2 a) ‖x i - ax (zp 2)‖
      --> ⊢ (long)
      simp only [div_eq_mul_inv] at h ⊢; /-> h : ∀ (k : ℕ), 1 * ‖x i - ax (zp k)‖⁻¹ ≤ ker 0 ‖x i - ax (zp k)‖ + epsH * (‖x i - ax (zp k)‖ ^ 2)⁻¹  ⊢ (long) -/ linarith [h 0, h 1, h 2]
    have v := sum_le_sum v
    --> v : ∑ i, vh (x i) ≤ ∑ i, (scr (x i) + (Aka 0 + Aka 1 + Aka 2) - …)
    have e : ∑ i : Fin 13, ∑ j ∈ Iio i, epsW=78*epsW := by simp [Fin.sum_univ_succ]; ring
    simp only [molecule, coulomb, nrep, WW, Matrix.cons_val, sum_add_distrib, sum_sub_distrib, e, Alow] at v ⊢
    --> v : ∑ i, vh (x i) ≤ ∑ x_1, scr (x x_1) + (∑ x, Aka 0 + ∑ x, Aka 1 + ∑ x, Aka 2) - ∑ x_1, (List.map (fun n => n.1 / ‖x x_1 - n.2‖) nuclei).sum
    --> ⊢ (long)
    simp only [sum_const, card_univ, Fintype.card_fin, nsmul_eq_mul, Nat.cast_ofNat] at v
    --> v : ∑ i, vh (x i) ≤ ∑ x_1, scr (x x_1) + (13 * Aka 0 + 13 * Aka 1 + 13 * Aka 2) - …  ⊢ (long)
    linarith [ons x]
  generalize hc : Alow+Ax0+13*Ade=c at C
  --> c : ℝ;  hc : Alow + Ax0 + 13 * Ade = c;  C : ∫ (x : Fin 13 → Space), (… + c) * ψ x ^ 2 ≤ …
  simp only [add_mul, sum_mul] at C
  --> C : ∫ (x : Fin 13 → Space), ∑ i, vh (x i) * ψ x ^ 2 + ∑ x_1, ∑ i < x_1, WW ![x x_1, x i] * ψ x ^ 2 + c * ψ x ^ 2 ≤ …
  simp (disch := fun_prop) only [integral_add, integral_finsetSum, integral_const_mul, n] at C
  --> C : ((∑ i, ∫ (a : Fin 13 → Space), vh (a i) * ψ a ^ 2) + ∑ x, ∑ i < x, ∫ (a : Fin 13 → Space), WW ![a x, a i] * ψ a ^ 2) + c * 1 ≤ …
  rw [energy_eq W hψ.trial]
  --> ⊢ Alow ≤ ∑ i, (∫ (x : Config 13), gradSqOf i ψ x) / (2 * (molecule 13 7 nuclei).mass i) + ∫ (x : Fin 13 → Space), (molecule 13 7 nuclei).potential x * ψ x ^ 2
  simp only [show ∀ i, (molecule 13 7 nuclei).mass i=1 from fun _ => rfl, mul_one]
  --> ⊢ Alow ≤ ∑ x, (∫ (x_1 : Config 13), gradSqOf x ψ x_1) / 2 + …
  simp only [S2, s2r] at A
  --> A : 0 ≤ … + (∑ x ∈ range Ano, ∑ x_1 ∈ range Ano, Ax1 x x_1 * spinRdm₁ 7 ψ 0 (orb x) (orb x_1) + ∑ x ∈ range Ano, ∑ x_1 ∈ range Ano, Ax1 x x_1 * spinRdm₁ 7 ψ 1 (orb x) (orb x_1)) + Ax0
  simp only [n, neg_mul, sum_neg_distrib, sum_add_distrib, show spinCount 13 7 0=7 from rfl, show spinCount 13 7 1=6 from rfl, Nat.cast_ofNat] at B
  --> B : 7 * -Ade * 1 - -∑ x ∈ range Ano, ∑ x_1 ∈ range Ano, Ax1 x x_1 * spinRdm₁ 7 ψ 0 (orb x) (orb x_1) + (6 * -Ade * 1 - -∑ x ∈ range Ano, ∑ x_1 ∈ range Ano, Ax1 x x_1 * spinRdm₁ 7 ψ 1 (orb x) (orb x_1)) ≤ ∑ x, (∫ (x_1 : Config 13), gradSqOf x ψ x_1) / 2 + ∑ x, ∫ (x_1 : Config 13), vh (x_1 x) * ψ x_1 ^ 2
  linarith

end WA
end
end

-- Module EriB
def EriB.Facts : Prop :=
  (∀ «p» : ℕ, «p» < Numerics.«Bno» → (∀ «i» : ℕ, «i» < Numerics.«Bnp» → (((Numerics.«Bpc» «i») = (Numerics.«Boc» «p»)) ∨ ((Numerics.«Bco» «p» «i») = (0 : ℝ))))) ∧
  (∀ «p» : ℕ, «p» < Numerics.«Bno» → ((∀ «j» : ℕ, «j» < (Numerics.«Bzc» «p») → (((Numerics.«Bzi» «p» «j») < … (the rest restates the numerics in Lean)
section
noncomputable section
open QM Finset Numerics Real

namespace WB
open W
variable [Fact Ker.Facts]
variable [Fact EriB.Facts]
theorem cz0 : type_of% (Fact.out : EriB.Facts).1 := (Fact.out : EriB.Facts).1
theorem zok : type_of% (Fact.out : EriB.Facts).2.1 := (Fact.out : EriB.Facts).2.1
theorem hpar : type_of% (Fact.out : EriB.Facts).2.2.1 := (Fact.out : EriB.Facts).2.2.1
theorem k1 : type_of% (Fact.out : EriB.Facts).2.2.2.1 := (Fact.out : EriB.Facts).2.2.2.1
theorem k2 : type_of% (Fact.out : EriB.Facts).2.2.2.2.1 := (Fact.out : EriB.Facts).2.2.2.2.1
theorem k3 : type_of% (Fact.out : EriB.Facts).2.2.2.2.2.1 := (Fact.out : EriB.Facts).2.2.2.2.2.1
theorem k4 : type_of% (Fact.out : EriB.Facts).2.2.2.2.2.2.1 := (Fact.out : EriB.Facts).2.2.2.2.2.2.1
theorem k5 : type_of% (Fact.out : EriB.Facts).2.2.2.2.2.2.2.1 := (Fact.out : EriB.Facts).2.2.2.2.2.2.2.1
lemma sa0 (s) : 0<Bsa s := lt_max_of_lt_right (by norm_num)
lemma pp0 (s) : 0<Bpp s := add_pos (sa0 _) (sa0 _)
def pr (i) := gto (Bsa (Bsh i)) (ax (Bsz (Bsh i))) fun k => Bpl i k
@[fun_prop] lemma pr_t (i) : Trial (pr i) := by have := sa0 (Bsh i); unfold pr; /-> this : 0 < Bsa (Bsh i)  ⊢ Trial (gto (Bsa (Bsh i)) (ax (Bsz (Bsh i))) fun k => Bpl i ↑k) -/ fun_prop (disch := assumption)
def orb (p : ℕ) (x : Space) := ∑ i ∈ range Bnp, Bco p i*pr i x
@[fun_prop] lemma orb_t (i) : Trial (orb i) := by unfold orb; fun_prop
def hf (s l) (x : Space) := hermiteGauss (Bpp s) l (ax (Bpz s)-x)
@[fun_prop] lemma hf_t (s l) : Trial (hf s l) := by have := pp0 s; unfold hf; fun_prop (disch := assumption)
def hh (c a) := hf (Bhp c a) fun k => Bhl c a k
lemma hh_r (c a) : Rapid (hh c a) := (hf_t _ _).rapid
lemma axk (s) (k : Fin 3) : ax (Bsz s) k=Bsx s k := by fin_cases k <;> rfl
lemma ov_eq (i j) : ∫ x, pr i x*pr j x=Bov i j := by
  rw [pr, pr, gto_overlap (add_pos (sa0 _) (sa0 _)), Bov, prod_range]; /-> ⊢ ∏ k, qm_overlap (Bsa (Bsh i)) ((ax (Bsz (Bsh i))).ofLp k) (Bpl i ↑k) (Bsa (Bsh j)) ((ax (Bsz (Bsh j))).ofLp k) (Bpl j ↑k) = ∏ i_1, qm_overlap (Bsa (Bsh i)) (Bsx (Bsh i) ↑i_1) (Bpl i ↑i_1) (Bsa (Bsh j)) (Bsx (Bsh j) ↑i_1) (Bpl j ↑i_1) -/ simp only [axk]
def s1 (c) (f : ℕ → ℝ) (b) := ∑ t ∈ range (Bdg c b 0+1), if Bex c b 0 t=0 then 0 else Bex c b 0 t*∑ u ∈ range (Bdg c b 1+1), if Bex c b 1 u=0 then 0 else Bex c b 1 u*∑ v ∈ range (Bdg c b 2+1), Bex c b 2 v*f (Bhix (Bsp c b) t u v)
def s2 (c) (f : ℕ → ℝ) (b) := ∑ j ∈ range (Bzc (Bb2 c b)), Bco (Bb2 c b) (Bzi (Bb2 c b) j)*f (Bix1 (Ba2 c b) (Bzi (Bb2 c b) j))
def s3 (c) (f : ℕ → ℝ) (b) := ∑ j ∈ range (Bzc (Ba3 c b)), Bco (Ba3 c b) (Bzi (Ba3 c b) j)*f (Bix2 (Bzi (Ba3 c b) j) (Bb3 c b))
lemma sparse {n m} {I V : ℕ → ℕ} {c : ℕ → ℝ} (a : ∀ j < m, I j<n ∧ V (I j)=j) (b : ∀ i<n, (V i < m ∧ I (V i)=i) ∨ c i=0) (f : ℕ → ℝ) : ∑ i ∈ range n, c i*f i=∑ j ∈ range m, c (I j)*f (I j) := …  -- left out, as it's much like another proof
def ch (c f) := s3 c (s2 c (s1 c f))
lemma ch0 (c b) : ch c (fun _ => 0) b=0 := by simp [ch,s1,s2,s3]
lemma lin_orb {L} (hL : Lin L) (p) {g} (hg : Trial g) : L (fun x => g x*orb p x)=∑ i ∈ range Bnp, Bco p i*L fun x => g x*pr i x := by
  rw [← hL _ _ _ (by fun_prop)]; /-> ⊢ (L fun x => g x * orb p x) = L fun x => ∑ i ∈ range Bnp, Bco p i * (g x * pr i x) -/ simp only [orb, mul_sum, mul_left_comm]
lemma chain {L} (hL : Lin L) {c f} (hc : c<4) (h : ∀ a<Bnh c, L (hh c a)=f a) (b) (hb : b<Bn3 c) : L (fun x => orb (Bb3 c b) x*orb (Ba3 c b) x)=ch c f b := by
  have h1 (b) (hb : b<Bn1 c) : L (fun x => pr (Ba1 c b) x*pr (Bb1 c b) x)=s1 c f b := by
    obtain ⟨e0,e1,k⟩ := k1 c hc b hb
    --> e0 : Bps (Bsp c b) 0 = Bsh (Ba1 c b);  e1 : Bps (Bsp c b) 1 = Bsh (Bb1 c b)
    --> k : ∀ t < Bdg c b 0 + 1, ∀ u < Bdg c b 1 + 1, ∀ v < Bdg c b 2 + 1, Bex c b 0 t = 0 ∨ Bex c b 1 u = 0 ∨ Bhix (Bsp c b) t u v < Bnh c ∧ Bhp c (Bhix (Bsp c b) t u v) = Bsp c b ∧ Bhl c (Bhix (Bsp c b) t u v) 0 = t ∧ Bhl c (Bhix (Bsp c b) t u v) 1 = u ∧ Bhl c (Bhix (Bsp c b) t u v) 2 = v
    have pc : productCentre (Bsa (Bsh (Ba1 c b))) (ax (Bsz (Bsh (Ba1 c b)))) (Bsa (Bsh (Bb1 c b))) (ax (Bsz (Bsh (Bb1 c b))))=ax (Bpz (Bsp c b)) := by
      ext k; /-> k : Fin 3  ⊢ (productCentre (Bsa (Bsh (Ba1 c b))) (ax (Bsz (Bsh (Ba1 c b)))) (Bsa (Bsh (Bb1 c b))) (ax (Bsz (Bsh (Bb1 c b))))).ofLp k = (ax (Bpz (Bsp c b))).ofLp k -/ fin_cases k <;> simp [productCentre, Bpz, Bpp, e0, e1]
    have this (x : Space) : pr (Ba1 c b) x*pr (Bb1 c b) x=∑ t ∈ range (Bdg c b 0+1), Bex c b 0 t*∑ u ∈ range (Bdg c b 1+1), Bex c b 1 u*∑ v ∈ range (Bdg c b 2+1), Bex c b 2 v*hf (Bsp c b) ![t,u,v] x := by
      rw [pr, pr, gto_mul (add_pos (sa0 _) (sa0 _)), pc]; simp only [hf, Bpp, e0, e1]; rfl
    simp only [this]
    --> ⊢ (L fun x => ∑ t ∈ range (Bdg c b 0 + 1), Bex c b 0 t * ∑ u ∈ range (Bdg c b 1 + 1), Bex c b 1 u * ∑ v ∈ range (Bdg c b 2 + 1), Bex c b 2 v * hf (Bsp c b) ![t, u, v] x) = s1 c f b
    rw [hL _ _ _ (by fun_prop), s1]; csum t ht; split_ifs with z; /-> t : ℕ;  ht : t < Bdg c b 0 + 1;  z : Bex c b 0 t = 0  ⊢ (Bex c b 0 t * L fun x => …) = 0 -/ simp [z]
    --> t : ℕ;  ht : t < Bdg c b 0 + 1;  z : ¬Bex c b 0 t = 0
    --> ⊢ (Bex c b 0 t * L fun x => …) = Bex c b 0 t * ∑ u ∈ range (Bdg c b 1 + 1), if Bex c b 1 u = 0 then 0 else Bex c b 1 u * ∑ v ∈ range (Bdg c b 2 + 1), Bex c b 2 v * f (Bhix (Bsp c b) t u v)
    rw [hL _ _ _ (by fun_prop)]; congr 1; csum u hu; split_ifs with z'; /-> u : ℕ;  hu : u < Bdg c b 1 + 1;  z' : Bex c b 1 u = 0  ⊢ (Bex c b 1 u * L fun x => ∑ v ∈ range (Bdg c b 2 + 1), Bex c b 2 v * hf (Bsp c b) ![t, u, v] x) = 0 -/ simp [z']
    --> u : ℕ;  hu : u < Bdg c b 1 + 1;  z' : ¬Bex c b 1 u = 0  ⊢ (Bex c b 1 u * L fun x => …) = …
    rw [hL _ _ _ (by fun_prop)]; congr 1; csum v hv
    --> v : ℕ;  hv : v < Bdg c b 2 + 1
    --> ⊢ Bex c b 2 v * L (hf (Bsp c b) ![t, u, v]) = Bex c b 2 v * f (Bhix (Bsp c b) t u v)
    obtain ⟨a,b,c,d,e⟩ := ((k t ht u hu v hv).resolve_left z).resolve_left z'
    --> hc : c✝ < 4;  h : ∀ a < Bnh c✝, L (hh c✝ a) = f a;  hb✝ : b✝¹ < Bn3 c✝;  hb : b✝ < Bn1 c✝
    --> e0 : Bps (Bsp c✝ b✝) 0 = Bsh (Ba1 c✝ b✝);  e1 : Bps (Bsp c✝ b✝) 1 = Bsh (Bb1 c✝ b✝)
    --> k : ∀ t < Bdg c✝ b✝ 0 + 1, ∀ u < Bdg c✝ b✝ 1 + 1, ∀ v < Bdg c✝ b✝ 2 + 1, Bex c✝ b✝ 0 t = 0 ∨ Bex c✝ b✝ 1 u = 0 ∨ Bhix (Bsp c✝ b✝) t u v < Bnh c✝ ∧ Bhp c✝ (Bhix (Bsp c✝ b✝) t u v) = Bsp c✝ b✝ ∧ Bhl c✝ (Bhix (Bsp c✝ b✝) t u v) 0 = t ∧ Bhl c✝ (Bhix (Bsp c✝ b✝) t u v) 1 = u ∧ Bhl c✝ (Bhix (Bsp c✝ b✝) t u v) 2 = v
    --> pc : productCentre (Bsa (Bsh (Ba1 c✝ b✝))) (ax (Bsz (Bsh (Ba1 c✝ b✝)))) (Bsa (Bsh (Bb1 c✝ b✝))) (ax (Bsz (Bsh (Bb1 c✝ b✝)))) = ax (Bpz (Bsp c✝ b✝))
    --> this : ∀ (x : Space), pr (Ba1 c✝ b✝) x * pr (Bb1 c✝ b✝) x = ∑ t ∈ range (Bdg c✝ b✝ 0 + 1), Bex c✝ b✝ 0 t * ∑ u ∈ range (Bdg c✝ b✝ 1 + 1), Bex c✝ b✝ 1 u * ∑ v ∈ range (Bdg c✝ b✝ 2 + 1), Bex c✝ b✝ 2 v * hf (Bsp c✝ b✝) ![t, u, v] x
    --> ht : t < Bdg c✝ b✝ 0 + 1;  z : ¬Bex c✝ b✝ 0 t = 0;  hu : u < Bdg c✝ b✝ 1 + 1;  z' : ¬Bex c✝ b✝ 1 u = 0
    --> hv : v < Bdg c✝ b✝ 2 + 1;  a : Bhix (Bsp c✝ b✝) t u v < Bnh c✝
    --> b : Bhp c✝ (Bhix (Bsp c✝ b✝) t u v) = Bsp c✝ b✝;  c : Bhl c✝ (Bhix (Bsp c✝ b✝) t u v) 0 = t
    --> d : Bhl c✝ (Bhix (Bsp c✝ b✝) t u v) 1 = u;  e : Bhl c✝ (Bhix (Bsp c✝ b✝) t u v) 2 = v
    --> ⊢ Bex c✝ b✝ 2 v * L (hf (Bsp c✝ b✝) ![t, u, v]) = Bex c✝ b✝ 2 v * f (Bhix (Bsp c✝ b✝) t u v)
    rw [← h _ a, hh, b]; congr 3; ext k; /-> k : Fin (Nat.succ 2)  ⊢ ![t, u, v] k = Bhl c✝ (Bhix (Bsp c✝ b✝) t u v) ↑k -/ fin_cases k <;> simp [c,d,e]
  have h2 (b) (hb : b<Bn2 c) : L (fun x => pr (Ba2 c b) x*orb (Bb2 c b) x)=s2 c (s1 c f) b := by
    obtain ⟨x,y,z⟩ := zok _ (k2 c hc b hb).1
    --> x : ∀ j < Bzc (Bb2 c b), Bzi (Bb2 c b) j < Bnp ∧ Bzv (Bb2 c b) (Bzi (Bb2 c b) j) = j
    --> y : ∀ i < Bnp, Bzv (Bb2 c b) i < Bzc (Bb2 c b) ∧ Bzi (Bb2 c b) (Bzv (Bb2 c b) i) = i ∨ Bco (Bb2 c b) i = 0
    --> z : ∀ j < Bzc (Bb2 c b), Bpc (Bzi (Bb2 c b) j) = Boc (Bb2 c b)
    rw [lin_orb hL _ (pr_t _), s2, sparse x y]; csum j hj
    --> j : ℕ;  hj : j < Bzc (Bb2 c b)
    --> ⊢ (Bco (Bb2 c b) (Bzi (Bb2 c b) j) * L fun x => pr (Ba2 c b) x * pr (Bzi (Bb2 c b) j) x) = Bco (Bb2 c b) (Bzi (Bb2 c b) j) * s1 c f (Bix1 (Ba2 c b) (Bzi (Bb2 c b) j))
    have hi := (x j hj).1; have z := z j hj; generalize Bzi (Bb2 c b) j=i at hi z ⊢
    --> i : ℕ;  hi : i < Bnp;  z : Bpc i = Boc (Bb2 c b)
    --> ⊢ (Bco (Bb2 c b) i * L fun x => pr (Ba2 c b) x * pr i x) = Bco (Bb2 c b) i * s1 c f (Bix1 (Ba2 c b) i)
    · obtain ⟨a,d,e⟩ := ((k2 c hc b hb).2 i hi).resolve_left (not_not.2 z)
      --> a : Bix1 (Ba2 c b) i < Bn1 c;  d : Ba1 c (Bix1 (Ba2 c b) i) = max (Ba2 c b) i
      --> e : Bb1 c (Bix1 (Ba2 c b) i) = min (Ba2 c b) i
      rw [← h1 _ a, d, e]; /-> ⊢ … = Bco (Bb2 c b) i * L fun x => pr (max (Ba2 c b) i) x * pr (min (Ba2 c b) i) x -/ rcases le_total (Ba2 c b) i with g|g <;> simp [g, mul_comm]
  obtain ⟨x,y,z⟩ := zok _ (k4 c hc b hb).1
  --> x : ∀ j < Bzc (Ba3 c b), Bzi (Ba3 c b) j < Bnp ∧ Bzv (Ba3 c b) (Bzi (Ba3 c b) j) = j
  --> y : ∀ i < Bnp, Bzv (Ba3 c b) i < Bzc (Ba3 c b) ∧ Bzi (Ba3 c b) (Bzv (Ba3 c b) i) = i ∨ Bco (Ba3 c b) i = 0
  --> z : ∀ j < Bzc (Ba3 c b), Bpc (Bzi (Ba3 c b) j) = Boc (Ba3 c b)
  rw [lin_orb hL _ (orb_t _), ch, s3, sparse x y]; csum j hj
  --> j : ℕ;  hj : j < Bzc (Ba3 c b)
  --> ⊢ (Bco (Ba3 c b) (Bzi (Ba3 c b) j) * L fun x => orb (Bb3 c b) x * pr (Bzi (Ba3 c b) j) x) = Bco (Ba3 c b) (Bzi (Ba3 c b) j) * s2 c (s1 c f) (Bix2 (Bzi (Ba3 c b) j) (Bb3 c b))
  have hi := (x j hj).1; have z := z j hj; generalize Bzi (Ba3 c b) j=i at hi z ⊢
  --> i : ℕ;  hi : i < Bnp;  z : Bpc i = Boc (Ba3 c b)
  --> ⊢ (Bco (Ba3 c b) i * L fun x => orb (Bb3 c b) x * pr i x) = Bco (Ba3 c b) i * s2 c (s1 c f) (Bix2 i (Bb3 c b))
  · obtain ⟨a,d,e⟩ := (k3 c hc b hb i hi).resolve_left (not_not.2 z)
    --> a : Bix2 i (Bb3 c b) < Bn2 c;  d : Ba2 c (Bix2 i (Bb3 c b)) = i
    --> e : Bb2 c (Bix2 i (Bb3 c b)) = Bb3 c b
    rw [← h2 _ a, d, e]; /-> ⊢ … = Bco (Ba3 c b) i * L fun x => pr i x * orb (Bb3 c b) x -/ simp [mul_comm]
lemma cc4 (p q) : Bcx p q<4 := by unfold Bcx xr; /-> ⊢ (Boc p + Boc q) % 2 + 2 * ((Boc p / 2 + Boc q / 2) % 2) < 4 -/ omega
lemma chain' {L} (hL : Lin L) {p q f} (hp : p<Bno) (hq : q<Bno) (h : ∀ a<Bnh (Bcx p q), L (hh (Bcx p q) a)=f a) : L (fun x => orb p x*orb q x)=ch (Bcx p q) f (Bix3 p q) := by
  obtain ⟨a,-,⟨b,c⟩|⟨b,c⟩⟩ := k5 p hp q hq <;> rw [← chain hL (cc4 _ _) h _ a, b, c]
  --> a : Bix3 p q < Bn3 (Bcx p q);  b : Ba3 (Bcx p q) (Bix3 p q) = p;  c : Bb3 (Bcx p q) (Bix3 p q) = q
  --> ⊢ (L fun x => orb p x * orb q x) = L fun x => orb q x * orb p x
  simp only [mul_comm]
def KK (x : Space) : ℝ := ker 2 ‖x‖
lemma KKw : Weight KK := by unfold KK; exact (ker_slow (by omega) (by fun_prop)).weight
lemma KKf : KF KK Bkf := KF_GS (gt0 2 (by omega))
def uu0 (c a b) := ch c (fun h => ch c (fun k => Brr c h k) a) b
def uu (c a b) := if c=0 then uu0 0 a b else if c=1 then uu0 1 a b else if c=2 then uu0 2 a b else uu0 3 a b
def eri (p q r s) := if Bcx p q=Bcx r s then uu (Bcx p q) (Bix3 p q) (Bix3 r s) else 0
lemma eri_eq {p q r s} (hp : p<Bno) (hq : q<Bno) (hr : r<Bno) (hs : s<Bno) : II KK (fun x => orb r x*orb s x) (fun x => orb p x*orb q x)=eri p q r s := by
  have u (c a b) (h : c<4) : uu c a b=uu0 c a b := by interval_cases c <;> simp [uu]
  have L := linL (f:=fun x => orb p x*orb q x) KKw (by fun_prop)
  --> L : Lin fun x => II KK x fun x => orb p x * orb q x
  have km (s t n) : Bkm s t n=Bkf (Bpp s) (Bpp t) (Bpz s-Bpz t) n := by unfold Bkm Bkt; /-> ⊢ (if n ≤ Bspl s + Bspl t then if n ≤ Bspl s + Bspl t then … else 0 else Bkf (Bpp s) (Bpp t) (Bpz s - Bpz t) n) = Bkf (Bpp s) (Bpp t) (Bpz s - Bpz t) n -/ split_ifs <;> rfl
  unfold eri; split_ifs with h
  --> h : Bcx p q = Bcx r s
  --> ⊢ (II KK (fun x => orb r x * orb s x) fun x => orb p x * orb q x) = uu (Bcx p q) (Bix3 p q) (Bix3 r s)
  · rw [u _ _ _ (cc4 _ _), uu0]; nth_rw 1 [h]
    --> ⊢ … = ch (Bcx r s) (fun h => ch (Bcx p q) (fun k => Brr (Bcx p q) h k) (Bix3 p q)) (Bix3 r s)
    refine chain' L hr hs fun a _ => chain' (linR KKw (hh_r _ _)) hp hq fun b _ => (KKf _ _ _ _ _ _ (pp0 _) (pp0 _)).trans ?_
    --> a : ℕ;  x✝¹ : a < Bnh (Bcx r s);  b : ℕ;  x✝ : b < Bnh (Bcx p q)
    --> ⊢ (-1) ^ (Bhl (Bcx p q) b ↑0 + Bhl (Bcx p q) b ↑1 + Bhl (Bcx p q) b ↑2) * RF ((fun k => Bhl (Bcx r s) a ↑k) + fun k => Bhl (Bcx p q) b ↑k) (Bpz (Bhp (Bcx r s) a) - Bpz (Bhp (Bcx p q) b)) (Bkf (Bpp (Bhp (Bcx r s) a)) (Bpp (Bhp (Bcx p q) b)) (Bpz (Bhp (Bcx r s) a) - Bpz (Bhp (Bcx p q) b))) = Brr (Bcx p q) a b
    simp only [Brr, km, h]; rfl
  --> h : ¬Bcx p q = Bcx r s  ⊢ (II KK (fun x => orb r x * orb s x) fun x => orb p x * orb q x) = 0
  · refine (chain' L hr hs fun a ha => (chain' (linR KKw (hh_r _ _)) hp hq fun b hb => (KKf _ _ _ _ _ _ (pp0 _) (pp0 _)).trans ?_).trans (ch0 _ _)).trans (ch0 _ _)
    --> a : ℕ;  ha : a < Bnh (Bcx r s);  b : ℕ;  hb : b < Bnh (Bcx p q)
    --> ⊢ (-1) ^ (Bhl (Bcx p q) b ↑0 + Bhl (Bcx p q) b ↑1 + Bhl (Bcx p q) b ↑2) * RF ((fun k => Bhl (Bcx r s) a ↑k) + fun k => Bhl (Bcx p q) b ↑k) (Bpz (Bhp (Bcx r s) a) - Bpz (Bhp (Bcx p q) b)) (Bkf (Bpp (Bhp (Bcx r s) a)) (Bpp (Bhp (Bcx p q) b)) (Bpz (Bhp (Bcx r s) a) - Bpz (Bhp (Bcx p q) b))) = 0
    have x := hpar _ (cc4 _ _) a ha
    --> x : Bhl (Bcx r s) a 0 % 2 + 2 * (Bhl (Bcx r s) a 1 % 2) = Bcx r s
    have y := hpar _ (cc4 _ _) b hb
    --> y : Bhl (Bcx p q) b 0 % 2 + 2 * (Bhl (Bcx p q) b 1 % 2) = Bcx p q
    by_cases z : Bhl (Bcx r s) a 0%2=Bhl (Bcx p q) b 0%2
    --> z : Bhl (Bcx r s) a 0 % 2 = Bhl (Bcx p q) b 0 % 2
    · have : cz (Bhl (Bcx r s) a 1+Bhl (Bcx p q) b 1)=0 := coef0 _ _ (by omega)
      simp [RF, this]
    --> z : ¬Bhl (Bcx r s) a 0 % 2 = Bhl (Bcx p q) b 0 % 2
    · have : cz (Bhl (Bcx r s) a 0+Bhl (Bcx p q) b 0)=0 := coef0 _ _ (by omega)
      simp [RF, this]

end WB
end
end

-- Module PotB
def PotB.Facts : Prop :=
  ((∀ «k» : ℕ, «k» < (3 : ℕ) → (∀ «j» : ℕ, «j» < (Numerics.«Bvn» «k») → ((0 : ℝ) ≤ (Numerics.«Bvt» «k» «j»)))) ∧ ((∀ «k» : ℕ, «k» < (3 : ℕ) → ((0 : ℝ) < (Numerics.«Bth» «k»))) ∧ ((0 : ℕ) < Numerics.«BNR»))) ∧
  (∀ «k» : ℕ, «k» < (3 : ℕ) → (∀ «l» : ℕ, «l» < (Numerics.«BLR» + (1 : ℕ)) → ((∀ «i» : ℕ, «i» < Numerics.«BNR» → ((Numerics.«Brc» «k» «l» «i») ≤ ((((Nat.cast «l» : ℝ)) * (((Nat.cast «l» : ℝ)) + (1 : ℝ))) + (Numerics.«Bvm» «k» «i»)))) ∧ ((0 : ℝ) ≤ (Numerics.«Bfv» (Numerics.«Bfn» «k» «l» Numerics.«BNR»)))))) ∧
  (∀ «k» : ℕ, «k» < (3 : ℕ) → (((Numerics.«Bvtail» «k» (Numerics.«Bgr» Numerics.«BNR»)) ≤ (Numerics.«Bvc» «k» (0 : ℕ))) ∧ (((Numerics.«Bnn» «k» Numerics.«BLR») = (0 : ℕ)) ∧ ((∑ «l» ∈ Finset.range Numerics.«BLR», ((((2 : ℕ) * «l») + (1 : ℕ)) * (Numerics.«Bnn» «k» «l»))) = (Numerics.«Bcnt» «k»))))) ∧
  True
section
noncomputable section
open QM Finset Numerics Real

namespace WB
open W
variable [Fact Ker.Facts]
variable [Fact EriB.Facts]
variable [Fact PotB.Facts]
theorem v0 : type_of% (Fact.out : PotB.Facts).1 := (Fact.out : PotB.Facts).1
theorem rok : type_of% (Fact.out : PotB.Facts).2.1 := (Fact.out : PotB.Facts).2.1
theorem rcnt : type_of% (Fact.out : PotB.Facts).2.2.1 := (Fact.out : PotB.Facts).2.2.1
lemma vt0 (k) : ∀ j<Bvn k, 0≤Bvt k j := fun j h => by
  --> ⊢ 0 ≤ Bvt k j
  by_cases hk : k<3
  --> hk : k < 3
  · exact v0.1 k hk j h
  --> hk : ¬k < 3
  · simp [Bvt, not_lt.1 hk]
def vv (k) (x : Space) := GS (Bvn k) (Bvc k) (Bvt k) ‖x-ax (zp k)‖
@[fun_prop] lemma vv_s (k) : Slow (vv k) := .of_bounded (by unfold vv; fun_prop) _ fun _ => GS_bd0 (vt0 k) _
lemma vv3 (x) : vv 3 x=1 := by simp [vv, GS, Bvn, Bvc, Bvt]
lemma count {k} (hk : k<3) : IndexLE Trial (fun f => form₁ (fun x => vv k x/Bth k) f f) (Bcnt k) := by
  obtain ⟨a,b,c⟩ := rcnt k hk
  --> a : Bvtail k (Bgr BNR) ≤ Bvc k 0;  b : Bnn k BLR = 0
  --> c : ∑ l ∈ range BLR, (2 * l + 1) * Bnn k l = Bcnt k
  have th := v0.2.1 k hk
  --> th : 0 < Bth k
  have e (l) : Bnn k l=((range BNR).filter fun i => Bfn k l i<500*2^30).card := (card_filter _ _).symm
  simp only [e] at b c; rw [← c]
  --> b : #({i ∈ range BNR | Bfn k BLR i < 500 * 2 ^ 30}) = 0
  --> c : ∑ x ∈ range BLR, (2 * x + 1) * #({i ∈ range BNR | Bfn k x i < 500 * 2 ^ 30}) = Bcnt k
  --> ⊢ IndexLE Trial … (∑ x ∈ range BLR, (2 * x + 1) * #({i ∈ range BNR | Bfn k x i < 500 * 2 ^ 30}))
  refine rad_count (v:=fun r => GS (Bvn k) (Bvc k) (Bvt k) r/Bth k) (by fun_prop) (ax (zp k)) (by change Weight fun x => vv k x/_; fun_prop) _ _ (grid BNR) (card_eq_zero.1 b) fun l hl R hR z => ?_
  --> l : ℕ;  hl : l < BLR + 1;  R : ℝ → ℝ;  hR : Test R
  --> z : ∀ i ∈ {i ∈ range BNR | Bfn k l i < 500 * 2 ^ 30}, R (grid BNR i) = 0
  --> ⊢ 0 ≤ radialEnergy 1 (fun r => GS (Bvn k) (Bvc k) (Bvt k) r / Bth k) l R
  obtain ⟨x,y⟩ := rok k hk l hl
  --> x : ∀ i < BNR, Brc k l i ≤ ↑l * (↑l + 1) + Bvm k i;  y : 0 ≤ Bfv (Bfn k l BNR)
  refine ric hR (by fun_prop) l v0.2.2 (g:=fun i => Bgv (Bfn k l i)) (f:=fun i => Bfv (Bfn k l i)) (m:=Bvm k) (fun i _ r u v => ?_) (fun i hi => max_le_iff.1 (x i hi)) (fun i hi => ?_) y fun r hr => ?_
  --> i : ℕ;  x✝ : i < BNR;  r : ℝ;  u : grid BNR i ≤ r;  v : r ≤ grid BNR (i + 1)
  --> ⊢ Bvm k i ≤ 2 * r ^ 2 * (GS (Bvn k) (Bvc k) (Bvt k) r / Bth k)
  · have t : |GS (Bvn k) (Bvc k) (Bvt k) r-Bvval k (Bgr i)| ≤ Bverr k (Bgr i) (Bgr (i+1)) := GS_err (vt0 k) (grid0 _ _) u v
    have g := grid0 BNR i
    --> g : 0 ≤ grid BNR i
    have g' := g.trans u
    --> g' : 0 ≤ r
    trans 2*r^2*Bvl k i
    --> ⊢ Bvm k i ≤ 2 * r ^ 2 * Bvl k i
    · rcases le_total 0 (Bvl k i) with h|h
      --> h : 0 ≤ Bvl k i
      · exact min_le_of_left_le (by unfold Bgr; /-> ⊢ 2 * grid BNR i ^ 2 * Bvl k i ≤ 2 * r ^ 2 * Bvl k i -/ gcongr)
      --> h : Bvl k i ≤ 0
      · exact min_le_of_right_le (mul_le_mul_of_nonpos_right (by unfold Bgr; gcongr) h)
    --> ⊢ 2 * r ^ 2 * Bvl k i ≤ 2 * r ^ 2 * (GS (Bvn k) (Bvc k) (Bvt k) r / Bth k)
    · unfold Bvl; gcongr; /-> ⊢ Bvval k (Bgr i) - Bverr k (Bgr i) (Bgr (i + 1)) ≤ GS (Bvn k) (Bvc k) (Bvt k) r -/ linarith [(abs_le.1 t).1]
  --> i : ℕ;  hi : i < BNR  ⊢ Bgv (Bfn k l i) = Bfv (Bfn k l i) ∨ R (grid BNR i) = 0
  · by_cases h : Bfn k l i<500*2^30
    --> h : Bfn k l i < 500 * 2 ^ 30
    · exact .inr (z i (mem_filter.2 ⟨mem_range.2 hi,h⟩))
    --> h : ¬Bfn k l i < 500 * 2 ^ 30
    · left; /-> ⊢ Bgv (Bfn k l i) = Bfv (Bfn k l i) -/ rw [Bgv, if_neg h]
  --> r : ℝ;  hr : grid BNR BNR ≤ r  ⊢ 0 ≤ GS (Bvn k) (Bvc k) (Bvt k) r / Bth k
  · have t : |_| ≤ Bvtail k (Bgr BNR) := GS_tail (c:=Bvc k) (vt0 k) (by simp [Bvn, hk, gmisc.2.1]) (by simp [Bvt, gmisc.2.2.2.1]) (grid0 _ _) hr
    --> t : |GS (Bvn k) (Bvc k) (Bvt k) r - Bvc k 0| ≤ Bvtail k (Bgr BNR)
    exact div_nonneg (by linarith [(abs_le.1 t).1]) th.le
def mn (s i j k) := gto (Bsa s) (ax (Bsz s)) ![i,j,k]
@[fun_prop] lemma mn_t (s i j k) : Trial (mn s i j k) := by have := sa0 s; unfold mn; fun_prop (disch := assumption)
def mm (s t i j k) (x) := mn s i j k x*exp (-Bsa t*‖x-ax (Bsz t)‖^2)
@[fun_prop] lemma mm_t (s t i j k) : Trial (mm s t i j k) := by have := sa0 t; unfold mm; fun_prop (disch := assumption)
lemma zm (a b : ℝ) : (if a=0 then 0 else a*b)=a*b := by split_ifs <;> simp [*]
lemma mo_eq (a b s t i j k) : ∫ x, vv a x*vv b x*mm s t i j k x=dm i*dm j*BmoM a b s t (i/2+j/2) k := by
  have e1 (n k) : BmoM a b s t n k=Bmo a b s t n k := by
    unfold BmoM; dsimp only; split_ifs with h; simp only [BmoT, h]; rfl
  have e2 (n k) : BrawM a b s t n k=Braw a b s t n k := by
    unfold BrawM; dsimp only; split_ifs with h; simp only [BrawT, h]; rfl
  let P (g h) := Bsa s+Bsa t+Bvt a g+Bvt b h
  let U (g h) := Bsa t*(Bsz t-Bsz s)+Bvt a g*(zp a-Bsz s)+Bvt b h*(zp b-Bsz s)
  let V (g h) := Bsa t*(Bsz t-Bsz s)*(Bsz t-Bsz s)+Bvt a g*(zp a-Bsz s)*(zp a-Bsz s)+Bvt b h*(zp b-Bsz s)*(zp b-Bsz s)
  have P0 (g h) (hg : g<Bvn a) (hh : h<Bvn b) : 0<P g h := by simp only [P]; /-> ⊢ 0 < Bsa s + Bsa t + Bvt a g + Bvt b h -/ linarith [sa0 s, sa0 t, vt0 a g hg, vt0 b h hh]
  have e3 (n k) : Braw a b s t n k=∑ g ∈ range (Bvn a), ∑ h ∈ range (Bvn b), Bvc a g*Bvc b h*rawg (P g h) (U g h) (V g h) n k := by
    let F (g h) := Bvc b h*exp (U g h*(U g h/P g h)-V g h)/√(P g h)*(U g h/P g h)^k/P g h^(n+1)
    let m := Bwx a b s t
    let O (g h) := if Bwk m 0=a ∧ Bwk m 1=b ∧ Bwk m 2=s ∧ Bwk m 3=t then (if k=0 then BrwT m g h/P g h^(n+1) else BrwT m g h*U g h^k/P g h^(k+(n+1))) else F g h
    have OF (g h) : O g h=F g h := by
      refine ite_eq_right_iff.2 fun e => ?_
      --> e : Bwk m 0 = a ∧ Bwk m 1 = b ∧ Bwk m 2 = s ∧ Bwk m 3 = t
      --> ⊢ (if k = 0 then BrwT m g h / P g h ^ (n + 1) else BrwT m g h * U g h ^ k / P g h ^ (k + (n + 1))) = F g h
      have w : BrwT m g h=Bvc b h*exp (U g h*(U g h/P g h)-V g h)/√(P g h) := by simp only [BrwT, e]; /-> ⊢ Brw a b s t g h = Bvc b h * rexp (U g h * (U g h / P g h) - V g h) / √(P g h) -/ rfl
      rw [w]; simp only [F]; generalize P g h=p; generalize U g h=u; split_ifs with z
      --> p u : ℝ;  z : k = 0
      --> ⊢ Bvc b h * rexp (u * (u / p) - V g h) / √p / p ^ (n + 1) = Bvc b h * rexp (u * (u / p) - V g h) / √p * (u / p) ^ k / p ^ (n + 1)
      · simp [z]
      --> p u : ℝ;  z : ¬k = 0
      --> ⊢ Bvc b h * rexp (u * (u / p) - V g h) / √p * u ^ k / p ^ (k + (n + 1)) = Bvc b h * rexp (u * (u / p) - V g h) / √p * (u / p) ^ k / p ^ (n + 1)
      · ring
    change √π^3*(∑ g ∈ range (Bvn a), Bvc a g*if a=b then 2*(∑ h ∈ range g, O g h)+O g g else ∑ h ∈ range (Bvn b), O g h)=_
    --> ⊢ (√π ^ 3 * ∑ g ∈ range (Bvn a), Bvc a g * if a = b then 2 * ∑ h ∈ range g, O g h + O g g else ∑ h ∈ range (Bvn b), O g h) = …
    simp only [OF]
    --> ⊢ (√π ^ 3 * ∑ x ∈ range (Bvn a), Bvc a x * if a = b then 2 * ∑ x_1 ∈ range x, F x x_1 + F x x else ∑ x_1 ∈ range (Bvn b), F x x_1) = …
    trans √π^3*∑ g ∈ range (Bvn a), ∑ h ∈ range (Bvn b), Bvc a g*F g h
    --> ⊢ … = √π ^ 3 * ∑ g ∈ range (Bvn a), ∑ h ∈ range (Bvn b), Bvc a g * F g h
    · congr 1; by_cases e : a=b; swap; /-> e : ¬a = b  ⊢ (∑ x ∈ range (Bvn a), …) = … -/ simp only [if_neg e, mul_sum]
      --> e : a = b  ⊢ (∑ x ∈ range (Bvn a), …) = …
      have sy (g h) : Bvc a g*F g h=Bvc a h*F h g := by
        have x : P g h=P h g := by simp only [P, e]; /-> ⊢ Bsa s + Bsa t + Bvt b g + Bvt b h = Bsa s + Bsa t + Bvt b h + Bvt b g -/ ring
        have y : U g h=U h g := by simp only [U, e]; /-> ⊢ Bsa t * (Bsz t - Bsz s) + Bvt b g * (zp b - Bsz s) + Bvt b h * (zp b - Bsz s) = Bsa t * (Bsz t - Bsz s) + Bvt b h * (zp b - Bsz s) + Bvt b g * (zp b - Bsz s) -/ ring
        have z : V g h=V h g := by simp only [V, e]; /-> ⊢ Bsa t * (Bsz t - Bsz s) * (Bsz t - Bsz s) + Bvt b g * (zp b - Bsz s) * (zp b - Bsz s) + Bvt b h * (zp b - Bsz s) * (zp b - Bsz s) = Bsa t * (Bsz t - Bsz s) * (Bsz t - Bsz s) + Bvt b h * (zp b - Bsz s) * (zp b - Bsz s) + Bvt b g * (zp b - Bsz s) * (zp b - Bsz s) -/ ring
        simp only [F, x, y, z]; rw [e]; /-> ⊢ Bvc b g * (Bvc b h * rexp (U h g * (U h g / P h g) - V h g) / √(P h g) * (U h g / P h g) ^ k / P h g ^ (n + 1)) = Bvc b h * (Bvc b g * rexp (U h g * (U h g / P h g) - V h g) / √(P h g) * (U h g / P h g) ^ k / P h g ^ (n + 1)) -/ ring
      simp only [if_pos e]; rw [show Bvn b=Bvn a by rw [e]]
      --> ⊢ ∑ x ∈ range (Bvn a), Bvc a x * (2 * ∑ x_1 ∈ range x, F x x_1 + F x x) = ∑ g ∈ range (Bvn a), ∑ h ∈ range (Bvn a), Bvc a g * F g h
      generalize Bvn a=N
      --> N : ℕ  ⊢ ∑ x ∈ range N, … = ∑ g ∈ range N, ∑ h ∈ range N, Bvc a g * F g h
      induction N with
      --> ⊢ ∑ x ∈ range 0, … = ∑ g ∈ range 0, ∑ h ∈ range 0, Bvc a g * F g h
      | zero => simp
      --> ih : ∑ x ∈ range N, Bvc a x * (2 * ∑ x_1 ∈ range x, F x x_1 + F x x) = ∑ g ∈ range N, ∑ h ∈ range N, Bvc a g * F g h
      --> ⊢ ∑ x ∈ range (N + 1), … = ∑ g ∈ range (N + 1), ∑ h ∈ range (N + 1), Bvc a g * F g h
      | succ N ih => simp only [sum_range_succ, sum_add_distrib, ih]; rw [sum_congr rfl fun g _ => sy g N, ← mul_sum]; /-> ⊢ ∑ g ∈ range N, ∑ h ∈ range N, Bvc a g * F g h + Bvc a N * (2 * ∑ x ∈ range N, F N x + F N N) = ∑ g ∈ range N, ∑ h ∈ range N, Bvc a g * F g h + Bvc a N * ∑ i ∈ range N, F N i + (Bvc a N * ∑ i ∈ range N, F N i + Bvc a N * F N N) -/ ring
    --> ⊢ √π ^ 3 * ∑ g ∈ range (Bvn a), ∑ h ∈ range (Bvn b), Bvc a g * F g h = …
    simp only [mul_sum]; csum g hg; csum h hh
    --> g : ℕ;  hg : g < Bvn a;  h : ℕ;  hh : h < Bvn b
    --> ⊢ √π ^ 3 * (Bvc a g * F g h) = Bvc a g * Bvc b h * rawg (P g h) (U g h) (V g h) n k
    simp only [F]; rw [rawg, sqrt_div pi_pos.le, div_pow √π, pow_succ √(P g h) 2, sq_sqrt (P0 g h hg hh).le]; generalize P g h=p; generalize U g h=u; /-> p u : ℝ  ⊢ √π ^ 3 * (Bvc a g * (Bvc b h * rexp (u * (u / p) - V g h) / √p * (u / p) ^ k / p ^ (n + 1))) = Bvc a g * Bvc b h * (rexp (u * (u / p) - V g h) * (√π ^ 3 / (p * √p)) * (u / p) ^ k / p ^ n) -/ ring
  have := integral_sum_mul_sum (μ:=volume) (u:=fun g (x : Space) => exp (-Bvt a g*‖x-ax (zp a)‖^2)) (w:=fun h x => exp (-Bvt b h*‖x-ax (zp b)‖^2)*mm s t i j k x) (range (Bvn a)) (range (Bvn b)) (Bvc a) (Bvc b) fun g hg h hh => by
    --> g : ℕ;  hg : g ∈ range (Bvn a);  h : ℕ;  hh : h ∈ range (Bvn b)
    --> ⊢ Integrable (fun x => rexp (-Bvt a g * ‖x - ax (zp a)‖ ^ 2) * (rexp (-Bvt b h * ‖x - ax (zp b)‖ ^ 2) * mm s t i j k x)) volume
    have := vt0 a g (mem_range.1 hg); have := vt0 b h (mem_range.1 hh); /-> this✝ : 0 ≤ Bvt a g;  this : 0 ≤ Bvt b h -/ fun_prop (disch := assumption)
  --> this : ∫ (x : Space), (∑ i ∈ range (Bvn a), Bvc a i * rexp (-Bvt a i * ‖x - ax (zp a)‖ ^ 2)) * ∑ j_1 ∈ range (Bvn b), Bvc b j_1 * (rexp (-Bvt b j_1 * ‖x - ax (zp b)‖ ^ 2) * mm s t i j k x) = ∑ i_1 ∈ range (Bvn a), ∑ j_1 ∈ range (Bvn b), (Bvc a i_1 * ∫ (x : Space), rexp (-Bvt a i_1 * ‖x - ax (zp a)‖ ^ 2) * (rexp (-Bvt b j_1 * ‖x - ax (zp b)‖ ^ 2) * mm s t i j k x)) * Bvc b j_1
  refine Eq.trans (by congr 1; ext x; rw [mul_assoc]; congr 1; simp only [vv, GS, sum_mul, mul_assoc]) (this.trans ?_)
  --> ⊢ ∑ i_1 ∈ range (Bvn a), ∑ j_1 ∈ range (Bvn b), (Bvc a i_1 * ∫ (x : Space), rexp (-Bvt a i_1 * ‖x - ax (zp a)‖ ^ 2) * (rexp (-Bvt b j_1 * ‖x - ax (zp b)‖ ^ 2) * mm s t i j k x)) * Bvc b j_1 = …
  simp only [e1, Bmo, e2, e3, mul_sum]; symm; rw [sum_comm]; csum g hg; rw [sum_comm]; csum h hh
  --> g : ℕ;  hg : g < Bvn a;  h : ℕ;  hh : h < Bvn b
  --> ⊢ ∑ x ∈ range (k + 1), dm i * dm j * (bino k x * dm x * (Bvc a g * Bvc b h * rawg (P g h) (U g h) (V g h) (i / 2 + j / 2 + x / 2) (k - x))) = (Bvc a g * ∫ (x : Space), rexp (-Bvt a g * ‖x - ax (zp a)‖ ^ 2) * (rexp (-Bvt b h * ‖x - ax (zp b)‖ ^ 2) * mm s t i j k x)) * Bvc b h
  have := mom3 (P0 g h hg hh) (Bsz s) (U g h) (V g h) i j k
  --> this : ∫ (x : Space), x.ofLp 0 ^ i * x.ofLp 1 ^ j * (x.ofLp 2 - Bsz s) ^ k * rexp (-P g h * (x.ofLp 0 ^ 2 + x.ofLp 1 ^ 2 + (x.ofLp 2 - Bsz s) ^ 2) + 2 * U g h * (x.ofLp 2 - Bsz s) - V g h) = dm i * dm j * ∑ m ∈ range (k + 1), bino k m * dm m * rawg (P g h) (U g h) (V g h) (i / 2 + j / 2 + m / 2) (k - m)
  rw [Eq.trans (b:=∫ x : Space, _) (a:=∫ x : Space, exp _*_) ?_ this]
  --> ⊢ … = Bvc a g * (dm i * dm j * ∑ m ∈ range (k + 1), bino k m * dm m * rawg (P g h) (U g h) (V g h) (i / 2 + j / 2 + m / 2) (k - m)) * Bvc b h
  · simp only [mul_sum, sum_mul]; cs; /-> x✝ : x✝¹ ∈ range (k + 1)  ⊢ dm i * dm j * (bino k x✝¹ * dm x✝¹ * (Bvc a g * Bvc b h * rawg (P g h) (U g h) (V g h) (i / 2 + j / 2 + x✝¹ / 2) (k - x✝¹))) = Bvc a g * (dm i * dm j * (bino k x✝¹ * dm x✝¹ * rawg (P g h) (U g h) (V g h) (i / 2 + j / 2 + x✝¹ / 2) (k - x✝¹))) * Bvc b h -/ ring
  --> ⊢ … = ∫ (x : Space), x.ofLp 0 ^ i * x.ofLp 1 ^ j * (x.ofLp 2 - Bsz s) ^ k * rexp (-P g h * (x.ofLp 0 ^ 2 + x.ofLp 1 ^ 2 + (x.ofLp 2 - Bsz s) ^ 2) + 2 * U g h * (x.ofLp 2 - Bsz s) - V g h)
  congr 1; ext x
  --> x : Space
  --> ⊢ rexp (-Bvt a g * ‖x - ax (zp a)‖ ^ 2) * (rexp (-Bvt b h * ‖x - ax (zp b)‖ ^ 2) * mm s t i j k x) = x.ofLp 0 ^ i * x.ofLp 1 ^ j * (x.ofLp 2 - Bsz s) ^ k * rexp (-P g h * (x.ofLp 0 ^ 2 + x.ofLp 1 ^ 2 + (x.ofLp 2 - Bsz s) ^ 2) + 2 * U g h * (x.ofLp 2 - Bsz s) - V g h)
  rw [show -P g h*(x 0^2+x 1^2+(x 2-Bsz s)^2)+2*U g h*(x 2-Bsz s)-V g h= -Bvt a g*‖x-ax (zp a)‖^2+ -Bvt b h*‖x-ax (zp b)‖^2+ -Bsa s*‖x-ax (Bsz s)‖^2+ -Bsa t*‖x-ax (Bsz t)‖^2 by simp [nsq,P,U,V]; ring]
  --> ⊢ … = … * rexp (-Bvt a g * ‖x - ax (zp a)‖ ^ 2 + -Bvt b h * ‖x - ax (zp b)‖ ^ 2 + -Bsa s * ‖x - ax (Bsz s)‖ ^ 2 + -Bsa t * ‖x - ax (Bsz t)‖ ^ 2)
  simp [exp_add, mm, mn, gto, Fin.prod_univ_three]; /-> ⊢ rexp (-(Bvt a g * ‖x - ax (zp a)‖ ^ 2)) * (rexp (-(Bvt b h * ‖x - ax (zp b)‖ ^ 2)) * (… * rexp (-(Bsa s * ‖x - ax (Bsz s)‖ ^ 2)) * rexp (-(Bsa t * ‖x - ax (Bsz t)‖ ^ 2)))) = x.ofLp 0 ^ i * x.ofLp 1 ^ j * (x.ofLp 2 - Bsz s) ^ k * (rexp (-(Bvt a g * ‖x - ax (zp a)‖ ^ 2)) * rexp (-(Bvt b h * ‖x - ax (zp b)‖ ^ 2)) * rexp (-(Bsa s * ‖x - ax (Bsz s)‖ ^ 2)) * rexp (-(Bsa t * ‖x - ax (Bsz t)‖ ^ 2))) -/ ring
def am (a s i j k x) := vv a x*mn s i j k x
@[fun_prop] lemma am_r (a s i j k) : Rapid (am a s i j k) := by unfold am; fun_prop
lemma at0_eq (a b s t i j k u v w) : ∫ x, am a s i j k x*am b t u v w x=Bat0 a b s t (i+u) (j+v) k w := by
  simp only [Bat0, mul_sum, mul_left_comm (dm _*dm _), ← mo_eq, ← integral_const_mul]
  --> ⊢ … = ∑ x ∈ range (w + 1), ∫ (a_1 : Space), Bbz (Bsc s) (Bsc t) w x * (vv a a_1 * vv b a_1 * mm s t (i + u) (j + v) (k + x) a_1)
  rw [← integral_finsetSum _ (by fun_prop)]; congr 1; ext x
  --> x : Space
  --> ⊢ am a s i j k x * am b t u v w x = ∑ i_1 ∈ range (w + 1), Bbz (Bsc s) (Bsc t) w i_1 * (vv a x * vv b x * mm s t (i + u) (j + v) (k + i_1) x)
  simp only [am, mm, mn, gto, Fin.prod_univ_three, Matrix.cons_val, ax0, ax1, ax2]
  rw [show x 2-Bsz t=(x 2-Bsz s)+(Bsz s-Bsz t) by ring, add_pow]
  simp only [mul_sum, sum_mul]; cs; simp only [Bbz, bino, Bsz, pow_add]; ring
lemma at_eq (a b s t i j k u v w) : ∫ x, am a s i j k x*am b t u v w x=Bat a b s t (i+u) (j+v) k w := by
  unfold Bat; split_ifs with h
  --> h : (i + u) % 2 = 1 ∨ (j + v) % 2 = 1  ⊢ ∫ (x : Space), am a s i j k x * am b t u v w x = 0
  · rcases h with h|h <;> simp [at0_eq, Bat0, dm_odd _ h]
  --> h : ¬((i + u) % 2 = 1 ∨ (j + v) % 2 = 1);  h✝ : t ≤ s
  --> ⊢ ∫ (x : Space), am a s i j k x * am b t u v w x = Bat0 (min a b) (max a b) s t (i + u) (j + v) k w
  · rw [← at0_eq]; congr 1; ext x; rcases le_total a b with h|h <;> simp [h, am] <;> ring
  --> h : ¬((i + u) % 2 = 1 ∨ (j + v) % 2 = 1);  h✝ : ¬t ≤ s
  --> ⊢ ∫ (x : Space), am a s i j k x * am b t u v w x = Bat0 (min a b) (max a b) t s (i + u) (j + v) w k
  · rw [add_comm i, add_comm j, ← at0_eq]; congr 1; ext x; rcases le_total a b with h|h <;> simp [h, am] <;> ring
def app (o s i j k : ℕ) (f : ℕ → ℕ → ℕ → ℕ → ℝ) : ℝ := if o=4 then f 3 i j k else (∑ b ∈ range 3, if o=3 ∨ o=b then f b i j k else 0)-Btho o/2*((if i<2 then 0 else i*((i:ℝ)-1)*f 3 (i-2) j k)+(if j<2 then 0 else j*((j:ℝ)-1)*f 3 i (j-2) k)+(if k<2 then 0 else k*((k:ℝ)-1)*f 3 i j (k-2))-2*Bsa s*(2*(i+j+k)+3:ℕ)*f 3 i j k+4*Bsa s^2*(f 3 (i+2) j k+f 3 i (j+2) k+f 3 i j (k+2)))
lemma z2 (i : ℕ) (x : ℝ) : (if i<2 then 0 else i*((i:ℝ)-1)*x)=i*((i:ℝ)-1)*x := by
  split_ifs; interval_cases i <;> simp; rfl
def df (o p x) := app o (Bsh p) (Bpl p 0) (Bpl p 1) (Bpl p 2) fun a i j k => am a (Bsh p) i j k x
@[fun_prop] lemma df_r (o p) : Rapid (df o p) := by unfold df app; simp only [z2, ← sum_filter]; fun_prop
lemma df_int (o p) {g} (hg : Rapid g) : ∫ x, df o p x*g x=app o (Bsh p) (Bpl p 0) (Bpl p 1) (Bpl p 2) fun a i j k => ∫ x, am a (Bsh p) i j k x*g x := …  -- left out, as it's much like another proof
def dic (d) := df (Bdop d) (Bdpr d)
@[fun_prop] lemma dic_r (d) : Rapid (dic d) := df_r _ _
lemma dd_eq (d e) : ∫ x, dic d x*dic e x=Bdd d e := by
  rw [dic, df_int _ _ (dic_r _)]
  --> ⊢ (app (Bdop d) (Bsh (Bdpr d)) (Bpl (Bdpr d) 0) (Bpl (Bdpr d) 1) (Bpl (Bdpr d) 2) fun a i j k => ∫ (x : Space), am a (Bsh (Bdpr d)) i j k x * dic e x) = Bdd d e
  have this (a s i j k) := df_int (Bdop e) (Bdpr e) (am_r a s i j k)
  --> this : ∀ (a s i j k : ℕ), ∫ (x : Space), df (Bdop e) (Bdpr e) x * am a s i j k x = app (Bdop e) (Bsh (Bdpr e)) (Bpl (Bdpr e) 0) (Bpl (Bdpr e) 1) (Bpl (Bdpr e) 2) fun a_1 i_1 j_1 k_1 => ∫ (x : Space), am a_1 (Bsh (Bdpr e)) i_1 j_1 k_1 x * am a s i j k x
  conv at this => intro a s i j k; simp only [mul_comm _ (am a s i j k _), at_eq]
  --> this : ∀ (a s i j k : ℕ), ∫ (x : Space), am a s i j k x * df (Bdop e) (Bdpr e) x = app (Bdop e) (Bsh (Bdpr e)) (Bpl (Bdpr e) 0) (Bpl (Bdpr e) 1) (Bpl (Bdpr e) 2) fun a_1 i_1 j_1 k_1 => Bat a a_1 s (Bsh (Bdpr e)) (i + i_1) (j + j_1) k k_1
  simp only [dic, this]; /-> ⊢ (app (Bdop d) (Bsh (Bdpr d)) (Bpl (Bdpr d) 0) (Bpl (Bdpr d) 1) (Bpl (Bdpr d) 2) fun a i j k => app (Bdop e) (Bsh (Bdpr e)) (Bpl (Bdpr e) 0) (Bpl (Bdpr e) 1) (Bpl (Bdpr e) 2) fun a_1 i_1 j_1 k_1 => Bat a a_1 (Bsh (Bdpr d)) (Bsh (Bdpr e)) (i + i_1) (j + j_1) k k_1) = Bdd d e -/ rfl
lemma pr_mn (p) : pr p=mn (Bsh p) (Bpl p 0) (Bpl p 1) (Bpl p 2) := by unfold pr mn; congr 1; ext k; /-> k : Fin 3  ⊢ Bpl p ↑k = ![Bpl p 0, Bpl p 1, Bpl p 2] k -/ fin_cases k <;> rfl
lemma df4 (p) : df 4 p=pr p := by ext x; simp [df, app, am, vv3, pr_mn]
lemma df3 (p x) : df 3 p x=∑ k ∈ range 3, df k p x := by simp only [df, app, z2]; simp [sum_range_succ, Btho]; ring
def QQ (k f g) := Bth k*form₁ (fun x => vv k x/Bth k) f g
lemma dfQ {k} (hk : k<3) (p) {g} (hg : Trial g) : QQ k (pr p) g=∫ x, df k p x*g x := by
  have th := (v0.2.1 k hk).ne'
  --> th : Bth k ≠ 0
  rw [QQ, green₁ (h:=fun x => df k p x/Bth k) [] (by fun_prop) (pr_t p) hg (by fun_prop), ← integral_const_mul]
  --> ⊢ ∫ (a : Space), Bth k * (df k p a / Bth k * g a) = ∫ (x : Space), df k p x * g x
  · congr 1; ext x; /-> x : Space  ⊢ Bth k * (df k p x / Bth k * g x) = df k p x * g x -/ field_simp
  --> ⊢ ∀ x ∉ [], ContDiffAt ℝ 2 (pr p) x
  · intro x _; exact ContDiff.contDiffAt (by unfold pr; /-> x : Space;  a✝ : x ∉ []  ⊢ ContDiff ℝ 2 (gto (Bsa (Bsh p)) (ax (Bsz (Bsh p))) fun k => Bpl p ↑k) -/ fun_prop)
  --> ⊢ ∀ x ∉ [], -lap (pr p) x / 2 + vv k x / Bth k * pr p x = df k p x / Bth k
  intro x _
  --> x : Space;  a✝ : x ∉ []
  simp only [df, app, z2, am, vv3, pr_mn, mn, lap_gto]
  simp [Btho, hk, show k≠3 by omega, show k≠4 by omega, Fin.sum_univ_three, gto, Fin.prod_univ_three]
  field_simp; ring

end WB
end
end

-- Module OneB
def OneB.Facts : Prop :=
  ((∀ «k» : ℕ, «k» < (3 : ℕ) → (∀ «i» : ℕ, «i» < (Numerics.«Bcnt» «k») → ((((Numerics.«Blo» «k») + «i») < Numerics.«Bnf») ∧ ((Numerics.«Bbad» (Numerics.«Bnf» + ((Numerics.«Blo» «k») + «i»)) ((Numerics.«Blo» «k») + «i») «k») = (0 : ℕ))))) ∧ (∀ «a» : ℕ, «a» < Numerics.«Bnf» → … (the rest restates the numerics in Lean)
section
noncomputable section
open QM Finset Numerics Real

namespace WB
open W
variable [Fact Ker.Facts]
variable [Fact EriB.Facts]
variable [Fact PotB.Facts]
variable [Fact OneB.Facts]
theorem okk : type_of% (Fact.out : OneB.Facts).1 := (Fact.out : OneB.Facts).1
theorem okp : type_of% (Fact.out : OneB.Facts).2.1 := (Fact.out : OneB.Facts).2.1
theorem neg : type_of% (Fact.out : OneB.Facts).2.2.1 := (Fact.out : OneB.Facts).2.2.1
lemma dT_eq {d e} (h : e ≤ d) : BdT d e=Bdd d e := by
  rw [BdT]; split_ifs
  --> h✝ : d ≤ Bnd / 2 ∨ Bnd ≤ d  ⊢ BdU d e = Bdd d e
  · rw [BdU, if_pos h]
  --> h✝ : ¬(d ≤ Bnd / 2 ∨ Bnd ≤ d)  ⊢ BdU (Bnd - d) (Bnd + 1 - e) = Bdd d e
  · rw [BdU, if_neg (by omega), if_neg (by omega)]; /-> ⊢ Bdd (Bnd - (Bnd - d)) (Bnd + 1 - (Bnd + 1 - e)) = Bdd d e -/ congr 1 <;> omega
lemma app0 {o s i j k f} (h : ∀ a x y z, x%2=i%2 → y%2=j%2 → f a x y z=0) : app o s i j k f=0 := …  -- left out, as it's much like another proof
lemma dd0 {d e} (h : Bdq d≠Bdq e) : Bdd d e=0 := by
  change app (Bdop d) (Bsh (Bdpr d)) (Bpl (Bdpr d) 0) (Bpl (Bdpr d) 1) (Bpl (Bdpr d) 2) (fun a x y z => app (Bdop e) (Bsh (Bdpr e)) (Bpl (Bdpr e) 0) (Bpl (Bdpr e) 1) (Bpl (Bdpr e) 2) fun b u v w => Bat a b (Bsh (Bdpr d)) (Bsh (Bdpr e)) (x+u) (y+v) z w)=0
  refine app0 fun a x y z p q => app0 fun b u v w r s => if_pos ?_
  --> a x y z : ℕ;  p : x % 2 = Bpl (Bdpr d) 0 % 2;  q : y % 2 = Bpl (Bdpr d) 1 % 2;  b u v w : ℕ
  --> r : u % 2 = Bpl (Bdpr e) 0 % 2;  s : v % 2 = Bpl (Bdpr e) 1 % 2  ⊢ (x + u) % 2 = 1 ∨ (y + v) % 2 = 1
  unfold Bdq at h; /-> h : Bpl (Bdpr d) 0 % 2 + 2 * (Bpl (Bdpr d) 1 % 2) ≠ Bpl (Bdpr e) 0 % 2 + 2 * (Bpl (Bdpr e) 1 % 2) -/ omega
def cb (n : ℕ) (c : ℕ → ℝ) (f : ℕ → Space → ℝ) (x : Space) := ∑ i ∈ range n, c i*f i x
lemma cb_r {n c f} (h : ∀ i, Rapid (f i)) : Rapid (cb n c f) := by unfold cb; fun_prop
lemma cb_t {n c f} (h : ∀ i<n, Trial (f i)) : Trial (cb n c f) := Trial.sum _ fun i hi => by have := h i (mem_range.1 hi); fun_prop
def ip (f g : Space → ℝ) := ∫ x, f x*g x
lemma ipc (f g) : ip f g=ip g f := by simp only [ip, mul_comm]
lemma ipl {n c f g} (h : ∀ i, Rapid (f i)) (hg : Rapid g) : ip (cb n c f) g=∑ i ∈ range n, c i*ip (f i) g := by
  simp only [ip, cb, sum_mul, mul_assoc]; isplit
lemma ipq {n c f g} (h : ∀ i, Rapid (f i)) (hg : ∀ i, Rapid (g i)) : ip (cb n c f) (cb n c g)=quad n (fun i j => ip (f i) (g j)) c :=
  integral_sum_mul_sum _ _ _ _ (by intros; fun_prop)
def fo (a) := cb (Bln (Brow a)) (Bcf (Brow a)) fun j => dic (Bst a+j)
@[fun_prop] lemma fo_r (a) : Rapid (fo a) := cb_r fun _ => dic_r _
lemma gg_eq (a b) : ip (fo a) (fo b)=Bgg a b := by
  have e : Bgg a b=Bg0 a b := by
    rw [Bgg]; split_ifs with h; /-> h : Bnf ≤ a ∧ a < 3 * Bnf  ⊢ Bg0 a b = Bg0 a b -/ rfl
    --> h : ¬(Bnf ≤ a ∧ a < 3 * Bnf)  ⊢ BgT a b = Bg0 a b
    have f (e) : BfT a e=Bf0 a e := by
      refine ite_eq_right_iff.2 fun z => (sum_eq_zero fun j hj => if_pos fun x => ?_).symm
      --> z : Bnf ≤ a ∧ a < 3 * Bnf ∨ Bfq a (Bdq e) = 0;  j : ℕ;  hj : j ∈ range (Bln (Brow a))
      --> x : Bdq e = Bdq (Bst a + j)  ⊢ False
      have := sum_eq_zero_iff.1 (z.resolve_left h) j hj
      --> this : (if Bdq e = Bdq (Bst a + j) then 1 else 0) = 0
      simp [x] at this
    simp only [BgT, if_neg h, f, Bg0]
  rw [e, ipc]; simp only [Bg0, Bf0, zm]
  --> ⊢ ip (fo b) (fo a) = ∑ x ∈ range (Bln (Brow b)), Bcf (Brow b) x * ∑ x_1 ∈ range (Bln (Brow a)), if Bdq (Bst b + x) ≠ Bdq (Bst a + x_1) then 0 else Bcf (Brow a) x_1 * BdT (max (Bst b + x) (Bst a + x_1)) (min (Bst b + x) (Bst a + x_1))
  rw [fo, ipl (fun _ => dic_r _) (fo_r _)]; cs; congr 1
  --> x✝ : x✝¹ ∈ range (Bln (Brow b))
  --> ⊢ ip (dic (Bst b + x✝¹)) (fo a) = ∑ x ∈ range (Bln (Brow a)), if Bdq (Bst b + x✝¹) ≠ Bdq (Bst a + x) then 0 else Bcf (Brow a) x * BdT (max (Bst b + x✝¹) (Bst a + x)) (min (Bst b + x✝¹) (Bst a + x))
  rw [ipc, fo, ipl (fun _ => dic_r _) (dic_r _)]; cs; split_ifs with z
  --> x✝² : x✝³ ∈ range (Bln (Brow b));  x✝ : x✝¹ ∈ range (Bln (Brow a))
  --> z : Bdq (Bst b + x✝³) ≠ Bdq (Bst a + x✝¹)
  --> ⊢ Bcf (Brow a) x✝¹ * ip (dic (Bst a + x✝¹)) (dic (Bst b + x✝³)) = 0
  · rw [ip, dd_eq, dd0 z.symm, mul_zero]
  --> x✝² : x✝³ ∈ range (Bln (Brow b));  x✝ : x✝¹ ∈ range (Bln (Brow a))
  --> z : ¬Bdq (Bst b + x✝³) ≠ Bdq (Bst a + x✝¹)
  --> ⊢ Bcf (Brow a) x✝¹ * ip (dic (Bst a + x✝¹)) (dic (Bst b + x✝³)) = Bcf (Brow a) x✝¹ * BdT (max (Bst b + x✝³) (Bst a + x✝¹)) (min (Bst b + x✝³) (Bst a + x✝¹))
  congr 1
  --> ⊢ ip (dic (Bst a + x✝¹)) (dic (Bst b + x✝³)) = BdT (max (Bst b + x✝³) (Bst a + x✝¹)) (min (Bst b + x✝³) (Bst a + x✝¹))
  rw [dT_eq min_le_max, ← dd_eq, ip]
  --> ⊢ ∫ (x : Space), dic (Bst a + x✝¹) x * dic (Bst b + x✝³) x = ∫ (x : Space), dic (max (Bst b + x✝³) (Bst a + x✝¹)) x * dic (min (Bst b + x✝³) (Bst a + x✝¹)) x
  generalize Bst a+_=u; generalize Bst b+_=v
  --> u v : ℕ  ⊢ ∫ (x : Space), dic u x * dic v x = ∫ (x : Space), dic (max v u) x * dic (min v u) x
  rcases le_total u v with h|h <;> simp [h, mul_comm]
def fd (a o) := cb (Bln (Brow a)) (Bcf (Brow a)) fun j => df o (Bdpr (Bst a+j))
lemma good {a b o} (h : Bbad a b o=0) : fo a=fd a 4 ∧ fo b=fd a o := by
  unfold Bbad at h; split_ifs at h with e
  --> e : Brow b = Brow a
  --> h : (∑ j ∈ range (Bln (Brow a)), if Bdop (Bst a + j) = 4 ∧ Bdop (Bst b + j) = o ∧ Bdpr (Bst b + j) = Bdpr (Bst a + j) then 0 else 1) = 0
  simp only [sum_eq_zero_iff, mem_range, ite_eq_left_iff, one_ne_zero, imp_false, not_not] at h
  --> h : ∀ i < Bln (Brow a), Bdop (Bst a + i) = 4 ∧ Bdop (Bst b + i) = o ∧ Bdpr (Bst b + i) = Bdpr (Bst a + i)
  constructor <;> ext x <;> simp only [fo, fd, cb, e] <;> csum j hj <;> simp only [dic, h j hj]
lemma fd_t (a) : Trial (fd a 4) := cb_t fun _ _ => by rw [df4]; exact pr_t _
lemma Ql {k n c f g} (h : ∀ i<n, Trial (f i)) (hg : Trial g) : QQ k (cb n c f) g=∑ i ∈ range n, c i*QQ k (f i) g := …  -- left out, as it's much like another proof
lemma fdQ {k} (hk : k<3) (a) {g} (hg : Trial g) : QQ k (fd a 4) g=ip (fd a k) g := …  -- left out, as it's much like another proof
lemma fdH (a) {g} (hg : Trial g) : ∑ k ∈ range 3, QQ k (fd a 4) g=ip (fd a 3) g := …  -- left out, as it's much like another proof
lemma QF (k) : IsForm Trial (QQ k) := (isL2Form_form₁ (v:=fun x => vv k x/Bth k) (by fun_prop)).toIsForm.mul _
lemma Qlow {k} (hk : k<3) {f g} (hf : Trial f) (hg : Trial g) : 0≤QQ k f f-2*QQ k g f+QQ k g g+∑ i ∈ range (Bcnt k), (ip (fo (Blo k+i)) f-ip (fo (Blo k+i)) g)^2 := by
  have G (i hi) := good (okk.1 k hk i hi).2
  --> G : ∀ i < Bcnt k, fo (Bnf + (Blo k + i)) = fd (Bnf + (Blo k + i)) 4 ∧ fo (Blo k + i) = fd (Bnf + (Blo k + i)) k
  have T (i) (hi : i<Bcnt k) : Trial (fo (Bnf+(Blo k+i))) := by rw [(G i hi).1]; /-> ⊢ Trial (fd (Bnf + (Blo k + i)) 4) -/ exact fd_t _
  have E (i) (hi : i<Bcnt k) {g} (hg : Trial g) : QQ k (fo (Bnf+(Blo k+i))) g=ip (fo (Blo k+i)) g := by rw [(G i hi).1, (G i hi).2, fdQ hk _ hg]
  have Q := QF k
  --> Q : IsForm Trial (QQ k)
  have d := Q.closed (-1) g f hg hf
  --> d : Trial (-1 • g + f)
  have := Q.finite_rank_le (d:=fun _ => 1) ((count hk).mono fun f hf => ⟨hf, mul_nonneg (v0.2.1 k hk).le⟩) T (by simp) (psd_congr (neg k hk) fun i hi j hj => by rw [E i hi (T j hj), gg_eq, dl]) _ d
  --> this : 0 ≤ QQ k (-1 • g + f) (-1 • g + f) + ∑ i ∈ range (Bcnt k), QQ k (fo (Bnf + (Blo k + i))) (-1 • g + f) ^ 2 / 1
  refine this.trans_eq ?_; congr 1
  --> ⊢ QQ k (-1 • g + f) (-1 • g + f) = QQ k f f - 2 * QQ k g f + QQ k g g
  · rw [Q.linear _ d _ _ _ hg hf, Q.symm _ _ d hg, Q.symm _ _ d hf, Q.linear _ hg _ _ _ hg hf, Q.linear _ hf _ _ _ hg hf, Q.symm _ _ hf hg]; ring
  --> ⊢ ∑ i ∈ range (Bcnt k), QQ k (fo (Bnf + (Blo k + i))) (-1 • g + f) ^ 2 / 1 = …
  · csum i hi; rw [Q.linear _ (T i hi) _ _ _ hg hf, E i hi hf, E i hi hg]; /-> i : ℕ;  hi : i < Bcnt k  ⊢ (-1 * ip (fo (Blo k + i)) g + ip (fo (Blo k + i)) f) ^ 2 / 1 = … -/ ring
def res (a x) := fo (3*Bnf+a) x-cb Bnf (Byy a) fo x
lemma res_r (a) : Rapid (res a) := by unfold res cb; fun_prop
lemma res_ip (a) {g} (hg : Rapid g) : ip (res a) g=ip (fo (3*Bnf+a)) g-∑ c ∈ range Bnf, Byy a c*ip (fo c) g := by
  simp only [ip, res, cb, sub_mul, sum_mul, mul_assoc]; /-> ⊢ ∫ (x : Space), fo (3 * Bnf + a) x * g x - ∑ x_1 ∈ range Bnf, Byy a x_1 * (fo x_1 x * g x) = (∫ (x : Space), fo (3 * Bnf + a) x * g x) - ∑ c ∈ range Bnf, Byy a c * ∫ (x : Space), fo c x * g x -/ isplit
lemma one_main {f} (hf : Trial f) : quad Bnf Bmx (fun a => ip (fo a) f) ≤ ∑ k ∈ range 3, QQ k f f+Bde*∫ x, f x^2 := by
  obtain ⟨t,ht⟩ : ∃ t : ℕ → ℝ, ∀ a, ip (fo a) f=t a := ⟨_,fun _ => rfl⟩
  have G (a ha) := good (okk.2 a ha)
  --> G : ∀ a < Bnf, fo (2 * Bnf + a) = fd (2 * Bnf + a) 4 ∧ fo (3 * Bnf + a) = fd (2 * Bnf + a) 3
  have T (a) (ha : a<Bnf) : Trial (fo (2*Bnf+a)) := by rw [(G a ha).1]; /-> ⊢ Trial (fd (2 * Bnf + a) 4) -/ exact fd_t _
  have tg := cb_t (c:=t) T
  --> tg : Trial (cb Bnf t fun i => fo (2 * Bnf + i))
  have H {g} (hg : Trial g) : ∑ k ∈ range 3, QQ k (cb Bnf t fun a => fo (2*Bnf+a)) g=ip (cb Bnf t fun a => fo (3*Bnf+a)) g := by
    simp only [Ql T hg]; rw [ipl (fun _ => fo_r _) hg.rapid, sum_comm]; csum a ha
    --> a : ℕ;  ha : a < Bnf
    --> ⊢ ∑ x ∈ range 3, t a * QQ x (fo (2 * Bnf + a)) g = t a * ip (fo (3 * Bnf + a)) g
    rw [← mul_sum, (G a ha).1, (G a ha).2, fdH _ hg]
  have A := sum_nonneg fun k (hk : k ∈ range 3) => Qlow (mem_range.1 hk) hf tg
  --> A : 0 ≤ ∑ i ∈ range 3, (QQ i f f - 2 * QQ i (cb Bnf t fun i => fo (2 * Bnf + i)) f + QQ i (cb Bnf t fun i => fo (2 * Bnf + i)) (cb Bnf t fun i => fo (2 * Bnf + i)) + ∑ i_1 ∈ range (Bcnt i), (ip (fo (Blo i + i_1)) f - ip (fo (Blo i + i_1)) (cb Bnf t fun i => fo (2 * Bnf + i))) ^ 2)
  simp only [sum_add_distrib, sum_sub_distrib, ← mul_sum] at A
  --> A : 0 ≤ ∑ x ∈ range 3, QQ x f f - 2 * ∑ i ∈ range 3, … + ∑ x ∈ range 3, QQ x … … + ∑ x ∈ range 3, ∑ i ∈ range (Bcnt x), (ip (fo (Blo x + i)) f - ip (fo (Blo x + i)) …) ^ 2
  rw [H hf, H tg, ipq (fun _ => fo_r _) (fun _ => fo_r _), ipl (fun _ => fo_r _) hf.rapid] at A
  --> A : 0 ≤ ∑ x ∈ range 3, QQ x f f - 2 * ∑ i ∈ range Bnf, t i * ip (fo (3 * Bnf + i)) f + quad Bnf (fun i j => ip (fo (3 * Bnf + i)) (fo (2 * Bnf + j))) t + …
  have de := okp.2.2
  --> de : 0 < Bde
  have B {r} (hr : Rapid r) : 0≤Bde*(∫ x, f x^2)+2*ip r f+1/Bde*ip r r := by
    simp only [ip, ← integral_const_mul]; simp (disch := fun_prop) only [← integral_add]
    --> ⊢ 0 ≤ ∫ (a : Space), Bde * f a ^ 2 + 2 * (r a * f a) + 1 / Bde * (r a * r a)
    refine integral_nonneg fun x => le_of_le_of_eq (b:=(Bde*f x+r x)^2/Bde) (by simp only [Pi.zero_apply]; positivity) (by field_simp; /-> x : Space  ⊢ (Bde * f x + r x) ^ 2 = Bde * f x * (Bde * f x + r x * 2) + r x ^ 2 -/ ring)
  have B := B (cb_r (n:=Bnf) (c:=t) res_r)
  --> B : 0 ≤ (Bde * ∫ (x : Space), f x ^ 2) + 2 * ip (cb Bnf t res) f + 1 / Bde * ip (cb Bnf t res) (cb Bnf t res)
  have r2 (a b) : ip (res a) (res b)=Br2 a b := by
    rw [ipc, res_ip _ (res_r _)]; /-> ⊢ ip (fo (3 * Bnf + b)) (res a) - ∑ c ∈ range Bnf, Byy b c * ip (fo c) (res a) = Br2 a b -/ simp only [ipc _ (res a), res_ip _ (fo_r _), gg_eq, Br2, Br1, zm]
  rw [ipq res_r res_r, ipl res_r hf.rapid] at B
  --> B : 0 ≤ (Bde * ∫ (x : Space), f x ^ 2) + 2 * ∑ i ∈ range Bnf, t i * ip (res i) f + 1 / Bde * quad Bnf (fun i j => ip (res i) (res j)) t
  simp only [r2, res_ip _ hf.rapid, ht, gg_eq, mul_sub, sum_sub_distrib] at A B ⊢
  --> A : 0 ≤ ∑ x ∈ range 3, QQ x f f - 2 * ∑ x ∈ range Bnf, t x * t (3 * Bnf + x) + quad Bnf (fun i j => Bgg (3 * Bnf + i) (2 * Bnf + j)) t + ∑ x ∈ range 3, ∑ x_1 ∈ range (Bcnt x), (t (Blo x + x_1) - ip (fo (Blo x + x_1)) …) ^ 2
  --> B : 0 ≤ (Bde * ∫ (x : Space), f x ^ 2) + (2 * ∑ x ∈ range Bnf, t x * t (3 * Bnf + x) - 2 * ∑ x ∈ range Bnf, t x * ∑ x_1 ∈ range Bnf, Byy x x_1 * t x_1) + 1 / Bde * quad Bnf (fun i j => Br2 i j) t
  --> ⊢ (quad Bnf Bmx fun a => t a) ≤ ∑ k ∈ range 3, QQ k f f + Bde * ∫ (x : Space), f x ^ 2
  have C : quad Bnf Bmx t=2*(∑ a ∈ range Bnf, t a*∑ c ∈ range Bnf, Byy a c*t c)-quad Bnf (fun a b => Bgg (3*Bnf+a) (2*Bnf+b)) t-(∑ k ∈ range 3, ∑ i ∈ range (Bcnt k), (t (Blo k+i)-ip (fo (Blo k+i)) (cb Bnf t fun a => fo (2*Bnf+a)))^2)-1/Bde*quad Bnf (fun a b => Br2 a b) t := by
    unfold Bmx; simp only [quad_sub, quad_mul, quad_sum]; congr 2
    --> ⊢ 2 * quad Bnf Byy t - quad Bnf (fun i j => Bgg (3 * Bnf + i) (2 * Bnf + j)) t = … - quad Bnf (fun i j => Bgg (3 * Bnf + i) (2 * Bnf + j)) t
    · simp only [quad, mul_sum, mul_assoc]
    --> ⊢ ∑ x ∈ range 3, ∑ a ∈ range (Bcnt x), quad Bnf (fun i j => Bee i (Blo x + a) * Bee j (Blo x + a)) t = …
    csum k hk; csum i hi
    --> k : ℕ;  hk : k < 3;  i : ℕ;  hi : i < Bcnt k
    --> ⊢ quad Bnf (fun i_1 j => Bee i_1 (Blo k + i) * Bee j (Blo k + i)) t = …
    rw [quad_outer, ipc, ipl (fun _ => fo_r _) (fo_r _)]
    --> ⊢ (∑ i_1 ∈ range Bnf, Bee i_1 (Blo k + i) * t i_1) * ∑ i_1 ∈ range Bnf, Bee i_1 (Blo k + i) * t i_1 = (t (Blo k + i) - ∑ i_1 ∈ range Bnf, t i_1 * ip (fo (2 * Bnf + i_1)) (fo (Blo k + i))) ^ 2
    simp [Bee, dl, mul_sub, sub_mul, ipc (fo (2*_+_)), gg_eq, (okk.1 k hk i hi).1, sq, mul_comm (t _)]
  linarith
lemma one_body {X : ℕ → ℕ → ℝ} (h : psd Bnf fun a b => Bmx a b-if a<Bno ∧ b<Bno then X a b else 0) {f} (hf : Trial f) :
    S2 Bno (fun p q => X p q*(ip (orb p) f*ip (orb q) f)) ≤ ∑ k ∈ range 3, QQ k f f+Bde*∫ x, f x^2 := by
  refine le_trans (le_of_eq ?_) ((quad_le h _).trans (one_main hf))
  --> ⊢ … = quad Bnf (fun i j => if i < Bno ∧ j < Bno then X i j else 0) fun a => ip (fo a) f
  have e (p) (hp : p<Bno) : fo p=orb p := by
    obtain ⟨a,b⟩ := okp.1 p hp
    --> a : Bln (Brow p) = Bnp
    --> b : ∀ j < Bnp, Bdop (Bst p + j) = 4 ∧ Bdpr (Bst p + j) = j ∧ Bcf (Brow p) j = Bco p j
    ext x; simp only [fo, cb, orb, a]; csum j hj; /-> x : Space;  j : ℕ;  hj : j < Bnp  ⊢ Bcf (Brow p) j * dic (Bst p + j) x = Bco p j * pr j x -/ simp only [dic, b j hj, df4]
  have s := range_subset_range.2 okp.2.1
  --> s : range Bno ⊆ range Bnf
  rw [quad, ← sum_subset s (fun p _ h => by simp [mem_range.not.1 h]), S2]; csum p hp
  --> p : ℕ;  hp : p < Bno
  --> ⊢ ∑ q ∈ range Bno, … = ∑ j ∈ range Bnf, (ip (fo p) f * if p < Bno ∧ j < Bno then X p j else 0) * ip (fo j) f
  rw [← sum_subset s (fun p _ h => by simp [mem_range.not.1 h])]; csum q hq
  --> q : ℕ;  hq : q < Bno
  --> ⊢ X p q * (ip (orb p) f * ip (orb q) f) = (ip (fo p) f * if p < Bno ∧ q < Bno then X p q else 0) * ip (fo q) f
  rw [if_pos ⟨hp,hq⟩, e p hp, e q hq]; ring

end WB
end
end

-- Module TwoB
def TwoB.Facts : Prop :=
  (∀ «y» : ℕ, «y» < (3 : ℕ) → (Numerics.psd Numerics.«Bno» fun «p» «q» : ℕ => (Numerics.«Bym» «y» «p» «q»))) ∧
  (Numerics.psd ((2 : ℕ) * Numerics.«Bno») fun «p» «q» : ℕ => ((Numerics.«dl» «p» «q») - ((Numerics.«dl» («p» % (2 : ℕ)) («q» % (2 : ℕ))) * (Numerics.«Boo» («p» / … (the rest restates the numerics in Lean)
section
noncomputable section
open QM Finset Numerics Real

namespace WB
open W
variable [Fact Ker.Facts]
variable [Fact EriB.Facts]
variable [Fact TwoB.Facts]
theorem ymp : type_of% (Fact.out : TwoB.Facts).1 := (Fact.out : TwoB.Facts).1
theorem gram : type_of% (Fact.out : TwoB.Facts).2.1 := (Fact.out : TwoB.Facts).2.1
theorem lok : type_of% (Fact.out : TwoB.Facts).2.2.1 := (Fact.out : TwoB.Facts).2.2.1
theorem baz : type_of% (Fact.out : TwoB.Facts).2.2.2.1 := (Fact.out : TwoB.Facts).2.2.2.1
theorem dps0 : type_of% (Fact.out : TwoB.Facts).2.2.2.2.1 := (Fact.out : TwoB.Facts).2.2.2.2.1
lemma eri_n : Beri=eri := rfl
lemma ndot (n) (f g : ℕ → ℕ) : (((∑ k ∈ range n, f k*g k)+n*(BBB*BBB):ℕ):ℝ)-(BBB*((∑ k ∈ range n, f k)+∑ k ∈ range n, g k):ℕ)=∑ k ∈ range n, ((f k:ℝ)-BBB)*((g k:ℝ)-BBB) := by
  induction n with
  --> ⊢ ↑(∑ k ∈ range 0, f k * g k + 0 * (BBB * BBB)) - ↑(BBB * (∑ k ∈ range 0, f k + ∑ k ∈ range 0, g k)) = ∑ k ∈ range 0, (↑(f k) - ↑BBB) * (↑(g k) - ↑BBB)
  | zero => simp
  --> ih : ↑(∑ k ∈ range n, f k * g k + n * (BBB * BBB)) - ↑(BBB * (∑ k ∈ range n, f k + ∑ k ∈ range n, g k)) = ∑ k ∈ range n, (↑(f k) - ↑BBB) * (↑(g k) - ↑BBB)
  --> ⊢ ↑(∑ k ∈ range (n + 1), f k * g k + (n + 1) * (BBB * BBB)) - ↑(BBB * (∑ k ∈ range (n + 1), f k + ∑ k ∈ range (n + 1), g k)) = ∑ k ∈ range (n + 1), (↑(f k) - ↑BBB) * (↑(g k) - ↑BBB)
  | succ n ih => simp only [sum_range_succ, ← ih]; push_cast; /-> ⊢ ∑ x ∈ range n, ↑(f x) * ↑(g x) + ↑(f n) * ↑(g n) + (↑n + 1) * (↑BBB * ↑BBB) - ↑BBB * (∑ x ∈ range n, ↑(f x) + ↑(f n) + (∑ x ∈ range n, ↑(g x) + ↑(g n))) = ∑ x ∈ range n, ↑(f x) * ↑(g x) + ↑n * (↑BBB * ↑BBB) - ↑BBB * (∑ x ∈ range n, ↑(f x) + ∑ x ∈ range n, ↑(g x)) + (↑(f n) - ↑BBB) * (↑(g n) - ↑BBB) -/ ring
lemma Yd (y p q r s) : BY y p q r s=if Bcx p q=Bcx r s then Bfw y p q*Bfw y r s*∑ k ∈ range (Brk y (Bcx p q)), ((BfN y (p*Bno+q) k:ℝ)-BBB)*((BfN y (r*Bno+s) k:ℝ)-BBB) else 0 := by
  by_cases z : Bfw y p q=0 ∨ Bfw y r s=0
  --> z : Bfw y p q = 0 ∨ Bfw y r s = 0
  · simp only [BY, if_pos z, mul_eq_zero.2 z, zero_mul, ite_self]
  --> z : ¬(Bfw y p q = 0 ∨ Bfw y r s = 0)
  by_cases h : Bcx p q=Bcx r s <;> simp only [BY, if_neg z, BfS, h, if_true, if_false, ndot]
lemma Ys (y p q r s) : BY y p q r s=BY y r s p q := by
  by_cases h : Bcx p q=Bcx r s
  --> h : Bcx p q = Bcx r s
  · simp only [Yd, h, if_true, mul_comm]
  --> h : ¬Bcx p q = Bcx r s
  · simp only [Yd, if_neg h, if_neg (Ne.symm h)]
lemma Xss (p q r s) : BXs r s p q=BXs p q r s := by
  have m (y p q) : Bym y p q=Bym y q p := by simp only [Bym, min_comm p, max_comm p, eq_comm (a:=Boc p)]
  simp only [BXs, BX]
  rw [Ys 2 r, Ys 2 s, Ys 0 r, Ys 0 s, Ys 1 r p, Ys 1 r q, Ys 1 s q, Ys 1 s p, m 1 r, m 0 r, m 1 s, m 0 s]
  simp only [eq_comm (a:=s) (b:=q), eq_comm (a:=r) (b:=p)]; ring
lemma XXe (p q r s g) : BXX p q r s g=BXs p q r s+g*BXs p q s r := rfl
lemma dps (e) (he : e<2) (c) (hc : c<4) : psd (Bn3 c) fun a b => BDD e c a b := by
  have s (a b) : BDD e c a b=BDD e c b a := by
    by_cases h : a=b; rw [h]
    --> h : ¬a = b
    have l : BLL e c a b=BLL e c b a := by simp only [BLL, BLS, ndot]; /-> ⊢ Bfw (3 + e) (Ba3 c a) (Bb3 c a) * Bfw (3 + e) (Ba3 c b) (Bb3 c b) * ∑ k ∈ range (Brk (3 + e) c), (↑(BLy e c a k) - ↑BBB) * (↑(BLy e c b k) - ↑BBB) = Bfw (3 + e) (Ba3 c b) (Bb3 c b) * Bfw (3 + e) (Ba3 c a) (Bb3 c a) * ∑ k ∈ range (Brk (3 + e) c), (↑(BLy e c b k) - ↑BBB) * (↑(BLy e c a k) - ↑BBB) -/ simp only [mul_comm]
    have w (p q r s) : BXs p q r s=BXs q p s r := add_comm _ _
    simp only [BDD, h, Ne.symm h, false_and, if_false, XXe, l]
    --> ⊢ BLL e c b a + 0 - Bwd c a * Bwd c b / 2 * (BXs (Ba3 c a) (Bb3 c a) (Ba3 c b) (Bb3 c b) + sg e * BXs (Ba3 c a) (Bb3 c a) (Bb3 c b) (Ba3 c b)) = BLL e c b a + 0 - Bwd c b * Bwd c a / 2 * (BXs (Ba3 c b) (Bb3 c b) (Ba3 c a) (Bb3 c a) + sg e * BXs (Ba3 c b) (Bb3 c b) (Bb3 c a) (Ba3 c a))
    rw [Xss (Ba3 c b), Xss (Bb3 c b), w (Bb3 c b)]; /-> ⊢ BLL e c b a + 0 - Bwd c a * Bwd c b / 2 * … = BLL e c b a + 0 - Bwd c b * Bwd c a / 2 * (BXs (Ba3 c b) (Bb3 c b) (Ba3 c a) (Bb3 c a) + sg e * BXs (Ba3 c b) (Bb3 c b) (Bb3 c a) (Ba3 c a)) -/ ring
  refine psd_congr (psd_mul (t:=1/2) (by norm_num) (psd_add (dps0 e he c hc) (psd_transpose (dps0 e he c hc)))) fun a _ b _ => ?_
  --> a : ℕ;  x✝¹ : a < Bn3 c;  b : ℕ;  x✝ : b < Bn3 c
  --> ⊢ 1 / 2 * ((if a < b then 0 else if a = b then BDD e c a b else 2 * BDD e c a b) + if b < a then 0 else if b = a then BDD e c b a else 2 * BDD e c b a) = BDD e c a b
  simp only [s b a]; /-> ⊢ 1 / 2 * (… + if b < a then 0 else if b = a then BDD e c a b else 2 * BDD e c a b) = BDD e c a b -/ split_ifs <;> first | ring1 | (exfalso; omega)
lemma Ydual (y) : Dual Bno (BY y) := fun K hK => by
  --> ⊢ 0 ≤ S4 Bno fun p q r s => BY y p q r s * K p q r s
  refine (sum_nonneg fun c (_ : c ∈ range 4) => sum_nonneg fun k (_ : k ∈ range (Brk y c)) => hK fun p q => if Bcx p q=c then Bfw y p q*((BfN y (p*Bno+q) k:ℝ)-BBB) else 0).trans_eq ?_
  --> ⊢ (∑ i ∈ range 4, ∑ i_1 ∈ range (Brk y i), S4 Bno fun p q r s => ((if Bcx p q = i then Bfw y p q * (↑(BfN y (p * Bno + q) i_1) - ↑BBB) else 0) * if Bcx r s = i then Bfw y r s * (↑(BfN y (r * Bno + s) i_1) - ↑BBB) else 0) * K p q r s) = …
  simp only [S4sum]; refine S4e fun p q r s => ?_
  --> p q r s : ℕ  ⊢ ∑ i ∈ range 4, ∑ i_1 ∈ range (Brk y i), … = BY y p q r s * K p q r s
  rw [sum_eq_single_of_mem (Bcx p q) (mem_range.2 (cc4 _ _)) (fun c _ h => by simp [h.symm])]
  --> ⊢ ∑ i ∈ range (Brk y (Bcx p q)), ((if Bcx p q = Bcx p q then Bfw y p q * (↑(BfN y (p * Bno + q) i) - ↑BBB) else 0) * if Bcx r s = Bcx p q then Bfw y r s * (↑(BfN y (r * Bno + s) i) - ↑BBB) else 0) * K p q r s = BY y p q r s * K p q r s
  by_cases h : Bcx p q=Bcx r s
  --> h : Bcx p q = Bcx r s
  · simp only [Yd, h, if_true, mul_sum, sum_mul]; cs; /-> x✝ : x✝¹ ∈ range (Brk y (Bcx r s))  ⊢ Bfw y p q * (↑(BfN y (p * Bno + q) x✝¹) - ↑BBB) * (Bfw y r s * (↑(BfN y (r * Bno + s) x✝¹) - ↑BBB)) * K p q r s = Bfw y p q * Bfw y r s * ((↑(BfN y (p * Bno + q) x✝¹) - ↑BBB) * (↑(BfN y (r * Bno + s) x✝¹) - ↑BBB)) * K p q r s -/ ring
  --> h : ¬Bcx p q = Bcx r s
  · simp [Yd, h, Ne.symm h]
lemma X0 {p q r s} (h : Bcx p q≠Bcx r s) : BX p q r s=0 := by
  have a : Bcx p r≠Bcx s q := fun e => h (xr_s (e.trans (xr_c _ _)))
  have b : Bcx p s≠Bcx r q := fun e => h ((xr_s (e.trans (xr_c _ _))).trans (xr_c _ _))
  simp only [BX, Yd, if_neg h, if_neg a, if_neg b, Bym]
  --> ⊢ (0 + 0 - 0 - 2 * 0 + if q = s then (if Boc p = Boc r then Bym0 1 (min p r) (max p r) else 0) - if Boc p = Boc r then Bym0 0 (min p r) (max p r) else 0 else 0) = 0
  split_ifs with x y <;> try ring
  --> x : q = s;  y : Boc p = Boc r  ⊢ Bym0 1 (min p r) (max p r) - Bym0 0 (min p r) (max p r) = 0
  exact (h (by simp [Bcx, x, y])).elim
lemma ccs (p q) : Bcx p q=Bcx q p := xr_c _ _
def UU (f : ℕ → ℕ → ℝ) (e c a) := f (Ba3 c a) (Bb3 c a)+sg e*f (Bb3 c a) (Ba3 c a)
def SB (f : ℕ → ℕ → ℕ → ℝ) := ∑ e ∈ range 2, ∑ c ∈ range 4, ∑ a ∈ range (Bn3 c), f e c a
def Rep (u : ℕ → ℕ → ℝ) (y : ℕ → ℕ → ℕ → ℝ) := ∀ f : ℕ → ℕ → ℝ, S2 Bno (fun p q => u p q*f p q)=SB fun e c a => y e c a*UU f e c a
lemma rep_ex (y) : Rep (fun p q => SB fun e c a => y e c a*UU (fun r s => dl r p*dl s q) e c a) y := …  -- left out, as it's much like another proof
lemma rep_u (u) : Rep u fun e c a => Bwd c a/2*UU u e c a := fun f => by
  --> ⊢ (S2 Bno fun p q => u p q * f p q) = SB fun e c a => (fun e c a => Bwd c a / 2 * UU u e c a) e c a * UU f e c a
  rw [← rep_ex _ f] ; refine S2c fun p hp q hq => ?_; congr 1
  --> p : ℕ;  hp : p < Bno;  q : ℕ;  hq : q < Bno
  --> ⊢ u p q = (fun p q => SB fun e c a => Bwd c a / 2 * UU u e c a * UU (fun r s => dl r p * dl s q) e c a) p q
  obtain ⟨x,y,z⟩ := k5 p hp q hq
  --> x : Bix3 p q < Bn3 (Bcx p q);  y : Bix3 p q = Bix3 q p
  --> z : Ba3 (Bcx p q) (Bix3 p q) = p ∧ Bb3 (Bcx p q) (Bix3 p q) = q ∨ Ba3 (Bcx p q) (Bix3 p q) = q ∧ Bb3 (Bcx p q) (Bix3 p q) = p
  have o (e c a) (hc : c<4) (ha : a<Bn3 c) (h : ¬(c=Bcx p q ∧ a=Bix3 p q)) : UU (fun r s => dl r p*dl s q) e c a=0 := by
    obtain ⟨-,-,i,j⟩ := k4 c hc a ha
    --> i : Bcx (Ba3 c a) (Bb3 c a) = c;  j : Bix3 (Ba3 c a) (Bb3 c a) = a
    have := ccs p q
    --> this : Bcx p q = Bcx q p
    have A : ¬(Ba3 c a=p ∧ Bb3 c a=q) := by rintro ⟨rfl,rfl⟩; omega
    have B : ¬(Bb3 c a=p ∧ Ba3 c a=q) := by rintro ⟨rfl,rfl⟩; omega
    simp only [UU, dl, ite_zero_mul_ite_zero, if_neg A, if_neg B]; ring
  simp only [SB]; rw [sum_congr (s₁:=range 2) rfl fun e _ => (sum_eq_single_of_mem (f:=fun c => ∑ a ∈ range (Bn3 c), Bwd c a/2*UU u e c a*UU (fun r s => dl r p*dl s q) e c a) (Bcx p q) (mem_range.2 (cc4 _ _)) fun c hc h => sum_eq_zero fun a ha => by rw [o e c a (mem_range.1 hc) (mem_range.1 ha) (by tauto), mul_zero]).trans (sum_eq_single_of_mem _ (mem_range.2 x) fun a ha h => by rw [o e _ a (cc4 _ _) (mem_range.1 ha) (by tauto), mul_zero]), s2r]
  --> ⊢ u p q = Bwd (Bcx p q) (Bix3 p q) / 2 * UU u 0 (Bcx p q) (Bix3 p q) * UU (fun r s => dl r p * dl s q) 0 (Bcx p q) (Bix3 p q) + Bwd (Bcx p q) (Bix3 p q) / 2 * UU u 1 (Bcx p q) (Bix3 p q) * UU (fun r s => dl r p * dl s q) 1 (Bcx p q) (Bix3 p q)
  rcases z with ⟨a,b⟩|⟨a,b⟩ <;> simp only [UU, Bwd, a, b] <;> by_cases h : p=q <;> simp [sg, dl, h, eq_comm (a:=q)] <;> ring
lemma Rep.qd {u y} (h : Rep u y) (Z : K4) (s : ∀ p<Bno, ∀ q<Bno, ∀ r<Bno, ∀ s<Bno, Z q p s r=Z p q r s) (z : ∀ p q r s, Bcx p q≠Bcx r s → Z p q r s=0) :
    S4 Bno (fun p q r s => Z p q r s*(u p q*u r s))=∑ e ∈ range 2, ∑ c ∈ range 4, 2*quad (Bn3 c) (fun a b => UU (Z (Ba3 c a) (Bb3 c a)) e c b) (y e c) := by
  trans S2 Bno fun p q => u p q*S2 Bno fun r s => u r s*Z p q r s
  --> ⊢ … = S2 Bno fun p q => u p q * S2 Bno fun r s => u r s * Z p q r s
  · simp only [S2m]; /-> ⊢ … = S2 Bno fun p q => S2 Bno fun p_1 q_1 => u p q * (u p_1 q_1 * Z p q p_1 q_1) -/ exact S4e fun _ _ _ _ => by ring
  --> ⊢ (S2 Bno fun p q => u p q * S2 Bno fun r s => u r s * Z p q r s) = …
  simp only [h _]; rw [SB]; csum e he; csum c hc; rw [quad, mul_sum]; csum a ha
  --> e : ℕ;  he : e < 2;  c : ℕ;  hc : c < 4;  a : ℕ;  ha : a < Bn3 c
  --> ⊢ y e c a * UU (fun p q => SB fun e c a => y e c a * UU (Z p q) e c a) e c a = 2 * ∑ j ∈ range (Bn3 c), y e c a * UU (Z (Ba3 c a) (Bb3 c a)) e c j * y e c j
  obtain ⟨p,q,k,-⟩ := k4 c hc a ha
  --> p : Ba3 c a < Bno;  q : Bb3 c a < Bno;  k : Bcx (Ba3 c a) (Bb3 c a) = c
  rw [UU]; simp only [SB, s2r, mul_sum, ← sum_add_distrib]
  --> ⊢ ∑ x ∈ range 4, ∑ i ∈ range (Bn3 x), y e c a * (y 0 x i * UU (Z (Ba3 c a) (Bb3 c a)) 0 x i + y 1 x i * UU (Z (Ba3 c a) (Bb3 c a)) 1 x i + sg e * (y 0 x i * UU (Z (Bb3 c a) (Ba3 c a)) 0 x i + y 1 x i * UU (Z (Bb3 c a) (Ba3 c a)) 1 x i)) = ∑ i ∈ range (Bn3 c), 2 * (y e c a * UU (Z (Ba3 c a) (Bb3 c a)) e c i * y e c i)
  rw [sum_eq_single_of_mem c (mem_range.2 hc)]
  --> ⊢ ∑ i ∈ range (Bn3 c), y e c a * (y 0 c i * UU (Z (Ba3 c a) (Bb3 c a)) 0 c i + y 1 c i * UU (Z (Ba3 c a) (Bb3 c a)) 1 c i + sg e * (y 0 c i * UU (Z (Bb3 c a) (Ba3 c a)) 0 c i + y 1 c i * UU (Z (Bb3 c a) (Ba3 c a)) 1 c i)) = …
  · csum b hb; obtain ⟨r,t,-⟩ := k4 c hc b hb
    --> b : ℕ;  hb : b < Bn3 c;  r : Ba3 c b < Bno;  t : Bb3 c b < Bno
    --> ⊢ y e c a * (y 0 c b * UU (Z (Ba3 c a) (Bb3 c a)) 0 c b + y 1 c b * UU (Z (Ba3 c a) (Bb3 c a)) 1 c b + sg e * (y 0 c b * UU (Z (Bb3 c a) (Ba3 c a)) 0 c b + y 1 c b * UU (Z (Bb3 c a) (Ba3 c a)) 1 c b)) = 2 * (y e c a * UU (Z (Ba3 c a) (Bb3 c a)) e c b * y e c b)
    simp only [UU, s _ p _ q _ r _ t, s _ p _ q _ t _ r]; interval_cases e <;> simp [sg] <;> ring
  --> ⊢ ∀ b ∈ range 4, b ≠ c → ∑ i ∈ range (Bn3 b), y e c a * (y 0 b i * UU (Z (Ba3 c a) (Bb3 c a)) 0 b i + y 1 b i * UU (Z (Ba3 c a) (Bb3 c a)) 1 b i + sg e * (y 0 b i * UU (Z (Bb3 c a) (Ba3 c a)) 0 b i + y 1 b i * UU (Z (Bb3 c a) (Ba3 c a)) 1 b i)) = 0
  intro d hd n; refine sum_eq_zero fun b hb => ?_
  --> d : ℕ;  hd : d ∈ range 4;  n : d ≠ c;  b : ℕ;  hb : b ∈ range (Bn3 d)
  --> ⊢ y e c a * (y 0 d b * UU (Z (Ba3 c a) (Bb3 c a)) 0 d b + y 1 d b * UU (Z (Ba3 c a) (Bb3 c a)) 1 d b + sg e * (y 0 d b * UU (Z (Bb3 c a) (Ba3 c a)) 0 d b + y 1 d b * UU (Z (Bb3 c a) (Ba3 c a)) 1 d b)) = 0
  obtain ⟨-,-,l,-⟩ := k4 d (mem_range.1 hd) b (mem_range.1 hb)
  --> l : Bcx (Ba3 d b) (Bb3 d b) = d
  have k' := (ccs _ _).trans k
  --> k' : Bcx (Bb3 c a) (Ba3 c a) = c
  have l' := (ccs _ _).trans l
  --> l' : Bcx (Bb3 d b) (Ba3 d b) = d
  simp (disch := omega) [UU, z]
def WW (y : Config 2) := 1/‖y 0-y 1‖-ker 1 ‖y 0-y 1‖+epsW
@[fun_prop] lemma kks {N} (i j : Fin N) : Slow fun y : Config N => ker 1 ‖y i-y j‖ := ker_slow (by omega) (by fun_prop)
@[fun_prop] lemma KKs : Slow fun y : Config 2 => KK (y 0-y 1) := ker_slow (by omega) (by fun_prop)
@[fun_prop] lemma WWw : Weight WW := by unfold WW; fun_prop
def o2 (p q) (y : Config 2) := orb p (y 0)*orb q (y 1)
@[fun_prop] lemma o2r (p q) : Rapid (o2 p q) := by unfold o2; fun_prop
lemma o2e {p q r s} (hp : p<Bno) (hq : q<Bno) (hr : r<Bno) (hs : s<Bno) : ∫ y, KK (y 0-y 1)*(o2 p q y*o2 r s y)=eri q s p r := …  -- left out, as it's much like another proof
lemma eris {p q r s} (hp : p<Bno) (hq : q<Bno) (hr : r<Bno) (hs : s<Bno) : eri p r q s=eri q s p r := by
  rw [← o2e hq hp hs hr, ← o2e hp hq hr hs, ← integral_relabel (Equiv.swap (0:Fin 2) 1)]
  --> ⊢ ∫ (x : Config 2), KK ((x ∘ ⇑(Equiv.swap 0 1)) 0 - (x ∘ ⇑(Equiv.swap 0 1)) 1) * (o2 q p (x ∘ ⇑(Equiv.swap 0 1)) * o2 s r (x ∘ ⇑(Equiv.swap 0 1))) = ∫ (y : Config 2), KK (y 0 - y 1) * (o2 p q y * o2 r s y)
  congr 1; ext y; simp [o2, KK, norm_sub_rev (y 1), mul_comm]
lemma bazl {u} (hu : Test u) (c : ℕ → ℕ → ℝ) : 2*S2 Bno (fun p q => c p q*∫ y, o2 p q y*u y)-S4 Bno (fun p q r s => eri p r q s*(c p q*c r s)) ≤ ∫ y, WW y*u y^2 := …  -- left out, as it's much like another proof
lemma pair {u} (hu : Test u) : S4 Bno (fun p q r s => BXs p q r s*((∫ y, o2 p q y*u y)*∫ y, o2 r s y*u y)) ≤ ∫ y, WW y*u y^2 := by
  obtain ⟨v,hv⟩ : ∃ v : ℕ → ℕ → ℝ, ∀ p q, ∫ y, o2 p q y*u y=v p q := ⟨_,fun _ _ => rfl⟩
  let z (e c k) := ∑ a ∈ range (Bn3 c), BL0 e c k a*UU v e c a
  obtain ⟨w,R⟩ : ∃ w, Rep w fun e c a => ∑ k ∈ range (Brk (3+e) c), z e c k*BL0 e c k a := ⟨_,rep_ex _⟩
  refine le_trans ?_ (bazl hu w); simp only [hv]
  --> ⊢ (S4 Bno fun p q r s => BXs p q r s * (v p q * v r s)) ≤ (2 * S2 Bno fun p q => w p q * v p q) - S4 Bno fun p q r s => eri p r q s * (w p q * w r s)
  rw [R v, R.qd (fun p q r s => eri p r q s) (fun p hp q hq r hr s hs => (eris hp hq hr hs).symm) (fun p q r s h => if_neg fun e => h (xr_s e)), (rep_u v).qd BXs (by intros; exact add_comm _ _) (fun p q r s h => by rw [BXs, X0 h, X0 (by rwa [ccs q, ccs s]), add_zero])]
  --> ⊢ (∑ e ∈ range 2, ∑ c ∈ range 4, 2 * quad (Bn3 c) (fun a b => UU (BXs (Ba3 c a) (Bb3 c a)) e c b) fun a => Bwd c a / 2 * UU v e c a) ≤ (2 * SB fun e c a => (fun e c a => ∑ k ∈ range (Brk (3 + e) c), z e c k * BL0 e c k a) e c a * UU v e c a) - ∑ e ∈ range 2, ∑ c ∈ range 4, 2 * quad (Bn3 c) (fun a b => UU (fun r s => eri (Ba3 c a) r (Bb3 c a) s) e c b) fun a => ∑ k ∈ range (Brk (3 + e) c), z e c k * BL0 e c k a
  rw [SB, mul_sum, ← sum_sub_distrib]; refine sum_le_sum fun e he => ?_
  --> e : ℕ;  he : e ∈ range 2  ⊢ (∑ c ∈ range 4, …) ≤ 2 * ∑ c ∈ range 4, ∑ a ∈ range (Bn3 c), … - …
  rw [mul_sum, ← sum_sub_distrib]; refine sum_le_sum fun c hc => ?_
  --> c : ℕ;  hc : c ∈ range 4  ⊢ (2 * …) ≤ 2 * … - …
  rw [mem_range] at he hc
  --> he : e < 2;  hc : c < 4
  have A := quad_le (baz e he c hc) (z e c)
  --> A : quad (Brk (3 + e) c) (fun i j => 2 * ∑ j_1 ∈ range (Blc (Bft (3 + e) c i)), BL1 e c i j_1 * BOL e c (Bli (Bft (3 + e) c i) j_1) j) (z e c) ≤ quad (Brk (3 + e) c) dl (z e c)
  have B := dps e he c hc
  --> B : psd (Bn3 c) fun a b => BDD e c a b
  simp only [BDD, XXe] at B
  --> B : psd (Bn3 c) fun a b => (BLL e c a b + if a = b ∧ e = 1 ∧ Ba3 c a = Bb3 c a then 1 else 0) - Bwd c a * Bwd c b / 2 * (BXs (Ba3 c a) (Bb3 c a) (Ba3 c b) (Bb3 c b) + sg e * BXs (Ba3 c a) (Bb3 c a) (Bb3 c b) (Ba3 c b))
  have B := quad_le B (UU v e c)
  --> B : quad (Bn3 c) (fun i j => Bwd c i * Bwd c j / 2 * (BXs (Ba3 c i) (Bb3 c i) (Ba3 c j) (Bb3 c j) + sg e * BXs (Ba3 c i) (Bb3 c i) (Bb3 c j) (Ba3 c j))) (UU v e c) ≤ quad (Bn3 c) (fun i j => BLL e c i j + if i = j ∧ e = 1 ∧ Ba3 c i = Bb3 c i then 1 else 0) (UU v e c)
  have lz (k a x) : (if BLz e c k a=BBB then 0 else BL0 e c k a*x)=BL0 e c k a*x := by split_ifs with h <;> simp [BL0, h]
  have e1 : ∑ a ∈ range (Bn3 c), (∑ k ∈ range (Brk (3+e) c), z e c k*BL0 e c k a)*UU v e c a=∑ k ∈ range (Brk (3+e) c), z e c k^2 := by
    simp only [sum_mul]; rw [sum_comm]; /-> ⊢ ∑ y ∈ range (Brk (3 + e) c), ∑ x ∈ range (Bn3 c), z e c y * BL0 e c y x * UU v e c x = … -/ simp only [mul_assoc, ← mul_sum, sq, z]
  have A : 2*quad (Bn3 c) (fun a b => Bom e c a b) (fun a => ∑ k ∈ range (Brk (3+e) c), z e c k*BL0 e c k a) ≤ ∑ k ∈ range (Brk (3+e) c), z e c k^2 := by
    refine le_trans (le_of_eq ?_) (A.trans_eq ?_)
    --> ⊢ … = quad (Brk (3 + e) c) (fun i j => 2 * ∑ j_1 ∈ range (Blc (Bft (3 + e) c i)), BL1 e c i j_1 * BOL e c (Bli (Bft (3 + e) c i) j_1) j) (z e c)
    · rw [quad_mul, quad_conj, quad]; congr 1; csum k hk; csum l hl; congr 2
      --> k : ℕ;  hk : k < Brk (3 + e) c;  l : ℕ;  hl : l < Brk (3 + e) c
      --> ⊢ ∑ i ∈ range (Bn3 c), ∑ j ∈ range (Bn3 c), BL0 e c k i * Bom e c i j * BL0 e c l j = ∑ j ∈ range (Blc (Bft (3 + e) c k)), BL1 e c k j * BOL e c (Bli (Bft (3 + e) c k) j) l
      have S (k hk) := sparse (c:=BL0 e c k) (lok e he c hc k hk).1 (lok e he c hc k hk).2
      --> S : ∀ k < Brk (3 + e) c, ∀ (f : ℕ → ℝ), ∑ i ∈ range (Bn3 c), BL0 e c k i * f i = ∑ j ∈ range (Blc (Bft (3 + e) c k)), BL0 e c k (Bli (Bft (3 + e) c k) j) * f (Bli (Bft (3 + e) c k) j)
      refine Eq.trans ?_ (S k hk fun a => BOL e c a l); csum a ha
      --> a : ℕ;  ha : a < Bn3 c
      --> ⊢ ∑ j ∈ range (Bn3 c), BL0 e c k a * Bom e c a j * BL0 e c l j = BL0 e c k a * BOL e c a l
      simp only [BOL, ha, hl, and_self, if_true, BL1]
      --> ⊢ … = BL0 e c k a * if c = 0 then ∑ j ∈ range (Blc (Bft (3 + e) c l)), BL0 e c l (Bli (Bft (3 + e) c l) j) * Bom0 e a (Bli (Bft (3 + e) c l) j) else ∑ j ∈ range (Blc (Bft (3 + e) c l)), BL0 e c l (Bli (Bft (3 + e) c l) j) * Bom1 e (c - 1) a (Bli (Bft (3 + e) c l) j)
      rw [← S l hl (Bom0 e a), ← S l hl (Bom1 e (c-1) a)]; split_ifs with h <;> rw [mul_sum] <;> csum b hb
      --> h : c = 0;  b : ℕ;  hb : b < Bn3 c
      --> ⊢ BL0 e c k a * Bom e c a b * BL0 e c l b = BL0 e c k a * (BL0 e c l b * Bom0 e a b)
      · rw [Bom0, h]; /-> ⊢ BL0 e 0 k a * Bom e 0 a b * BL0 e 0 l b = BL0 e 0 k a * (BL0 e 0 l b * Bom e 0 a b) -/ ring
      --> h : ¬c = 0;  b : ℕ;  hb : b < Bn3 c
      --> ⊢ BL0 e c k a * Bom e c a b * BL0 e c l b = BL0 e c k a * (BL0 e c l b * Bom1 e (c - 1) a b)
      · rw [Bom1, Nat.sub_add_cancel (by omega), if_pos ⟨ha,hb⟩]; /-> ⊢ BL0 e c k a * Bom e c a b * BL0 e c l b = BL0 e c k a * (BL0 e c l b * Bom e c a b) -/ ring
    --> ⊢ quad (Brk (3 + e) c) dl (z e c) = ∑ k ∈ range (Brk (3 + e) c), z e c k ^ 2
    · rw [quad]; csum k hk; /-> k : ℕ;  hk : k < Brk (3 + e) c  ⊢ ∑ j ∈ range (Brk (3 + e) c), z e c k * dl k j * z e c j = z e c k ^ 2 -/ simp [dl, hk, sq]
  have B : 2*quad (Bn3 c) (fun a b => UU (BXs (Ba3 c a) (Bb3 c a)) e c b) (fun a => Bwd c a/2*UU v e c a) ≤ ∑ k ∈ range (Brk (3+e) c), z e c k^2 := by
    refine le_trans (le_of_eq ?_) (B.trans_eq ?_)
    --> ⊢ … = quad (Bn3 c) (fun i j => Bwd c i * Bwd c j / 2 * (BXs (Ba3 c i) (Bb3 c i) (Ba3 c j) (Bb3 c j) + sg e * BXs (Ba3 c i) (Bb3 c i) (Bb3 c j) (Ba3 c j))) (UU v e c)
    · simp only [quad, mul_sum]; cs; cs; simp only [UU]; /-> x✝² : x✝³ ∈ range (Bn3 c);  x✝ : x✝¹ ∈ range (Bn3 c)  ⊢ (long) -/ ring
    --> ⊢ quad (Bn3 c) (fun i j => BLL e c i j + if i = j ∧ e = 1 ∧ Ba3 c i = Bb3 c i then 1 else 0) (UU v e c) = …
    simp only [z, sq, sum_mul_sum, quad]; symm; rw [sum_comm]; csum a ha; rw [sum_comm]; cs
    --> a : ℕ;  ha : a < Bn3 c;  x✝ : x✝¹ ∈ range (Bn3 c)
    --> ⊢ ∑ x ∈ range (Brk (3 + e) c), BL0 e c x a * UU v e c a * (BL0 e c x x✝¹ * UU v e c x✝¹) = UU v e c a * (BLL e c a x✝¹ + if a = x✝¹ ∧ e = 1 ∧ Ba3 c a = Bb3 c a then 1 else 0) * UU v e c x✝¹
    split_ifs with h
    --> h : a = x✝¹ ∧ e = 1 ∧ Ba3 c a = Bb3 c a  ⊢ … = UU v e c a * (BLL e c a x✝¹ + 1) * UU v e c x✝¹
    · have : UU v e c a=0 := by simp [UU, sg, h.2]
      simp [this]
    --> h : ¬(a = x✝¹ ∧ e = 1 ∧ Ba3 c a = Bb3 c a)  ⊢ … = UU v e c a * (BLL e c a x✝¹ + 0) * UU v e c x✝¹
    simp only [BLL, BLS, ndot, add_zero, mul_sum, sum_mul]; cs; simp only [BL0, BLy]; ring
  simp only [Bom, eri_n] at A
  --> A : (2 * quad (Bn3 c) (fun a b => eri (Ba3 c a) (Ba3 c b) (Bb3 c a) (Bb3 c b) + sg e * eri (Ba3 c a) (Bb3 c b) (Bb3 c a) (Ba3 c b)) …) ≤ …
  rw [e1]; simp only [UU] at A B ⊢; linarith
lemma oo_eq (p q) : ∫ x, orb p x*orb q x=Boo p q := by
  unfold orb; rw [integral_sum_mul_sum _ _ _ _ (by intros; fun_prop)]; /-> ⊢ ∑ i ∈ range Bnp, ∑ j ∈ range Bnp, (Bco p i * ∫ (x : Space), pr i x * pr j x) * Bco q j = Boo p q -/ simp only [ov_eq, Boo, Bso, Bco, mul_sum, mul_assoc]
lemma two_body {ψ : Config 13 → ℝ} (hψ : Test ψ) (hP : Pauli 7 ψ) (n : ∫ x, ψ x^2=1) :
    0≤(∑ i, ∑ j ∈ Iio i, ∫ x, WW ![x i,x j]*ψ x^2)+(∑ s ∈ range 2, S2 Bno fun p q => Bx1 p q*spinRdm₁ 7 ψ s (orb p) (orb q))+Bx0 := …  -- left out, as it's much like another proof

end WB
end
end

-- Module LowB
def LowB.Facts : Prop :=
  (∀ «k» : ℕ, «k» < (3 : ℕ) → ((∀ «j» : ℕ, «j» < (Numerics.«Bwn» «k») → ((0 : ℝ) ≤ (Numerics.«Bwt» «k» «j»))) ∧ ((∀ «i» : ℕ, «i» < Numerics.«BNS2» → ((Numerics.«Bwerr» «k» (Numerics.«grid» Numerics.«BNS» «i») (Numerics.«grid» Numerics.«BNS» («i» + (1 : ℕ)))) ≤ … (the rest restates the numerics in Lean)
section
noncomputable section
open QM Finset Numerics Real

namespace WB
open W
variable [Fact Ker.Facts]
variable [Fact EriB.Facts]
variable [Fact PotB.Facts]
variable [Fact OneB.Facts]
variable [Fact TwoB.Facts]
variable [Fact LowB.Facts]
theorem fitok : type_of% (Fact.out : LowB.Facts).1 := (Fact.out : LowB.Facts).1
theorem fin : type_of% (Fact.out : LowB.Facts).2.1 := (Fact.out : LowB.Facts).2.1
theorem qpos : type_of% (Fact.out : LowB.Facts).2.2.1 := (Fact.out : LowB.Facts).2.2.1
def scr (x : Space) := ∑ k ∈ range 3, ∑ a ∈ range Bnq, Bqq k a*Bkk (Bqw k a) ‖x-ax (zp k)‖
lemma vv_le {k} (hk : k<3) (x) : vv k x ≤ Bka k-Bzn k*ker 0 ‖x-ax (zp k)‖+∑ a ∈ range Bnq, Bqq k a*Bkk (Bqw k a) ‖x-ax (zp k)‖ := by
  have g := gmisc.2.1
  --> g : 0 < gn 0
  obtain ⟨t,b,c⟩ := fitok k hk
  --> t : ∀ j < Bwn k, 0 ≤ Bwt k j
  --> b : ∀ i < BNS2, Bwerr k (grid BNS i) (grid BNS (i + 1)) ≤ Bka k + Bwval k (grid BNS i)
  --> c : Bwtail k (grid BNS BNS2) ≤ Bka k + Bwc k 0
  have hr := norm_nonneg (x-ax (zp k))
  --> hr : 0 ≤ ‖x - ax (zp k)‖
  unfold vv; generalize ‖x-ax (zp k)‖=r at *
  --> r : ℝ;  hr : 0 ≤ r
  --> ⊢ GS (Bvn k) (Bvc k) (Bvt k) r ≤ Bka k - Bzn k * ker 0 r + ∑ a ∈ range Bnq, Bqq k a * Bkk (Bqw k a) r
  have p : 0 ≤ Bka k+GS (Bwn k) (Bwc k) (Bwt k) r := by
    rcases cover BNS BNS2 hr with h|⟨i,hi,h,h'⟩
    --> h : grid BNS BNS2 ≤ r
    · have t : |_| ≤ Bwtail k (grid BNS BNS2) := GS_tail (c:=Bwc k) t (by unfold Bwn; omega) (by simp [Bwt, g, gmisc.2.2.2.1]) (grid0 _ _) h
      --> t : |GS (Bwn k) (Bwc k) (Bwt k) r - Bwc k 0| ≤ Bwtail k (grid BNS BNS2)
      linarith [(abs_le.1 t).1]
    --> i : ℕ;  hi : i < BNS2;  h : grid BNS i ≤ r;  h' : r ≤ grid BNS (i + 1)
    · have t : |GS (Bwn k) (Bwc k) (Bwt k) r-Bwval k (grid BNS i)| ≤ Bwerr k (grid BNS i) (grid BNS (i+1)) := GS_err t (grid0 _ _) h h'
      linarith [(abs_le.1 t).1, b i hi]
  have e : GS (Bwn k) (Bwc k) (Bwt k) r= -Bzn k*ker 0 r-GS (Bvn k) (Bvc k) (Bvt k) r+∑ a ∈ range Bnq, Bqq k a*Bkk (Bqw k a) r := by
    rw [GS, Bwn, sum_range_add]; congr 1
    --> ⊢ ∑ x ∈ range (gn 0), Bwc k x * rexp (-Bwt k x * r ^ 2) = -Bzn k * ker 0 r - GS (Bvn k) (Bvc k) (Bvt k) r
    · simp only [ker, GS, Bvn, if_pos hk, mul_sum, ← sum_sub_distrib]; csum j hj
      --> j : ℕ;  hj : j < gn 0
      --> ⊢ Bwc k j * rexp (-Bwt k j * r ^ 2) = -Bzn k * (gc 0 j * rexp (-gt 0 j * r ^ 2)) - Bvc k j * rexp (-Bvt k j * r ^ 2)
      simp [Bwc, Bwt, Bvc, Bvt, hk, hj, not_le.2 hk]; /-> ⊢ -(Bfit k j * rexp (-(gt 0 j * r ^ 2))) = -(Bzn k * (gc 0 j * rexp (-(gt 0 j * r ^ 2)))) - (Bfit k j - Bzn k * gc 0 j) * rexp (-(gt 0 j * r ^ 2)) -/ ring
    --> ⊢ ∑ x ∈ range (Bnq * gn 1), Bwc k (gn 0 + x) * rexp (-Bwt k (gn 0 + x) * r ^ 2) = …
    · simp only [Bkk, mul_sum]; rw [← sum_range_div_mod]; csum j hj
      --> j : ℕ;  hj : j < Bnq * gn 1
      --> ⊢ Bwc k (gn 0 + j) * rexp (-Bwt k (gn 0 + j) * r ^ 2) = Bqq k (j / gn 1) * (Bkw (j % gn 1) (Bqw k (j / gn 1)) * rexp (-(1 / (1 / gt 1 (j % gn 1) + Bqw k (j / gn 1))) * r ^ 2))
      simp [Bwc, Bwt]; /-> ⊢ Bqq k (j / gn 1) * Bkw (j % gn 1) (Bqw k (j / gn 1)) * rexp (-(((gt 1 (j % gn 1))⁻¹ + Bqw k (j / gn 1))⁻¹ * r ^ 2)) = Bqq k (j / gn 1) * (Bkw (j % gn 1) (Bqw k (j / gn 1)) * rexp (-(((gt 1 (j % gn 1))⁻¹ + Bqw k (j / gn 1))⁻¹ * r ^ 2))) -/ ring
  linarith
lemma kk0 (r) : Bkk 0 r=ker 1 r := by
  unfold Bkk ker GS; csum j hj
  --> j : ℕ;  hj : j < gn 1
  --> ⊢ Bkw j 0 * rexp (-(1 / (1 / gt 1 j + 0)) * r ^ 2) = gc 1 j * rexp (-gt 1 j * r ^ 2)
  have := (gpos.1 j hj).1
  --> this : 0 < gt 1 j
  rw [Bkw, add_zero, mul_div_cancel_right₀ _ (by positivity), one_div_one_div]
lemma ons (x : Config 13) : ∑ i, scr (x i)-13*Bkk 0 0/2-Be0/2 ≤ ∑ i, ∑ j ∈ Iio i, ker 1 ‖x i-x j‖ := by
  have P : PosKernel fun a b : Space × ℝ => Bkk (|a.2|+|b.2|) ‖a.1-b.1‖ := by
    refine PosKernel.sum fun j hj => ?_
    --> j : ℕ;  hj : j ∈ range (gn 1)
    --> ⊢ PosKernel fun a b => Bkw j (|a.2| + |b.2|) * rexp (-(1 / (1 / gt 1 j + (|a.2| + |b.2|))) * ‖a.1 - b.1‖ ^ 2)
    obtain ⟨t,c⟩ := gpos.1 j (mem_range.1 hj)
    --> t : 0 < gt 1 j;  c : 0 ≤ gc 1 j
    convert (posKernel_cloud_overlap (X:=Space × ℝ) Prod.fst (s:=fun a => 1/gt 1 j/2+|a.2|) (fun _ => by positivity)).const_mul (a:=gc 1 j*√(1/gt 1 j)^3) (by positivity) using 3 with a b
    --> a b : Space × ℝ
    --> ⊢ … = gc 1 j * √(1 / gt 1 j) ^ 3 * (rexp (-‖a.1 - b.1‖ ^ 2 / (1 / gt 1 j / 2 + |a.2| + (1 / gt 1 j / 2 + |b.2|))) / √(1 / gt 1 j / 2 + |a.2| + (1 / gt 1 j / 2 + |b.2|)) ^ 3)
    rw [show 1/gt 1 j/2+|a.2|+(1/gt 1 j/2+|b.2|)=1/gt 1 j+(|a.2|+|b.2|) by ring, Bkw]
    --> ⊢ gc 1 j * √(1 / gt 1 j) ^ 3 / √(1 / gt 1 j + (|a.2| + |b.2|)) ^ 3 * … = gc 1 j * √(1 / gt 1 j) ^ 3 * (rexp (-‖a.1 - b.1‖ ^ 2 / (1 / gt 1 j + (|a.2| + |b.2|))) / √(1 / gt 1 j + (|a.2| + |b.2|)) ^ 3)
    generalize 1/gt 1 j+(|a.2|+|b.2|)=w; ring_nf
  have := P.onsager (fun i => (x i,0)) (range 3 ×ˢ range Bnq) (fun a => Bqq a.1 a.2) (fun a => (ax (zp a.1), Bqw a.1 a.2))
  simp only [abs_zero, zero_add, sub_self, norm_zero, sum_product, sum_sub_distrib] at this
  --> this : ∑ x_1, ∑ x_2 ∈ range 3, ∑ x_3 ∈ range Bnq, Bqq x_2 x_3 * Bkk |Bqw x_2 x_3| ‖x x_1 - ax (zp x_2)‖ - ∑ x, Bkk 0 0 / 2 - (∑ x ∈ range 3, ∑ x_1 ∈ range Bnq, ∑ x_2 ∈ range 3, ∑ x_3 ∈ range Bnq, Bqq x x_1 * Bkk (|Bqw x x_1| + |Bqw x_2 x_3|) ‖ax (zp x) - ax (zp x_2)‖ * Bqq x_2 x_3) / 2 ≤ ∑ x_1, ∑ x_2 < x_1, Bkk 0 ‖x x_1 - x x_2‖
  refine le_trans (le_of_eq ?_) (this.trans_eq (by simp only [kk0]))
  --> ⊢ … = ∑ x_1, ∑ x_2 ∈ range 3, ∑ x_3 ∈ range Bnq, Bqq x_2 x_3 * Bkk |Bqw x_2 x_3| ‖x x_1 - ax (zp x_2)‖ - ∑ x, Bkk 0 0 / 2 - (∑ x ∈ range 3, ∑ x_1 ∈ range Bnq, ∑ x_2 ∈ range 3, ∑ x_3 ∈ range Bnq, Bqq x x_1 * Bkk (|Bqw x x_1| + |Bqw x_2 x_3|) ‖ax (zp x) - ax (zp x_2)‖ * Bqq x_2 x_3) / 2
  refine congrArg₂ _ (congrArg₂ _ ?_ (by simp; ring)) (congrArg (·/2) ?_)
  --> ⊢ ∑ i, scr (x i) = …
  · cs; unfold scr; csum k hk; csum a ha; /-> x✝¹ : Fin 13;  x✝ : x✝¹ ∈ univ;  k : ℕ;  hk : k < 3;  a : ℕ;  ha : a < Bnq  ⊢ Bqq k a * Bkk (Bqw k a) ‖x x✝¹ - ax (zp k)‖ = Bqq k a * Bkk |Bqw k a| ‖x x✝¹ - ax (zp k)‖ -/ rw [abs_of_pos (qpos.1 k hk a ha)]
  --> ⊢ Be0 = ∑ x ∈ range 3, …
  · unfold Be0; csum k hk; csum a ha; csum l hl; csum b hb
    --> k : ℕ;  hk : k < 3;  a : ℕ;  ha : a < Bnq;  l : ℕ;  hl : l < 3;  b : ℕ;  hb : b < Bnq
    --> ⊢ Bqq k a * Bkk (Bqw k a + Bqw l b) (zp k - zp l) * Bqq l b = Bqq k a * Bkk (|Bqw k a| + |Bqw l b|) ‖ax (zp k) - ax (zp l)‖ * Bqq l b
    simp only [abs_of_pos (qpos.1 k hk a ha), abs_of_pos (qpos.1 l hl b hb), axd, Bkk, sq_abs]
lemma s3r (f : ℕ → ℝ) : ∑ a ∈ range 3, f a=f 0+f 1+f 2 := by simp [sum_range_succ]
def vh (x : Space) := ∑ k ∈ range 3, (vv k x-Bzn k*epsH*(1/‖x-ax (zp k)‖^2))
@[fun_prop] lemma vhw : Weight vh := by unfold vh; fun_prop
@[fun_prop] lemma vhp (i : Fin 13) : Weight fun x : Config 13 => vh (x i) := by unfold vh; fun_prop
lemma one1 {u} (hu : Test u) : S2 Bno (fun p q => Bx1 p q*(ip (orb p) u*ip (orb q) u)) ≤ form₁ vh u u+Bde*∫ x, u x^2 := by
  refine (one_body fin hu.trial).trans (add_le_add ?_ le_rfl)
  --> ⊢ ∑ k ∈ range 3, QQ k u u ≤ form₁ vh u u
  have q (k) (hk : k ∈ range 3) : QQ k u u=Bth k*((∫ x, gradSq u x)/2)+∫ x, vv k x*u x^2 := by
    have := (v0.2.1 k (mem_range.1 hk)).ne'
    --> this : Bth k ≠ 0
    rw [QQ, form₁_self (by fun_prop) hu.trial]; simp only [div_mul_eq_mul_div, integral_div]; /-> ⊢ Bth k * ((∫ (x : Space), gradSq u x) / 2 + (∫ (a : Space), vv k a * u a ^ 2) / Bth k) = … -/ field_simp
  rw [sum_congr rfl q, form₁_self vhw hu.trial]
  --> ⊢ ∑ x ∈ range 3, (Bth x * ((∫ (x : Space), gradSq u x) / 2) + ∫ (x_1 : Space), vv x x_1 * u x_1 ^ 2) ≤ (∫ (x : Space), gradSq u x) / 2 + ∫ (x : Space), vh x * u x ^ 2
  simp only [vh, sum_mul, sub_mul, mul_assoc]; isplit
  --> ⊢ … ≤ (∫ (x : Space), gradSq u x) / 2 + ∑ x ∈ range 3, ((∫ (a : Space), vv x a * u a ^ 2) - Bzn x * (epsH * ∫ (a : Space), 1 / ‖a - ax (zp x)‖ ^ 2 * u a ^ 2))
  have h (k) := mul_le_mul_of_nonneg_left (hardy hu (ax (zp k))) epsH0
  --> h : ∀ (k : ℕ), epsH * ∫ (x : Space), 1 / ‖x - ax (zp k)‖ ^ 2 * u x ^ 2 ≤ epsH * (4 * ∫ (x : Space), gradSq u x)
  have T : 0≤∫ x, gradSq u x := integral_nonneg fun x => by unfold gradSq; positivity
  simp only [s3r, show Bzn 0=7 from rfl, show Bzn 1=5 from rfl, show Bzn 2=2 from rfl]
  linarith [h 0, h 1, h 2, mul_le_mul_of_nonneg_right qpos.2 T]
lemma nrep : nuclearRepulsion changed=Bzn 0*Bzn 1/2.753+Bzn 0*Bzn 2/3.525+Bzn 1*Bzn 2/6.278 := by
  change nuclearRepulsion [(Bzn 0,ax 0.031),(Bzn 1,ax (-2.722)),(Bzn 2,ax 3.556)]=_
  --> ⊢ nuclearRepulsion [(Bzn 0, ax 31e-3), (Bzn 1, ax (-2.722)), (Bzn 2, ax 3.556)] = …
  simp only [nuclearRepulsion, List.map, List.sum_cons, List.sum_nil, axd]; /-> ⊢ Bzn 0 * Bzn 1 / |31e-3 - -2.722| + (Bzn 0 * Bzn 2 / |31e-3 - 3.556| + 0) + (Bzn 1 * Bzn 2 / |-2.722 - 3.556| + 0 + (0 + 0)) = … -/ norm_num
lemma lower : Blow ≤ (molecule 13 7 changed).groundEnergy := by
  have R := regular_molecule 13 7 changed
  --> R : Regular (molecule 13 7 changed)
  refine R.le_groundEnergy_iff_states.2 fun ψ ⟨a,b,hP,n⟩ => ?_
  --> ψ : (Fin 13 → Space) → ℝ;  x✝ : (molecule 13 7 changed).IsState ψ;  a : ContDiff ℝ (↑⊤) ψ
  --> b : HasCompactSupport ψ;  hP : (molecule 13 7 changed).Allowed ψ
  --> n : ∫ (x : Fin 13 → Space), ψ x ^ 2 = 1  ⊢ Blow ≤ (molecule 13 7 changed).energy ψ
  have hψ : Test ψ := ⟨a,b⟩
  have A := two_body hψ hP n
  --> A : 0 ≤ ((∑ i, ∑ j < i, ∫ (x : Config 13), WW ![x i, x j] * ψ x ^ 2) + ∑ s ∈ range 2, S2 Bno fun p q => Bx1 p q * spinRdm₁ 7 ψ s (orb p) (orb q)) + Bx0
  have B (s) := lift_spin (up:=7) (e:= -Bde) (t:=range Bno) (M:=fun p q => -Bx1 p q) (f:=orb) s (by omega) hψ vhw (fun _ _ => (orb_t _).rapid) fun u hu => by
    --> s : ℕ;  u : Space → ℝ;  hu : Test u
    --> ⊢ -Bde * ∫ (y : Space), u y ^ 2 ≤ form₁ vh u u + ∑ a ∈ range Bno, ∑ b ∈ range Bno, -Bx1 a b * ((∫ (y : Space), orb a y * u y) * ∫ (y : Space), orb b y * u y)
    have := one1 hu
    --> this : (S2 Bno fun p q => Bx1 p q * (ip (orb p) u * ip (orb q) u)) ≤ form₁ vh u u + Bde * ∫ (x : Space), u x ^ 2
    simp only [S2, ip, neg_mul, sum_neg_distrib] at this ⊢; /-> this : ∑ p ∈ range Bno, ∑ q ∈ range Bno, Bx1 p q * ((∫ (x : Space), orb p x * u x) * ∫ (x : Space), orb q x * u x) ≤ …  ⊢ -(Bde * ∫ (y : Space), u y ^ 2) ≤ form₁ vh u u + -∑ x ∈ range Bno, ∑ x_1 ∈ range Bno, Bx1 x x_1 * ((∫ (y : Space), orb x y * u y) * ∫ (y : Space), orb x_1 y * u y) -/ linarith
  --> B : ∀ (s : ℕ), (↑(spinCount 13 7 s) * -Bde * ∫ (x : Config 13), ψ x ^ 2) - ∑ a ∈ range Bno, ∑ b ∈ range Bno, -Bx1 a b * spinRdm₁ 7 ψ s (orb a) (orb b) ≤ ∑ i with spin 7 i = s, ((∫ (x : Config 13), gradSqOf i ψ x) / 2 + ∫ (x : Config 13), vh (x i) * ψ x ^ 2)
  have B := add_spins (B 0) (B 1)
  --> B : (↑(spinCount 13 7 0) * -Bde * ∫ (x : Config 13), ψ x ^ 2) - ∑ a ∈ range Bno, ∑ b ∈ range Bno, -Bx1 a b * spinRdm₁ 7 ψ 0 (orb a) (orb b) + ((↑(spinCount 13 7 1) * -Bde * ∫ (x : Config 13), ψ x ^ 2) - ∑ a ∈ range Bno, ∑ b ∈ range Bno, -Bx1 a b * spinRdm₁ 7 ψ 1 (orb a) (orb b)) ≤ ∑ i, …
  have w (i j : Fin 13) : Weight fun x : Config 13 => WW ![x i,x j] := by simp only [WW, Matrix.cons_val]; fun_prop
  have W := R.weight
  --> W : Weight (molecule 13 7 changed).potential
  have C : ∫ x, (∑ i, vh (x i)+∑ i, ∑ j ∈ Iio i, WW ![x i,x j]+(Blow+Bx0+13*Bde))*ψ x^2 ≤ ∫ x, (molecule 13 7 changed).potential x*ψ x^2 := by
    refine integral_mono_ae (by fun_prop) (by fun_prop) ?_
    --> ⊢ (fun x => …) ≤ᵐ[volume] fun x => …
    have : ∀ᵐ x : Config 13, ∀ i k, x i≠ax (zp k) := ae_all_iff.2 fun i => ae_all_iff.2 fun k => ae_particle (volume.ae_ne _) i
    refine this.mono fun x hx => mul_le_mul_of_nonneg_right ?_ (sq_nonneg _)
    --> x : Config 13;  hx : ∀ (i : Fin 13) (k : ℕ), x i ≠ ax (zp k)
    --> ⊢ ∑ i, vh (x i) + ∑ i, ∑ j < i, WW ![x i, x j] + (Blow + Bx0 + 13 * Bde) ≤ (molecule 13 7 changed).potential x
    have v (i) (_ : i ∈ univ) : vh (x i) ≤ scr (x i)+(Bka 0+Bka 1+Bka 2)-(changed.map fun n => n.1/‖x i-n.2‖).sum := by
      have h (k) := kerH (norm_pos_iff.2 (sub_ne_zero.2 (hx i k)))
      --> h : ∀ (k : ℕ), 1 / ‖x i - ax (zp k)‖ ≤ ker 0 ‖x i - ax (zp k)‖ + epsH / ‖x i - ax (zp k)‖ ^ 2
      rw [show changed=[(Bzn 0,ax (zp 0)),(Bzn 1,ax (zp 1)),(Bzn 2,ax (zp 2))] from rfl]
      --> ⊢ vh (x i) ≤ scr (x i) + (Bka 0 + Bka 1 + Bka 2) - (List.map (fun n => n.1 / ‖x i - n.2‖) [(Bzn 0, ax (zp 0)), (Bzn 1, ax (zp 1)), (Bzn 2, ax (zp 2))]).sum
      have v0 := vv_le (k:=0) (by omega) (x i); have v1 := vv_le (k:=1) (by omega) (x i); have v2 := vv_le (k:=2) (by omega) (x i)
      --> v0 : vv 0 (x i) ≤ Bka 0 - Bzn 0 * ker 0 ‖x i - ax (zp 0)‖ + ∑ a ∈ range Bnq, Bqq 0 a * Bkk (Bqw 0 a) ‖x i - ax (zp 0)‖
      --> v1 : vv 1 (x i) ≤ Bka 1 - Bzn 1 * ker 0 ‖x i - ax (zp 1)‖ + ∑ a ∈ range Bnq, Bqq 1 a * Bkk (Bqw 1 a) ‖x i - ax (zp 1)‖
      --> v2 : vv 2 (x i) ≤ Bka 2 - Bzn 2 * ker 0 ‖x i - ax (zp 2)‖ + ∑ a ∈ range Bnq, Bqq 2 a * Bkk (Bqw 2 a) ‖x i - ax (zp 2)‖
      simp only [vh, scr, s3r, List.map, List.sum_cons, List.sum_nil, show Bzn 0=7 from rfl, show Bzn 1=5 from rfl, show Bzn 2=2 from rfl] at v0 v1 v2 ⊢
      --> v0 : vv 0 (x i) ≤ Bka 0 - 7 * ker 0 ‖x i - ax (zp 0)‖ + ∑ a ∈ range Bnq, Bqq 0 a * Bkk (Bqw 0 a) ‖x i - ax (zp 0)‖
      --> v1 : vv 1 (x i) ≤ Bka 1 - 5 * ker 0 ‖x i - ax (zp 1)‖ + ∑ a ∈ range Bnq, Bqq 1 a * Bkk (Bqw 1 a) ‖x i - ax (zp 1)‖
      --> v2 : vv 2 (x i) ≤ Bka 2 - 2 * ker 0 ‖x i - ax (zp 2)‖ + ∑ a ∈ range Bnq, Bqq 2 a * Bkk (Bqw 2 a) ‖x i - ax (zp 2)‖
      --> ⊢ (long)
      simp only [div_eq_mul_inv] at h ⊢; linarith [h 0, h 1, h 2]
    have v := sum_le_sum v
    --> v : ∑ i, vh (x i) ≤ ∑ i, (scr (x i) + (Bka 0 + Bka 1 + Bka 2) - …)
    have e : ∑ i : Fin 13, ∑ j ∈ Iio i, epsW=78*epsW := by simp [Fin.sum_univ_succ]; ring
    simp only [molecule, coulomb, nrep, WW, Matrix.cons_val, sum_add_distrib, sum_sub_distrib, e, Blow] at v ⊢
    --> v : ∑ i, vh (x i) ≤ ∑ x_1, scr (x x_1) + (∑ x, Bka 0 + ∑ x, Bka 1 + ∑ x, Bka 2) - ∑ x_1, (List.map (fun n => n.1 / ‖x x_1 - n.2‖) changed).sum
    --> ⊢ (long)
    simp only [sum_const, card_univ, Fintype.card_fin, nsmul_eq_mul, Nat.cast_ofNat] at v
    --> v : ∑ i, vh (x i) ≤ ∑ x_1, scr (x x_1) + (13 * Bka 0 + 13 * Bka 1 + 13 * Bka 2) - …  ⊢ (long)
    linarith [ons x]
  generalize hc : Blow+Bx0+13*Bde=c at C
  --> c : ℝ;  hc : Blow + Bx0 + 13 * Bde = c;  C : ∫ (x : Fin 13 → Space), (… + c) * ψ x ^ 2 ≤ …
  simp only [add_mul, sum_mul] at C
  --> C : ∫ (x : Fin 13 → Space), ∑ i, vh (x i) * ψ x ^ 2 + ∑ x_1, ∑ i < x_1, WW ![x x_1, x i] * ψ x ^ 2 + c * ψ x ^ 2 ≤ …
  simp (disch := fun_prop) only [integral_add, integral_finsetSum, integral_const_mul, n] at C
  --> C : ((∑ i, ∫ (a : Fin 13 → Space), vh (a i) * ψ a ^ 2) + ∑ x, ∑ i < x, ∫ (a : Fin 13 → Space), WW ![a x, a i] * ψ a ^ 2) + c * 1 ≤ …
  rw [energy_eq W hψ.trial]
  --> ⊢ Blow ≤ ∑ i, (∫ (x : Config 13), gradSqOf i ψ x) / (2 * (molecule 13 7 changed).mass i) + ∫ (x : Fin 13 → Space), (molecule 13 7 changed).potential x * ψ x ^ 2
  simp only [show ∀ i, (molecule 13 7 changed).mass i=1 from fun _ => rfl, mul_one]
  --> ⊢ Blow ≤ ∑ x, (∫ (x_1 : Config 13), gradSqOf x ψ x_1) / 2 + …
  simp only [S2, s2r] at A
  --> A : 0 ≤ … + (∑ x ∈ range Bno, ∑ x_1 ∈ range Bno, Bx1 x x_1 * spinRdm₁ 7 ψ 0 (orb x) (orb x_1) + ∑ x ∈ range Bno, ∑ x_1 ∈ range Bno, Bx1 x x_1 * spinRdm₁ 7 ψ 1 (orb x) (orb x_1)) + Bx0
  simp only [n, neg_mul, sum_neg_distrib, sum_add_distrib, show spinCount 13 7 0=7 from rfl, show spinCount 13 7 1=6 from rfl, Nat.cast_ofNat] at B
  --> B : 7 * -Bde * 1 - -∑ x ∈ range Bno, ∑ x_1 ∈ range Bno, Bx1 x x_1 * spinRdm₁ 7 ψ 0 (orb x) (orb x_1) + (6 * -Bde * 1 - -∑ x ∈ range Bno, ∑ x_1 ∈ range Bno, Bx1 x x_1 * spinRdm₁ 7 ψ 1 (orb x) (orb x_1)) ≤ ∑ x, (∫ (x_1 : Config 13), gradSqOf x ψ x_1) / 2 + ∑ x, ∫ (x_1 : Config 13), vh (x_1 x) * ψ x_1 ^ 2
  linarith

end WB
end
end

-- Module Main
def Main.Facts : Prop :=
  ((-(6.15571 : ℝ)) ≤ (Numerics.«Blow» - Numerics.«Cup»)) ∧
  ((Numerics.«Dup» - Numerics.«Alow») < (-(4.28335 : ℝ))) ∧
  True
theorem Facts.Ker (h : _root_.Facts) : Ker.Facts :=
  ⟨h.1, h.2.1, h.2.2.1, h.2.2.2.1, h.2.2.2.2.1, h.2.2.2.2.2.1, trivial⟩
theorem Facts.EriC (h : _root_.Facts) : EriC.Facts := …  -- left out, as it's much like another proof
theorem Facts.UpC (h : _root_.Facts) : UpC.Facts :=
  ⟨h.2.2.2.2.2.2.2.2.2.2.2.2.2.2.1, h.2.2.2.2.2.2.2.2.2.2.2.2.2.2.2.1, trivial⟩
theorem Facts.EriD (h : _root_.Facts) : EriD.Facts :=
  ⟨h.2.2.2.2.2.2.2.2.2.2.2.2.2.2.2.2.1, h.2.2.2.2.2.2.2.2.2.2.2.2.2.2.2.2.2.1, h.2.2.2.2.2.2.2.2.2.2.2.2.2.2.2.2.2.2.1, h.2.2.2.2.2.2.2.2.2.2.2.2.2.2.2.2.2.2.2.1, h.2.2.2.2.2.2.2.2.2.2.2.2.2.2.2.2.2.2.2.2.1, h.2.2.2.2.2.2.2.2.2.2.2.2.2.2.2.2.2.2.2.2.2.1, h.2.2.2.2.2.2.2.2.2.2.2.2.2.2.2.2.2.2.2.2.2.2.1, h.2.2.2.2.2.2.2.2.2.2.2.2.2.2.2.2.2.2.2.2.2.2.2.1, trivial⟩
theorem Facts.UpD (h : _root_.Facts) : UpD.Facts := …  -- left out, as it's much like another proof
theorem Facts.EriA (h : _root_.Facts) : EriA.Facts :=
  ⟨h.2.2.2.2.2.2.2.2.2.2.2.2.2.2.2.2.2.2.2.2.2.2.2.2.2.2.1, h.2.2.2.2.2.2.2.2.2.2.2.2.2.2.2.2.2.2.2.2.2.2.2.2.2.2.2.1, h.2.2.2.2.2.2.2.2.2.2.2.2.2.2.2.2.2.2.2.2.2.2.2.2.2.2.2.2.1, h.2.2.2.2.2.2.2.2.2.2.2.2.2.2.2.2.2.2.2.2.2.2.2.2.2.2.2.2.2.1, h.2.2.2.2.2.2.2.2.2.2.2.2.2.2.2.2.2.2.2.2.2.2.2.2.2.2.2.2.2.2.1, h.2.2.2.2.2.2.2.2.2.2.2.2.2.2.2.2.2.2.2.2.2.2.2.2.2.2.2.2.2.2.2.1, h.2.2.2.2.2.2.2.2.2.2.2.2.2.2.2.2.2.2.2.2.2.2.2.2.2.2.2.2.2.2.2.2.1, h.2.2.2.2.2.2.2.2.2.2.2.2.2.2.2.2.2.2.2.2.2.2.2.2.2.2.2.2.2.2.2.2.2.1, trivial⟩
theorem Facts.PotA (h : _root_.Facts) : PotA.Facts := …  -- left out, as it's much like another proof
theorem Facts.OneA (h : _root_.Facts) : OneA.Facts := …  -- left out, as it's much like another proof
theorem Facts.TwoA (h : _root_.Facts) : TwoA.Facts :=
  ⟨h.2.2.2.2.2.2.2.2.2.2.2.2.2.2.2.2.2.2.2.2.2.2.2.2.2.2.2.2.2.2.2.2.2.2.2.2.2.2.2.2.1, h.2.2.2.2.2.2.2.2.2.2.2.2.2.2.2.2.2.2.2.2.2.2.2.2.2.2.2.2.2.2.2.2.2.2.2.2.2.2.2.2.2.1, h.2.2.2.2.2.2.2.2.2.2.2.2.2.2.2.2.2.2.2.2.2.2.2.2.2.2.2.2.2.2.2.2.2.2.2.2.2.2.2.2.2.2.1, h.2.2.2.2.2.2.2.2.2.2.2.2.2.2.2.2.2.2.2.2.2.2.2.2.2.2.2.2.2.2.2.2.2.2.2.2.2.2.2.2.2.2.2.1, h.2.2.2.2.2.2.2.2.2.2.2.2.2.2.2.2.2.2.2.2.2.2.2.2.2.2.2.2.2.2.2.2.2.2.2.2.2.2.2.2.2.2.2.2.1, trivial⟩
theorem Facts.LowA (h : _root_.Facts) : LowA.Facts := …  -- left out, as it's much like another proof
theorem Facts.EriB (h : _root_.Facts) : EriB.Facts :=
  ⟨h.2.2.2.2.2.2.2.2.2.2.2.2.2.2.2.2.2.2.2.2.2.2.2.2.2.2.2.2.2.2.2.2.2.2.2.2.2.2.2.2.2.2.2.2.2.2.2.2.1, h.2.2.2.2.2.2.2.2.2.2.2.2.2.2.2.2.2.2.2.2.2.2.2.2.2.2.2.2.2.2.2.2.2.2.2.2.2.2.2.2.2.2.2.2.2.2.2.2.2.1, h.2.2.2.2.2.2.2.2.2.2.2.2.2.2.2.2.2.2.2.2.2.2.2.2.2.2.2.2.2.2.2.2.2.2.2.2.2.2.2.2.2.2.2.2.2.2.2.2.2.2.1, h.2.2.2.2.2.2.2.2.2.2.2.2.2.2.2.2.2.2.2.2.2.2.2.2.2.2.2.2.2.2.2.2.2.2.2.2.2.2.2.2.2.2.2.2.2.2.2.2.2.2.2.1, h.2.2.2.2.2.2.2.2.2.2.2.2.2.2.2.2.2.2.2.2.2.2.2.2.2.2.2.2.2.2.2.2.2.2.2.2.2.2.2.2.2.2.2.2.2.2.2.2.2.2.2.2.1, h.2.2.2.2.2.2.2.2.2.2.2.2.2.2.2.2.2.2.2.2.2.2.2.2.2.2.2.2.2.2.2.2.2.2.2.2.2.2.2.2.2.2.2.2.2.2.2.2.2.2.2.2.2.1, h.2.2.2.2.2.2.2.2.2.2.2.2.2.2.2.2.2.2.2.2.2.2.2.2.2.2.2.2.2.2.2.2.2.2.2.2.2.2.2.2.2.2.2.2.2.2.2.2.2.2.2.2.2.2.1, h.2.2.2.2.2.2.2.2.2.2.2.2.2.2.2.2.2.2.2.2.2.2.2.2.2.2.2.2.2.2.2.2.2.2.2.2.2.2.2.2.2.2.2.2.2.2.2.2.2.2.2.2.2.2.2.1, trivial⟩
theorem Facts.PotB (h : _root_.Facts) : PotB.Facts :=
  ⟨h.2.2.2.2.2.2.2.2.2.2.2.2.2.2.2.2.2.2.2.2.2.2.2.2.2.2.2.2.2.2.2.2.2.2.2.2.2.2.2.2.2.2.2.2.2.2.2.2.2.2.2.2.2.2.2.2.1, h.2.2.2.2.2.2.2.2.2.2.2.2.2.2.2.2.2.2.2.2.2.2.2.2.2.2.2.2.2.2.2.2.2.2.2.2.2.2.2.2.2.2.2.2.2.2.2.2.2.2.2.2.2.2.2.2.2.1, h.2.2.2.2.2.2.2.2.2.2.2.2.2.2.2.2.2.2.2.2.2.2.2.2.2.2.2.2.2.2.2.2.2.2.2.2.2.2.2.2.2.2.2.2.2.2.2.2.2.2.2.2.2.2.2.2.2.2.1, trivial⟩
theorem Facts.OneB (h : _root_.Facts) : OneB.Facts := …  -- left out, as it's much like another proof
theorem Facts.TwoB (h : _root_.Facts) : TwoB.Facts := …  -- left out, as it's much like another proof
theorem Facts.LowB (h : _root_.Facts) : LowB.Facts := …  -- left out, as it's much like another proof
theorem Facts.Main (h : _root_.Facts) : Main.Facts :=
  ⟨h.2.2.2.2.2.2.2.2.2.2.2.2.2.2.2.2.2.2.2.2.2.2.2.2.2.2.2.2.2.2.2.2.2.2.2.2.2.2.2.2.2.2.2.2.2.2.2.2.2.2.2.2.2.2.2.2.2.2.2.2.2.2.2.2.2.2.2.2.2.2.1, h.2.2.2.2.2.2.2.2.2.2.2.2.2.2.2.2.2.2.2.2.2.2.2.2.2.2.2.2.2.2.2.2.2.2.2.2.2.2.2.2.2.2.2.2.2.2.2.2.2.2.2.2.2.2.2.2.2.2.2.2.2.2.2.2.2.2.2.2.2.2.2.1, trivial⟩
section
theorem main : Facts → Claim (-6.15571) ∧ ¬Claim (-4.28335) := fun h => by
  --> ⊢ Claim (-6.15571) ∧ ¬Claim (-4.28335)
  have := Fact.mk h.Ker
  --> this : Fact Ker.Facts
  have := Fact.mk h.EriA; have := Fact.mk h.EriB; have := Fact.mk h.EriC; have := Fact.mk h.EriD
  --> this✝² : Fact EriA.Facts;  this✝¹ : Fact EriB.Facts;  this✝ : Fact EriC.Facts;  this : Fact EriD.Facts
  have := Fact.mk h.PotA; have := Fact.mk h.PotB; have := Fact.mk h.OneA; have := Fact.mk h.OneB
  --> this✝² : Fact PotA.Facts;  this✝¹ : Fact PotB.Facts;  this✝ : Fact OneA.Facts;  this : Fact OneB.Facts
  have := Fact.mk h.TwoA; have := Fact.mk h.TwoB; have := Fact.mk h.LowA; have := Fact.mk h.LowB
  --> this✝² : Fact TwoA.Facts;  this✝¹ : Fact TwoB.Facts;  this✝ : Fact LowA.Facts;  this : Fact LowB.Facts
  have := Fact.mk h.UpC; have := Fact.mk h.UpD
  --> this✝ : Fact UpC.Facts;  this : Fact UpD.Facts
  obtain ⟨a,b,-⟩ := h.Main
  --> a : -6.15571 ≤ Numerics.Blow - Numerics.Cup;  b : Numerics.Dup - Numerics.Alow < -4.28335
  unfold Claim quantity
  --> ⊢ -6.15571 ≤ (molecule 13 7 changed).groundEnergy - (molecule 13 7 nuclei).groundEnergy ∧ ¬-4.28335 ≤ (molecule 13 7 changed).groundEnergy - (molecule 13 7 nuclei).groundEnergy
  exact ⟨by linarith only [a, WB.lower, WC.upper], not_le.2 (by linarith only [b, WA.lower, WD.upper])⟩
end
```
